# Energy of the cluster BH₆⁺ with one B–H bond stretched to about 1.3 times its length: bounds proved in Lean

## Problem

I want rigorous lower and upper bounds on the ground-state energy of the cluster BH₆⁺ with one B–H bond stretched to about 1.3 times its length, in hartree. It has 10 electrons, whose total spin is free. The Hamiltonian is the nonrelativistic Coulomb one, with fixed point nuclei, and the energy includes their repulsion. The Lean file below gives their positions in bohr.

## Result

The exact value is between -28.411516 and -27.958878. The bounds differ by 1.6% of the size of the lower one.

## The claim in Lean 4

```lean
import Mathlib

open MeasureTheory

abbrev Space := EuclideanSpace ℝ (Fin 3)

/-- `N` quantum particles: their masses, their potential energy, and a condition on their wave function. -/
structure Particles (N : ℕ) where
  mass : Fin N → ℝ
  potential : (Fin N → Space) → ℝ
  Allowed : ((Fin N → Space) → ℝ) → Prop

def Particles.IsState {N : ℕ} (S : Particles N) (ψ : (Fin N → Space) → ℝ) : Prop :=
  ContDiff ℝ (⊤ : ℕ∞) ψ ∧ HasCompactSupport ψ ∧ S.Allowed ψ ∧ ∫ x, ψ x ^ 2 = 1

noncomputable def kinetic {N : ℕ} (mass : Fin N → ℝ) (ψ : (Fin N → Space) → ℝ)
    (x : Fin N → Space) : ℝ :=
  ∑ i, ∑ k, fderiv ℝ ψ x (Pi.single i (EuclideanSpace.single k 1)) ^ 2 / (2 * mass i)

noncomputable def Particles.energy {N : ℕ} (S : Particles N) (ψ : (Fin N → Space) → ℝ) : ℝ :=
  ∫ x, (kinetic S.mass ψ x + S.potential x * ψ x ^ 2)

noncomputable def Particles.groundEnergy {N : ℕ} (S : Particles N) : ℝ :=
  sInf (S.energy '' {ψ | S.IsState ψ})

/-- The Pauli principle for electrons, of which the first `up` have spin up and the rest spin down. -/
def Pauli {N : ℕ} (up : ℕ) (ψ : (Fin N → Space) → ℝ) : Prop :=
  ∀ i j : Fin N, i ≠ j → (i.val < up ↔ j.val < up) → ∀ x, ψ (x ∘ Equiv.swap i j) = -ψ x

/-- The Coulomb energy of electrons at `x`, among nuclei given as (charge, position). -/
noncomputable def coulomb {N : ℕ} (nuclei : List (ℝ × Space)) (x : Fin N → Space) : ℝ :=
  ∑ i, ((∑ j ∈ Finset.Iio i, 1 / ‖x i - x j‖) - (nuclei.map fun n => n.1 / ‖x i - n.2‖).sum)

/-- The Coulomb repulsion of the nuclei, with each pair counted once. -/
noncomputable def nuclearRepulsion : List (ℝ × Space) → ℝ
  | [] => 0
  | n :: rest => (rest.map fun m => n.1 * m.1 / ‖n.2 - m.2‖).sum + nuclearRepulsion rest

/-- `N` electrons, `up` of them with spin up, among fixed nuclei. -/
noncomputable def molecule (N up : ℕ) (nuclei : List (ℝ × Space)) : Particles N where
  mass _ := 1
  potential x := coulomb nuclei x + nuclearRepulsion nuclei
  Allowed := Pauli up

/-- The same particles, with a further condition on their wave function. -/
def Particles.restrict {N : ℕ} (S : Particles N) (P : ((Fin N → Space) → ℝ) → Prop) : Particles N :=
  { S with Allowed := fun ψ => S.Allowed ψ ∧ P ψ }

/-- The same particles, with `V` added to their potential energy. -/
def Particles.perturb {N : ℕ} (S : Particles N) (V : (Fin N → Space) → ℝ) : Particles N :=
  { S with potential := fun x => S.potential x + V x }

/-- The energy levels, by the min-max principle. They are counted from 0, with multiplicity. -/
noncomputable def Particles.level {N : ℕ} (S : Particles N) (k : ℕ) : ℝ :=
  sInf {E | ∃ ψ : Fin (k + 1) → (Fin N → Space) → ℝ, ∀ c : Fin (k + 1) → ℝ, ∑ a, c a ^ 2 = 1 →
    S.IsState (∑ a, c a • ψ a) ∧ S.energy (∑ a, c a • ψ a) ≤ E}

noncomputable def mean {N : ℕ} (f ψ : (Fin N → Space) → ℝ) : ℝ :=
  ∫ x, f x * ψ x ^ 2

/-- The value of `A` in the ground state, or its least value if there are several: the lower limit of
`A ψ` as the energy of `ψ` tends to the lowest. -/
noncomputable def Particles.groundValue {N : ℕ} (S : Particles N) (A : ((Fin N → Space) → ℝ) → ℝ) : ℝ :=
  sSup {a | ∃ ε > 0, ∀ ψ, S.IsState ψ → S.energy ψ ≤ S.groundEnergy + ε → a ≤ A ψ}

noncomputable def nuclei : List (ℝ × Space) :=
  [(5, !₂[-0.305, -0.173, 0]), (1, !₂[1.433, 0.186, 1.931]), (1, !₂[-2.384, 0.684, 0]),
   (1, !₂[0.148, -3.061, 0]), (1, !₂[0.448, 1.434, -1.931]), (1, !₂[1.433, 0.186, -1.931]),
   (1, !₂[0.448, 1.434, 1.931])]

noncomputable def quantity : ℝ :=
  (molecule 10 5 nuclei).groundEnergy

def Claim (bound : ℝ) : Prop :=
  bound ≤ quantity
```

## Numerical facts

These assertions were checked in ball arithmetic. The proof assumes them, as the proposition `Facts` about exact real numbers, with their definitions in the namespace `Numerics`. A body of `...` stands for an array in the certificate.

```python
bits = 104
PI0 = pi
def ntri() -> Nat: ...
def nkn() -> Nat: ...
def nsub() -> Nat: ...
def rn0(i0: Nat, i1: Nat) -> Nat: ...
def nf(i0: Nat) -> Nat: ...
def NP(i0: Nat, i1: Nat) -> Nat: ...
def rc0(i0: Nat, i1: Nat, i2: Nat) -> Real: ...
def ra0(i0: Nat, i1: Nat, i2: Nat) -> Real: ...
def fa(i0: Nat, i1: Nat) -> Real: ...
def fal(i0: Nat, i1: Nat) -> Real: ...
def flam(i0: Nat, i1: Nat) -> Real: ...
def kn(i0: Nat) -> Real: ...
def sb(i0: Nat) -> Real: ...
@table(20000)
def tr(u: Nat) -> Nat:
    return 0 if u == 0 else tr(u-1) + u
@table(ntri())
def ta(k: Nat) -> Nat:
    return 0 if k == 0 else (ta(k-1) + 1 if tr(ta(k-1)+1) <= k else ta(k-1))
def tb(k: Nat) -> Nat:
    return k - tr(ta(k))
def pk(u: Nat, v: Nat) -> Nat:
    return tr(max(u,v)) + min(u,v)
@table(40)
def sgn(k: Nat) -> Real:
    return (-1)**k
def de(p: Nat, q: Nat) -> Real:
    return real(1) if p == q else 0
def hp(k: Nat, m: Real, y: Real) -> Real:
    return real(1) if k == 0 else (y if k == 1 else (y*y + m if k == 2 else y*hp(k-1,m,y) + (k-1)*m*hp(k-2,m,y)))
def pos(k: Nat) -> Real:
    return (real(k) - 100000)/1000
def ty(A: Nat) -> Nat:
    return 0 if A == 0 else 1
def ZT(T: Nat) -> Real:
    return real(5) if T == 0 else real(1)
assert NP(0,0) == 99695 and NP(0,1) == 99827 and NP(0,2) == 100000 and NP(1,0) == 101433 and NP(1,1) == 100186 and NP(1,2) == 101931 and NP(2,0) == 97616 and NP(2,1) == 100684 and NP(2,2) == 100000 and NP(3,0) == 100148 and NP(3,1) == 96939 and NP(3,2) == 100000 and NP(4,0) == 100448 and NP(4,1) == 101434 and NP(4,2) == 98069 and NP(5,0) == 101433 and NP(5,1) == 100186 and NP(5,2) == 98069 and NP(6,0) == 100448 and NP(6,1) == 101434 and NP(6,2) == 101931
ENUC = sum(ZT(ty(B))*ZT(ty(A))/sqrt(sum((pos(NP(B,d))-pos(NP(A,d)))**2 for d in range(3))) for A in range(7) for B in range(A))
# Enclosures of radial sums of Gaussians.
def rn(L: Nat, T: Nat) -> Nat:
    return rn0(L,T) if L < 6 else nf(T) + nf(T)
def fco(L: Nat, T: Nat, k: Nat) -> Real:
    return -(fa(T,k)*fal(T,k)) if L == 6 else real(1)
def rc(L: Nat, T: Nat, k: Nat) -> Real:
    return rc0(L,T,k) if L < 6 else (flam(T,k)*(((3*fal(T,k)-fal(T,k)*fal(T,k))/2 if L == 6 else 0) - fco(L,T,k)*(50/fa(T,k))) if k < nf(T) else flam(T,k-nf(T))*(fco(L,T,k-nf(T))*(50/fa(T,k-nf(T)))))
def ra(L: Nat, T: Nat, k: Nat) -> Real:
    return abs(ra0(L,T,k) if L < 6 else (fa(T,k) if k < nf(T) else 49/50*fa(T,k-nf(T))))
@table(8,2,nkn())
def rv(L: Nat, T: Nat, b: Nat) -> Real:
    return sum(rc(L,T,k)*exp(-ra(L,T,k)*sb(b)) for k in range(rn(L,T)))
@table(8,2,nkn())
def rd(L: Nat, T: Nat, b: Nat) -> Real:
    return sum(rc(L,T,k)*ra(L,T,k)*exp(-ra(L,T,k)*sb(b)) for k in range(rn(L,T)))
@table(8,2,nkn())
def re(L: Nat, T: Nat, b: Nat) -> Real:
    return sum(abs(rc(L,T,k))*ra(L,T,k)*ra(L,T,k)*exp(-ra(L,T,k)*sb(b)) for k in range(rn(L,T)))
NJ = nkn()*nsub()
@table(NJ+1)
def rr(j: Nat) -> Real:
    return abs(kn(j//nsub()) + (kn(j//nsub()+1)-kn(j//nsub()))*(j%nsub())/nsub())
@table(NJ+1)
def rq(j: Nat) -> Real:
    return rr(j)**2
def iv(j: Nat) -> Real:
    return 1/rr(j+1) if j < NJ else 0
def rmid(L: Nat, T: Nat, j: Nat) -> Real:
    return rv(L,T,j//nsub()) - rd(L,T,j//nsub())*(rq(j)-sb(j//nsub())) if j < NJ else sum((rc(L,T,k) if ra(L,T,k) == 0 else 0) for k in range(rn(L,T)))
def rrad(L: Nat, T: Nat, j: Nat) -> Real:
    return abs(rd(L,T,j//nsub()))*(rq(j+1)-rq(j)) + re(L,T,j//nsub())*((rq(j+1)-sb(j//nsub()))*(rq(j+1)-sb(j//nsub()))) if j < NJ else sum((0 if ra(L,T,k) == 0 else abs(rc(L,T,k))*exp(-ra(L,T,k)*rq(j))) for k in range(rn(L,T)))
def rlo(L: Nat, T: Nat, j: Nat) -> Real:
    return rmid(L,T,j) - rrad(L,T,j)
def rhi(L: Nat, T: Nat, j: Nat) -> Real:
    return rmid(L,T,j) + rrad(L,T,j)
assert rr(0) == 0 and all(sb(j//nsub()) <= rq(j) for j in range(NJ))
# Basis U: separable Hermite Gaussians, and orthonormal orbitals.
def nclU() -> Nat: ...
def ncsU() -> Nat: ...
def nuU(i0: Nat) -> Nat: ...
def nuaU() -> Nat: ...
def lmU() -> Nat: ...
def nU() -> Nat: ...
def neU() -> Nat: ...
def nBU() -> Nat: ...
def npaU(i0: Nat) -> Nat: ...
def flU(i0: Nat, i1: Nat) -> Nat: ...
def fnU(i0: Nat, i1: Nat) -> Nat: ...
def fcU(i0: Nat, i1: Nat, i2: Nat) -> Nat: ...
def ixU(i0: Nat, i1: Nat) -> Nat: ...
def idxU(i0: Nat, i1: Nat) -> Nat: ...
def paU(i0: Nat, i1: Nat) -> Nat: ...
def pbU(i0: Nat, i1: Nat) -> Nat: ...
def poU(i0: Nat) -> Nat: ...
def dgcU(i0: Nat, i1: Nat) -> Nat: ...
def rcaU(i0: Nat, i1: Nat) -> Real: ...
def cxU(i0: Nat, i1: Nat) -> Real: ...
def foU(i0: Nat, i1: Nat, i2: Nat) -> Real: ...
def C0U(i0: Nat, i1: Nat) -> Real: ...
@table(3,nclU())
def caU(d: Nat, c: Nat) -> Real:
    return max(rcaU(d,c),0.001)
@table(3,nclU(),nclU())
def ppU(d: Nat, c: Nat, e: Nat) -> Real:
    return caU(d,c) + caU(d,e)
@table(3,nclU(),nclU())
def pPU(d: Nat, c: Nat, e: Nat) -> Real:
    return (caU(d,c)*cxU(d,c) + caU(d,e)*cxU(d,e))/ppU(d,c,e)
@table(3,nclU(),nclU())
def pmU(d: Nat, c: Nat, e: Nat) -> Real:
    return 2*(caU(d,c)*caU(d,e)/ppU(d,c,e))
@table(3,nclU(),nclU())
def pfU(d: Nat, c: Nat, e: Nat) -> Real:
    return caU(d,c)/ppU(d,c,e)
@table(3,nclU(),nclU(),lmU(),lmU(),2*lmU()-1)
def EEU(d: Nat, c: Nat, e: Nat, i: Nat, j: Nat, k: Nat) -> Real:
    return 0 if i+j < k else ((exp(-(caU(d,c)*caU(d,e)/ppU(d,c,e))*(cxU(d,e)-cxU(d,c))**2) if j == 0 else (0 if k == 0 else caU(d,e)/ppU(d,c,e)*EEU(d,c,e,i,j-1,k-1)) - pmU(d,c,e)*((cxU(d,c)-cxU(d,e))*EEU(d,c,e,i,j-1,k) + (j-1)*EEU(d,c,e,i,j-2,k))) if i == 0 else (0 if k == 0 else pfU(d,c,e)*EEU(d,c,e,i-1,j,k-1)) - pmU(d,c,e)*((cxU(d,e)-cxU(d,c))*EEU(d,c,e,i-1,j,k) + (i-1)*EEU(d,c,e,i-2,j,k) - j*EEU(d,c,e,i-1,j-1,k)))
def ocU(d: Nat, c: Nat, e: Nat, i: Nat, j: Nat, al: Real, X: Real) -> Real:
    s = ppU(d,c,e) + al
    r = -(ppU(d,c,e)*al/s)
    x = X - pPU(d,c,e)
    rx = r*x
    m = r + r
    y = rx + rx
    return sqrt(PI0/s)*exp(rx*x)*sum(EEU(d,c,e,i,j,k)*hp(k,m,y) for k in range(i+j+1))
def o1U(d: Nat, u: Nat, i: Nat, v: Nat, j: Nat, al: Real, X: Real) -> Real:
    return sum(foU(d,u,r)*foU(d,v,s)*ocU(d,fcU(d,u,r),fcU(d,v,s),flU(d,u)+i,flU(d,v)+j,al,X) for r in range(fnU(d,u)) for s in range(fnU(d,v)))
@table(3,nuaU(),3,nuaU(),3)
def OU(d: Nat, u: Nat, i: Nat, v: Nat, j: Nat) -> Real:
    return o1U(d,u,i,v,j,0,0)
@table(nBU(),nBU(),3)
def upU(a: Nat, c: Nat, d: Nat) -> Nat:
    return pk(ixU(a,d),ixU(c,d))
def parU(a: Nat) -> Nat:
    return 0 if a < neU() else 1
def offU(e: Nat) -> Nat:
    return 0 if e == 0 else neU()
def cntU(e: Nat) -> Nat:
    return neU() if e == 0 else nU() - neU()
def peU(a: Nat, c: Nat) -> Nat:
    return (parU(a) + parU(c))%2
def limU(e: Nat, u: Nat, b: Nat) -> Nat:
    return paU(e,u) + 1 if b <= paU(e,u) else 0
assert neU() <= nU() and all((fnU(2,ixU(a,2)) == 1 and cxU(2,fcU(2,ixU(a,2),0)) == 0 and flU(2,ixU(a,2))%2 == parU(a)) or (fnU(2,ixU(a,2)) == 2 and rcaU(2,fcU(2,ixU(a,2),1)) == rcaU(2,fcU(2,ixU(a,2),0)) and cxU(2,fcU(2,ixU(a,2),1)) == -cxU(2,fcU(2,ixU(a,2),0)) and foU(2,ixU(a,2),1) == sgn(flU(2,ixU(a,2)))*sgn(parU(a))*foU(2,ixU(a,2),0)) for a in range(nU()))
assert all(idxU(a,c) == idxU(c,a) and idxU(a,c) < npaU(peU(a,c)) and paU(peU(a,c),idxU(a,c)) == max(a,c) and pbU(peU(a,c),idxU(a,c)) == min(a,c) for a in range(nU()) for c in range(nU()))
assert all(offU((e+parU(b))%2)+k < limU(e,u,b) or u < idxU(b,offU((e+parU(b))%2)+k) for e in range(2) for u in range(npaU(e)) for b in range(nU()) for k in range(cntU((e+parU(b))%2)))
@table(nBU(),nBU())
def SSU(a: Nat, b: Nat) -> Real:
    return OU(0,ixU(a,0),0,ixU(b,0),0)*OU(1,ixU(a,1),0,ixU(b,1),0)*OU(2,ixU(a,2),0,ixU(b,2),0)
@table(nU(),nU())
def SCU(q: Nat, a: Nat) -> Real:
    return sum((SSU(a,b) if parU(a) == parU(b) else 0)*C0U(q,b) for b in range(nU()))
@table(nU(),nU())
def SgU(p: Nat, q: Nat) -> Real:
    return sum(C0U(p,a)*SCU(q,a) for a in range(nU()))
@table(nU(),nU())
def LcU(p: Nat, q: Nat) -> Real:
    return 0 if p < q else (sqrt(SgU(p,q) - sum(LcU(p,k)*LcU(p,k) for k in range(q))) if p == q else (SgU(p,q) - sum(LcU(p,k)*LcU(q,k) for k in range(q)))/LcU(q,q))
assert all(0 < LcU(p,p) for p in range(nU()))
@table(nU(),nU())
def CxU(p: Nat, a: Nat) -> Real:
    return (C0U(p,a) - sum(LcU(p,q)*CxU(q,a) for q in range(p)))/LcU(p,p)
assert all(parU(a) == poU(p)%2 or CxU(p,a) == 0 for p in range(nU()) for a in range(nU()))
@table(nU(),nU())
def CU(p: Nat, a: Nat) -> Real:
    return CxU(p,a) if parU(a) == poU(p)%2 else 0
def t0(i0: Nat, i1: Nat, i2: Nat, i3: Nat) -> Real: ...
def etaU() -> Real: ...
def upper() -> Real: ...
def mU() -> Nat: ...
assert nU() == 5 + mU() and 0 <= etaU() and all(0 <= rlo(5,0,j) and 1 <= rr(j)*rlo(5,0,j) + etaU()*iv(j) and rhi(5,1,j) <= iv(j) for j in range(NJ+1))
@table(mU(),mU(),5,5)
def tt(a: Nat, b: Nat, i: Nat, j: Nat) -> Real:
    return t0(a,b,i,j) + t0(b,a,j,i)
@table(mU(),5,5,mU())
def ut(b: Nat, i: Nat, j: Nat, a: Nat) -> Real:
    return 8*tt(a,b,i,j) - 4*tt(a,b,j,i)
def zmU(p: Nat, q: Nat, i: Nat, j: Nat) -> Real:
    return 0 if p < 5 else (0 if q < 5 else ut(q-5,i,j,p-5))
@table(5,5,nU(),nU())
def ztU(i: Nat, j: Nat, p: Nat, q: Nat) -> Real:
    return zmU(p,q,i,j)
@table(5,5,nU(),nU())
def zhU(i: Nat, j: Nat, d: Nat, p: Nat) -> Real:
    return sum(CU(q,d)*ztU(i,j,p,q) for q in range(nU()))
@table(5,5,nU(),nU())
def zaU(i: Nat, j: Nat, c: Nat, d: Nat) -> Real:
    return sum(CU(p,c)*zhU(i,j,d,p) for p in range(nU()))
assert all(peU(c,d) == (poU(i)+poU(j))%2 or zaU(i,j,c,d) == 0 for i in range(5) for j in range(5) for c in range(nU()) for d in range(nU()))
def uscope() -> Real:
    # Two-electron integrals of basis U.
    @table(3,tr(ncsU()),rn(5,0))
    def GrU(d: Nat, w: Nat, t: Nat) -> Real:
        return ppU(d,ta(w),tb(w))*ra(5,0,t)/(ppU(d,ta(w),tb(w))+ra(5,0,t))
    @table(3,tr(ncsU()),rn(5,0))
    def GsU(d: Nat, w: Nat, t: Nat) -> Real:
        return sqrt(PI0/(ppU(d,ta(w),tb(w))+ra(5,0,t)))
    def GqU(d: Nat, w: Nat, v: Nat, t: Nat) -> Real:
        return ppU(d,ta(v),tb(v))*GrU(d,w,t)/(ppU(d,ta(v),tb(v))+GrU(d,w,t))
    @table(3,tr(ncsU()),tr(ncsU()),rn(5,0))
    def GmU(d: Nat, w: Nat, v: Nat, t: Nat) -> Real:
        return -2*GqU(d,w,v,t)
    @table(3,tr(ncsU()),tr(ncsU()),rn(5,0))
    def GyU(d: Nat, w: Nat, v: Nat, t: Nat) -> Real:
        return GmU(d,w,v,t)*(pPU(d,ta(w),tb(w))-pPU(d,ta(v),tb(v)))
    @table(3,tr(ncsU()),tr(ncsU()),rn(5,0))
    def GgU(d: Nat, w: Nat, v: Nat, t: Nat) -> Real:
        return GsU(d,w,t)*sqrt(PI0/(ppU(d,ta(v),tb(v))+GrU(d,w,t)))*exp(-GqU(d,w,v,t)*(pPU(d,ta(w),tb(w))-pPU(d,ta(v),tb(v)))**2)
    def HdU(d: Nat, w: Nat, v: Nat, t: Nat, k: Nat) -> Real:
        return hp(k,GmU(d,w,v,t),GyU(d,w,v,t))*GgU(d,w,v,t)
    @table(3,tr(ncsU()),tr(ncsU()),rn(5,0),9)
    def HtU(d: Nat, w: Nat, v: Nat, t: Nat, k: Nat) -> Real:
        return HdU(d,w,v,t,k) if k <= dgcU(d,w)+dgcU(d,v) else 0
    def e2cU(d: Nat, c: Nat, e: Nat, i: Nat, j: Nat, w: Nat, t: Nat, k: Nat) -> Real:
        v = pk(c,e)
        return sum(EEU(d,c,e,i,j,l)*HtU(d,w,v,t,k+l) for l in range(i+j+1)) if k+i+j < 9 and k+i+j <= dgcU(d,w)+dgcU(d,v) else sum(EEU(d,c,e,i,j,l)*HdU(d,w,v,t,k+l) for l in range(i+j+1))
    @table(3,nuU(3),nuU(3),2,2)
    def fpU(d: Nat, u: Nat, v: Nat, r: Nat, s: Nat) -> Real:
        return foU(d,u,r)*foU(d,v,s)
    def e2bU(d: Nat, u: Nat, v: Nat, w: Nat, t: Nat, k: Nat) -> Real:
        return sum(fpU(d,u,v,r,s)*e2cU(d,fcU(d,u,r),fcU(d,v,s),flU(d,u),flU(d,v),w,t,k) for r in range(fnU(d,u)) for s in range(fnU(d,v)))
    @table(3,nuU(3),nuU(3),2,2,7)
    def EsU(d: Nat, u: Nat, v: Nat, r: Nat, s: Nat, k: Nat) -> Real:
        return fpU(d,u,v,r,s)*EEU(d,fcU(d,u,r),fcU(d,v,s),flU(d,u),flU(d,v),k)*sgn(k)
    def e2aU(d: Nat, u: Nat, v: Nat, w: Nat, z: Nat, t: Nat) -> Real:
        return sum(EsU(d,u,v,r,s,k)*e2bU(d,w,z,pk(fcU(d,u,r),fcU(d,v,s)),t,k) for r in range(fnU(d,u)) for s in range(fnU(d,v)) for k in range(flU(d,u)+flU(d,v)+1))
    def e2wU(d: Nat, W: Nat, t: Nat) -> Real:
        return e2aU(d,ta(ta(W)),tb(ta(W)),ta(tb(W)),tb(tb(W)),t)
    @table(tr(tr(nuU(0))),rn(5,0))
    def ExU(W: Nat, t: Nat) -> Real:
        return e2wU(0,W,t)
    @table(tr(tr(nuU(1))),rn(5,0))
    def EyU(W: Nat, t: Nat) -> Real:
        return e2wU(1,W,t)
    @table(tr(tr(nuU(2))),rn(5,0))
    def EzU(W: Nat, t: Nat) -> Real:
        return rc(5,0,t)*e2wU(2,W,t)
    def aoU(a: Nat, c: Nat, b: Nat, d: Nat) -> Real:
        x = pk(upU(a,c,0),upU(b,d,0))
        y = pk(upU(a,c,1),upU(b,d,1))
        z = pk(upU(a,c,2),upU(b,d,2))
        return sum(ExU(x,t)*EyU(y,t)*EzU(z,t) for t in range(rn(5,0)))
    @table(2,tr(npaU(0)))
    def ERU(e: Nat, k: Nat) -> Real:
        return (1/2 if tb(k) == ta(k) else 1)*aoU(paU(e,ta(k)),pbU(e,ta(k)),paU(e,tb(k)),pbU(e,tb(k))) if ta(k) < npaU(e) else 0
    def LrU(e: Nat, u: Nat, b: Nat, i: Nat, j: Nat, c: Nat) -> Real:
        o = offU((e+parU(b))%2)
        T = tr(u)
        return sum((ERU(e,T+idxU(b,o+k))*zaU(i,j,c,o+k) if idxU(b,o+k) <= u else 0) for k in range(min(cntU((e+parU(b))%2),limU(e,u,b)-o)))
    @table(nU(),nU(),5,5)
    def LHU(a: Nat, b: Nat, i: Nat, j: Nat) -> Real:
        return sum(LrU(peU(a,c),idxU(a,c),b,i,j,c) for c in range(nU())) if peU(a,b) == (poU(i)+poU(j))%2 else 0
    @table(5,5,nU(),nU())
    def LFU(i: Nat, j: Nat, a: Nat, b: Nat) -> Real:
        return LHU(a,b,i,j) + LHU(b,a,j,i)
    @table(5,5,nU(),nU())
    def LQU(i: Nat, j: Nat, q: Nat, a: Nat) -> Real:
        return sum(CU(q,offU(poU(q)%2)+k)*LFU(i,j,a,offU(poU(q)%2)+k) for k in range(cntU(poU(q)%2)))
    @table(nU(),nU(),5,5)
    def RzU(p: Nat, q: Nat, i: Nat, j: Nat) -> Real:
        return sum(CU(p,offU(poU(p)%2)+k)*LQU(i,j,q,offU(poU(p)%2)+k) for k in range(cntU(poU(p)%2)))
    def ef(e: Nat, u: Nat, v: Nat) -> Real:
        return 2*ERU(e,pk(u,v)) if u == v else ERU(e,pk(u,v))
    def q1f(i: Nat, b: Nat, a: Nat, c: Nat) -> Real:
        e = peU(a,c)
        u = idxU(a,c)
        return sum(CU(i,offU(poU(i)%2)+k)*ef(e,u,idxU(b,offU(poU(i)%2)+k)) for k in range(cntU(poU(i)%2))) if (e+parU(b))%2 == poU(i)%2 else 0
    @table(tr(nU()),nU(),5)
    def Q1(w: Nat, b: Nat, i: Nat) -> Real:
        return q1f(i,b,ta(w),tb(w))
    @table(5,5,nU(),nU())
    def Ja(j: Nat, i: Nat, a: Nat, c: Nat) -> Real:
        return sum(CU(j,offU(poU(j)%2)+k)*Q1(pk(a,c),offU(poU(j)%2)+k,i) for k in range(cntU(poU(j)%2)))
    @table(5,5,nU(),nU())
    def Ka(j: Nat, i: Nat, a: Nat, b: Nat) -> Real:
        return sum(CU(j,offU(poU(j)%2)+k)*Q1(pk(a,offU(poU(j)%2)+k),b,i) for k in range(cntU(poU(j)%2)))
    @table(5,5,nU(),nU())
    def Jb(j: Nat, i: Nat, r: Nat, a: Nat) -> Real:
        return sum(CU(r,offU(poU(r)%2)+k)*Ja(j,i,a,offU(poU(r)%2)+k) for k in range(cntU(poU(r)%2)))
    @table(5,5,nU(),nU())
    def Kb(j: Nat, i: Nat, r: Nat, a: Nat) -> Real:
        return sum(CU(r,offU(poU(r)%2)+k)*Ka(j,i,a,offU(poU(r)%2)+k) for k in range(cntU(poU(r)%2)))
    @table(5,5,nU(),nU())
    def Wd(j: Nat, i: Nat, r: Nat, p: Nat) -> Real:
        return sum(CU(p,offU(poU(p)%2)+k)*Jb(j,i,r,offU(poU(p)%2)+k) for k in range(cntU(poU(p)%2)))
    @table(5,5,nU(),nU())
    def Wx(j: Nat, i: Nat, r: Nat, p: Nat) -> Real:
        return sum(CU(p,offU(poU(p)%2)+k)*Kb(j,i,r,offU(poU(p)%2)+k) for k in range(cntU(poU(p)%2)))
    @table(3,nuaU(),nuaU(),7,rn(5,1))
    def ON(d: Nat, u: Nat, v: Nat, A: Nat, t: Nat) -> Real:
        return o1U(d,u,0,v,0,ra(5,1,t),pos(NP(A,d)))
    def OD(a: Nat, b: Nat, d: Nat, i: Nat) -> Real:
        return OU(d,ixU(a,d),i,ixU(b,d),i)
    @table(nU(),nU())
    def hA(a: Nat, b: Nat) -> Real:
        return (1/2+18*etaU())*(OD(a,b,0,1)*OD(a,b,1,0)*OD(a,b,2,0) + OD(a,b,0,0)*OD(a,b,1,1)*OD(a,b,2,0) + OD(a,b,0,0)*OD(a,b,1,0)*OD(a,b,2,1)) - sum(ZT(ty(A))*sum(rc(5,1,t)*(ON(0,ixU(a,0),ixU(b,0),A,t)*ON(1,ixU(a,1),ixU(b,1),A,t)*ON(2,ixU(a,2),ixU(b,2),A,t)) for t in range(rn(5,1))) for A in range(7))
    @table(nU(),nU())
    def hB(q: Nat, a: Nat) -> Real:
        return sum(CU(q,b)*hA(a,b) for b in range(nU()))
    @table(nU(),nU())
    def hU(p: Nat, q: Nat) -> Real:
        return sum(CU(p,a)*hB(q,a) for a in range(nU()))
    @table(nU(),nU())
    def FU(p: Nat, q: Nat) -> Real:
        return hU(p,q) + sum(2*Wd(i,i,q,p) - Wx(i,i,q,p) for i in range(5))
    @table(5,5,nU(),nU())
    def Wr(k: Nat, i: Nat, c: Nat, a: Nat) -> Real:
        return 2*Wx(i,k,c,a) - Wd(k,i,c,a)
    def sg(c: Nat, d: Nat, k: Nat, l: Nat) -> Real:
        return sum(FU(5+a,5+c)*ut(d,k,l,a) for a in range(mU())) - sum(FU(k,i)*ut(d,i,l,c) for i in range(5)) + sum(Wd(l,j,i,k)*ut(d,i,j,c) for i in range(5) for j in range(5))/2 + sum(Wr(k,i,5+c,5+a)*ut(d,i,l,a) - Wd(l,i,5+c,5+a)*ut(d,k,i,a) - Wx(i,l,5+c,5+a)*ut(d,i,k,a) for i in range(5) for a in range(mU()))
    def nrm() -> Real:
        return 1 + sum(tt(a,b,i,j)*ut(b,i,j,a) for a in range(mU()) for b in range(mU()) for i in range(5) for j in range(5))
    def ecor() -> Real:
        return sum((0 if tt(c,d,k,l) == 0 else tt(c,d,k,l)*(2*(4*Wx(k,l,5+d,5+c) - 2*Wx(l,k,5+d,5+c)) + 2*sg(c,d,k,l) + RzU(5+c,5+d,k,l))) for c in range(mU()) for d in range(mU()) for k in range(5) for l in range(5))
    def ehf() -> Real:
        return sum(2*hU(i,i) + sum(2*Wd(j,j,i,i) - Wd(j,i,j,i) for j in range(5)) for i in range(5))
    def uslack() -> Real:
        return min(nrm(), upper() - show(ENUC + ehf() + ecor()/nrm()))
    return uslack()
assert 0 < uscope()
# Basis L: separable Hermite Gaussians, and orthonormal orbitals.
def nclL() -> Nat: ...
def ncsL() -> Nat: ...
def nuL(i0: Nat) -> Nat: ...
def nuaL() -> Nat: ...
def lmL() -> Nat: ...
def nL() -> Nat: ...
def neL() -> Nat: ...
def nBL() -> Nat: ...
def npaL(i0: Nat) -> Nat: ...
def flL(i0: Nat, i1: Nat) -> Nat: ...
def fnL(i0: Nat, i1: Nat) -> Nat: ...
def fcL(i0: Nat, i1: Nat, i2: Nat) -> Nat: ...
def ixL(i0: Nat, i1: Nat) -> Nat: ...
def idxL(i0: Nat, i1: Nat) -> Nat: ...
def paL(i0: Nat, i1: Nat) -> Nat: ...
def pbL(i0: Nat, i1: Nat) -> Nat: ...
def poL(i0: Nat) -> Nat: ...
def dgcL(i0: Nat, i1: Nat) -> Nat: ...
def rcaL(i0: Nat, i1: Nat) -> Real: ...
def cxL(i0: Nat, i1: Nat) -> Real: ...
def foL(i0: Nat, i1: Nat, i2: Nat) -> Real: ...
def C0L(i0: Nat, i1: Nat) -> Real: ...
@table(3,nclL())
def caL(d: Nat, c: Nat) -> Real:
    return max(rcaL(d,c),0.001)
@table(3,nclL(),nclL())
def ppL(d: Nat, c: Nat, e: Nat) -> Real:
    return caL(d,c) + caL(d,e)
@table(3,nclL(),nclL())
def pPL(d: Nat, c: Nat, e: Nat) -> Real:
    return (caL(d,c)*cxL(d,c) + caL(d,e)*cxL(d,e))/ppL(d,c,e)
@table(3,nclL(),nclL())
def pmL(d: Nat, c: Nat, e: Nat) -> Real:
    return 2*(caL(d,c)*caL(d,e)/ppL(d,c,e))
@table(3,nclL(),nclL())
def pfL(d: Nat, c: Nat, e: Nat) -> Real:
    return caL(d,c)/ppL(d,c,e)
@table(3,nclL(),nclL(),lmL(),lmL(),2*lmL()-1)
def EEL(d: Nat, c: Nat, e: Nat, i: Nat, j: Nat, k: Nat) -> Real:
    return 0 if i+j < k else ((exp(-(caL(d,c)*caL(d,e)/ppL(d,c,e))*(cxL(d,e)-cxL(d,c))**2) if j == 0 else (0 if k == 0 else caL(d,e)/ppL(d,c,e)*EEL(d,c,e,i,j-1,k-1)) - pmL(d,c,e)*((cxL(d,c)-cxL(d,e))*EEL(d,c,e,i,j-1,k) + (j-1)*EEL(d,c,e,i,j-2,k))) if i == 0 else (0 if k == 0 else pfL(d,c,e)*EEL(d,c,e,i-1,j,k-1)) - pmL(d,c,e)*((cxL(d,e)-cxL(d,c))*EEL(d,c,e,i-1,j,k) + (i-1)*EEL(d,c,e,i-2,j,k) - j*EEL(d,c,e,i-1,j-1,k)))
def ocL(d: Nat, c: Nat, e: Nat, i: Nat, j: Nat, al: Real, X: Real) -> Real:
    s = ppL(d,c,e) + al
    r = -(ppL(d,c,e)*al/s)
    x = X - pPL(d,c,e)
    rx = r*x
    m = r + r
    y = rx + rx
    return sqrt(PI0/s)*exp(rx*x)*sum(EEL(d,c,e,i,j,k)*hp(k,m,y) for k in range(i+j+1))
def o1L(d: Nat, u: Nat, i: Nat, v: Nat, j: Nat, al: Real, X: Real) -> Real:
    return sum(foL(d,u,r)*foL(d,v,s)*ocL(d,fcL(d,u,r),fcL(d,v,s),flL(d,u)+i,flL(d,v)+j,al,X) for r in range(fnL(d,u)) for s in range(fnL(d,v)))
@table(3,nuaL(),3,nuaL(),3)
def OL(d: Nat, u: Nat, i: Nat, v: Nat, j: Nat) -> Real:
    return o1L(d,u,i,v,j,0,0)
@table(nBL(),nBL(),3)
def upL(a: Nat, c: Nat, d: Nat) -> Nat:
    return pk(ixL(a,d),ixL(c,d))
def parL(a: Nat) -> Nat:
    return 0 if a < neL() else 1
def offL(e: Nat) -> Nat:
    return 0 if e == 0 else neL()
def cntL(e: Nat) -> Nat:
    return neL() if e == 0 else nL() - neL()
def peL(a: Nat, c: Nat) -> Nat:
    return (parL(a) + parL(c))%2
def limL(e: Nat, u: Nat, b: Nat) -> Nat:
    return paL(e,u) + 1 if b <= paL(e,u) else 0
assert neL() <= nL() and all((fnL(2,ixL(a,2)) == 1 and cxL(2,fcL(2,ixL(a,2),0)) == 0 and flL(2,ixL(a,2))%2 == parL(a)) or (fnL(2,ixL(a,2)) == 2 and rcaL(2,fcL(2,ixL(a,2),1)) == rcaL(2,fcL(2,ixL(a,2),0)) and cxL(2,fcL(2,ixL(a,2),1)) == -cxL(2,fcL(2,ixL(a,2),0)) and foL(2,ixL(a,2),1) == sgn(flL(2,ixL(a,2)))*sgn(parL(a))*foL(2,ixL(a,2),0)) for a in range(nL()))
assert all(idxL(a,c) == idxL(c,a) and idxL(a,c) < npaL(peL(a,c)) and paL(peL(a,c),idxL(a,c)) == max(a,c) and pbL(peL(a,c),idxL(a,c)) == min(a,c) for a in range(nL()) for c in range(nL()))
assert all(offL((e+parL(b))%2)+k < limL(e,u,b) or u < idxL(b,offL((e+parL(b))%2)+k) for e in range(2) for u in range(npaL(e)) for b in range(nL()) for k in range(cntL((e+parL(b))%2)))
@table(nBL(),nBL())
def SSL(a: Nat, b: Nat) -> Real:
    return OL(0,ixL(a,0),0,ixL(b,0),0)*OL(1,ixL(a,1),0,ixL(b,1),0)*OL(2,ixL(a,2),0,ixL(b,2),0)
@table(nL(),nL())
def SCL(q: Nat, a: Nat) -> Real:
    return sum((SSL(a,b) if parL(a) == parL(b) else 0)*C0L(q,b) for b in range(nL()))
@table(nL(),nL())
def SgL(p: Nat, q: Nat) -> Real:
    return sum(C0L(p,a)*SCL(q,a) for a in range(nL()))
@table(nL(),nL())
def LcL(p: Nat, q: Nat) -> Real:
    return 0 if p < q else (sqrt(SgL(p,q) - sum(LcL(p,k)*LcL(p,k) for k in range(q))) if p == q else (SgL(p,q) - sum(LcL(p,k)*LcL(q,k) for k in range(q)))/LcL(q,q))
assert all(0 < LcL(p,p) for p in range(nL()))
@table(nL(),nL())
def CxL(p: Nat, a: Nat) -> Real:
    return (C0L(p,a) - sum(LcL(p,q)*CxL(q,a) for q in range(p)))/LcL(p,p)
assert all(parL(a) == poL(p)%2 or CxL(p,a) == 0 for p in range(nL()) for a in range(nL()))
@table(nL(),nL())
def CL(p: Nat, a: Nat) -> Real:
    return CxL(p,a) if parL(a) == poL(p)%2 else 0
# The potentials, and their pointwise bounds.
def nK() -> Nat: ...
def nq() -> Nat: ...
def kt(i0: Nat) -> Nat: ...
def kI(i0: Nat, i1: Nat) -> Nat: ...
def of(i0: Nat, i1: Nat) -> Nat: ...
def nt(i0: Nat) -> Nat: ...
def tI(i0: Nat, i1: Nat, i2: Nat) -> Nat: ...
def gI(i0: Nat, i1: Nat) -> Nat: ...
def nP() -> Nat: ...
def ng(i0: Nat) -> Nat: ...
def gl(i0: Nat, i1: Nat, i2: Nat) -> Nat: ...
def gu(i0: Nat, i1: Nat, i2: Nat) -> Nat: ...
def cq(i0: Nat) -> Nat: ...
def cn(i0: Nat) -> Nat: ...
def cpl(i0: Nat) -> Nat: ...
def nls(i0: Nat, i1: Nat) -> Nat: ...
def lsd(i0: Nat, i1: Nat, i2: Nat) -> Nat: ...
def q0(i0: Nat) -> Real: ...
def tc(i0: Nat, i1: Nat) -> Real: ...
def ta0(i0: Nat, i1: Nat) -> Real: ...
def cw(i0: Nat) -> Real: ...
def eta() -> Real: ...
def eps() -> Real: ...
def er1() -> Real: ...
def er2() -> Real: ...
def gA(i0: Nat) -> Real: ...
def gq(i0: Nat) -> Real: ...
def gp(i0: Nat) -> Real: ...
def xg(i0: Nat, i1: Nat) -> Real: ...
def ol(i0: Nat, i1: Nat, i2: Nat) -> Real: ...
def ou(i0: Nat, i1: Nat, i2: Nat) -> Real: ...
def del1() -> Real: ...
def del2() -> Real: ...
def qq(c: Nat) -> Real:
    return q0(c) if c < nq() else 0
def ka(c: Nat) -> Real:
    return ra(4,1,kt(c))
def kc(c: Nat) -> Real:
    return rc(4,1,kt(c))
def tA(L: Nat, m: Nat) -> Real:
    return abs(ta0(L,m))
def tX(L: Nat, m: Nat, d: Nat) -> Real:
    return pos(tI(L,m,d))
kap = 1/2 - 44*eta()
assert 0 <= eta() and 0 < del1() and 0 < del2() and nq() <= nK() and all(0 <= rc(4,1,t) and 0 < ra(4,1,t) for t in range(rn(4,1))) and all(kt(c) < rn(4,1) for c in range(nK())) and all(0 <= rc(1,T,k) for T in range(2) for k in range(rn(1,T))) and all(0 < fa(T,k) and 0 <= fal(T,k) and 0 <= flam(T,k) for T in range(2) for k in range(nf(T)))
def cok(x: Real, j: Nat) -> Nat:
    return 1 if 0 <= x and 1 <= rr(j)*x + eta()*iv(j) else 0
assert all(0 < rlo(4,0,j) and rhi(4,1,j) - eps() + 1/rlo(4,0,j) <= iv(j) and all(cok((cw(T) - rhi(0,T,j) + rlo(1,T,j))/ZT(T),j) == 1 and rhi(2,T,j) - er1() <= rlo(0,T,j) - 5*rhi(1,T,j) + rlo(6,T,j) and rhi(7,T,j) <= rlo(3,T,j) + er2() for T in range(2)) for j in range(NJ+1))
assert of(0,0) == 0 and all(of(0,A+1) == of(0,A) + rn(0,ty(A)) and all(tc(0,of(0,A)+k) == rc(0,ty(A),k) and tA(0,of(0,A)+k) == ra(0,ty(A),k) and all(tI(0,of(0,A)+k,d) == NP(A,d) for d in range(3)) for k in range(rn(0,ty(A)))) for A in range(7)) and all(tc(0,of(0,7)+c) == q0(c)*kc(c) and tA(0,of(0,7)+c) == ka(c) and all(tI(0,of(0,7)+c,d) == kI(c,d) for d in range(3)) for c in range(nq()))
assert of(1,0) == 0 and all(of(1,A+1) == of(1,A) + rn(1,ty(A)) and all(tc(1,of(1,A)+k) == rc(1,ty(A),k) and tA(1,of(1,A)+k) == ra(1,ty(A),k) and all(tI(1,of(1,A)+k,d) == NP(A,d) for d in range(3)) for k in range(rn(1,ty(A)))) for A in range(7))
assert of(2,0) == 0 and all(of(2,A+1) == of(2,A) + rn(2,ty(A)) and all(gq(of(2,A)+k) == rc(2,ty(A),k) and gA(of(2,A)+k) == ra(2,ty(A),k) and all(gI(of(2,A)+k,d) == NP(A,d) for d in range(3)) for k in range(rn(2,ty(A)))) for A in range(7)) and all(gq(of(2,7)+c) == q0(c)*kc(c) and gA(of(2,7)+c) == ka(c) and all(gI(of(2,7)+c,d) == kI(c,d) for d in range(3)) for c in range(nq()))
assert of(3,0) == 0 and all(of(3,A+1) == of(3,A) + rn(3,ty(A)) and all(gp(of(3,A)+k) == rc(3,ty(A),k) and gA(of(3,A)+k) == ra(3,ty(A),k) and all(gI(of(3,A)+k,d) == NP(A,d) for d in range(3)) for k in range(rn(3,ty(A)))) for A in range(7)) and all(gp(of(3,7)+c) == 0 and gA(of(3,7)+c) == ka(c) and all(gI(of(3,7)+c,d) == kI(c,d) for d in range(3)) for c in range(nq()))
def nO() -> Nat: ...
oP = of(2,7) + nq()
nG = oP + nP()
assert nt(0) == of(0,7)+nq()+1 and tA(0,of(0,7)+nq()) == 0 and nt(1) == of(1,7) and of(3,7) == of(2,7) and nt(2) == nO()+1 and tA(2,nO()) == 0 and all(0 < gA(oP+m) and 0 <= gp(oP+m) for m in range(nP()))
sh = tc(0,of(0,7)+nq())
def gau(a: Real, X: Real, x: Real) -> Real:
    return exp(-a*(x-X)**2)
def cell(a: Real, X: Real, u: Real, v: Real, l0: Real, l1: Real, u0: Real, u1: Real) -> Nat:
    n = max(max(u-X,X-v),0)
    m = max(X-u,v-X)
    e = 2*a*gau(a,0,n)*((v-u)*(v-u)/8)
    return 1 if max(1-2*a*n**2,0)*e <= min(u0-gau(a,X,u),u1-gau(a,X,v)) and ((l0 == 0 and l1 == 0) or max(2*a*m**2-1,0)*e <= min(gau(a,X,u)-l0,gau(a,X,v)-l1)) else 0
def glo(m: Nat, d: Nat, i: Nat) -> Real:
    return gl(d,i,m)/16384
def gup(m: Nat, d: Nat, i: Nat) -> Real:
    return gu(d,i,m)/16384
def olo(m: Nat, d: Nat, i: Nat) -> Real:
    return abs(ol(m,d,i))
@table(nG,3)
def gX(m: Nat, d: Nat) -> Real:
    return pos(gI(m,d))
assert all(0 <= gA(m) and (xg(d,0) <= gX(m,d) and gX(m,d) <= xg(d,ng(d)) and glo(m,d,0) == 0 and glo(m,d,ng(d)) == 0 and gau(gA(m),gX(m,d),xg(d,0)) <= gup(m,d,0) and gau(gA(m),gX(m,d),xg(d,ng(d))) <= gup(m,d,ng(d))) and all(cell(gA(m),gX(m,d),xg(d,i),xg(d,i+1),glo(m,d,i),glo(m,d,i+1),gup(m,d,i),gup(m,d,i+1)) == 1 for i in range(ng(d))) for m in range(nG) for d in range(3))
assert all(0 <= tA(2,m) and (xg(d,0) <= tX(2,m,d) and tX(2,m,d) <= xg(d,ng(d)) and olo(m,d,0) == 0 and olo(m,d,ng(d)) == 0 and gau(tA(2,m),tX(2,m,d),xg(d,0)) <= ou(m,d,0) and gau(tA(2,m),tX(2,m,d),xg(d,ng(d))) <= ou(m,d,ng(d))) and all(cell(tA(2,m),tX(2,m,d),xg(d,i),xg(d,i+1),olo(m,d,i),olo(m,d,i+1),ou(m,d,i),ou(m,d,i+1)) == 1 for i in range(ng(d))) for m in range(nO()) for d in range(3))
assert all((real(cq(m)) - cn(m))/8192 <= gq(m) for m in range(oP)) and all(cq(oP+m)/8192 <= gp(oP+m)*gA(oP+m) for m in range(nP())) and all(gp(m) <= cpl(m)/8192 and all(gu(2,k,m) <= 17400 for k in range(ng(2)+1)) for m in range(nG))
@table(3,ng(3),nO())
def osel(d: Nat, i: Nat, m: Nat) -> Real:
    return olo(m,d,i) if 0 <= tc(2,m) else ou(m,d,i)
def ls(i: Nat, j: Nat, t: Nat) -> Nat:
    return lsd(i//8,j//8,t)
def pok(q: Real, w: Real) -> Nat:
    return 1 if 0 < q and 1 <= q*w else 0
def line(i: Nat, j: Nat) -> Nat:
    n = nls(i//8,j//8)
    @table(n)
    def l(t: Nat) -> Nat:
        return ls(i,j,t)
    @table(n)
    def a(t: Nat) -> Nat:
        return cq(l(t))*gl(0,i,l(t))*gl(1,j,l(t))
    @table(n)
    def b(t: Nat) -> Nat:
        return cpl(l(t))*gu(0,i,l(t))*gu(1,j,l(t))
    @table(oP)
    def c(m: Nat) -> Nat:
        return cn(m)*gu(0,i,m)*gu(1,j,m)
    @table(nO())
    def w(m: Nat) -> Real:
        return tc(2,m)*osel(0,i,m)*osel(1,j,m)
    far = 17400*(real(sum(cpl(m)*gu(0,i,m)*gu(1,j,m) for m in range(nG))) - sum(b(t) for t in range(n)))
    return 1 if all(ls(i,j,t) < ls(i,j,t+1) and ls(i,j,t) < nG for t in range(n)) and all((far + sum(b(t)*gu(2,k,l(t)) for t in range(n)))/36028797018963968 + 7*er2() <= 2*kap and pok((real(sum(a(t)*gl(2,k,l(t)) for t in range(n))) - sum(c(m)*gu(2,k,m) for m in range(oP)))/36028797018963968 + (sh - 7*er1()), sum(w(m)*osel(2,k,m) for m in range(nO())) + tc(2,nO())) == 1 for k in range(ng(2)+1)) else 0
assert all(line(i,j) == 1 for i in range(ng(0)+1) for j in range(ng(1)+1))
# The one-electron inequality.
def nD() -> Nat: ...
def npen() -> Nat: ...
def MP() -> Nat: ...
def nw1(i0: Nat) -> Nat: ...
def wrep(i0: Nat, i1: Nat) -> Nat: ...
def wi(i0: Nat, i1: Nat) -> Nat: ...
def D0(i0: Nat, i1: Nat) -> Real: ...
def YY(i0: Nat, i1: Nat) -> Real: ...
def Pm(i0: Nat, i1: Nat) -> Real: ...
def XB(i0: Nat, i1: Nat) -> Real: ...
def A0(i0: Nat, i1: Nat, i2: Nat) -> Real: ...
@table(3,3,tr(nuaL()),nt(0))
def O0(L: Nat, d: Nat, w: Nat, m: Nat) -> Real:
    return o1L(d,ta(w),0,tb(w),0,tA(L,m),tX(L,m,d)) if m < nt(L) else 0
@table(3,nBL(),nBL())
def GM(L: Nat, a: Nat, b: Nat) -> Real:
    x = upL(a,b,0)
    y = upL(a,b,1)
    z = upL(a,b,2)
    return sum(tc(L,m)*(O0(L,0,x,m)*O0(L,1,y,m)*O0(L,2,z,m)) for m in range(nt(L)))
def tw(d: Nat, m: Nat) -> Real:
    return tc(0,m) if d == 0 else real(1)
assert all(wi(d,m) < nw1(d) and tA(0,wrep(d,wi(d,m))) == tA(0,m) and tI(0,wrep(d,wi(d,m)),d) == tI(0,m,d) and tw(d,wrep(d,wi(d,m))) == tw(d,m) for d in range(3) for m in range(nt(0)))
@table(3,nuaL(),nuaL(),nw1(3))
def O2(d: Nat, u: Nat, v: Nat, m: Nat) -> Real:
    return o1L(d,u,0,v,2,tA(0,wrep(d,m)),tX(0,wrep(d,m),d)) if m < nw1(d) else 0
@table(nBL(),nBL())
def WL(a: Nat, b: Nat) -> Real:
    return sum(tc(0,m)*(O2(0,ixL(a,0),ixL(b,0),wi(0,m))*O0(0,1,upL(a,b,1),m)*O0(0,2,upL(a,b,2),m) + O0(0,0,upL(a,b,0),m)*O2(1,ixL(a,1),ixL(b,1),wi(1,m))*O0(0,2,upL(a,b,2),m) + O0(0,0,upL(a,b,0),m)*O0(0,1,upL(a,b,1),m)*O2(2,ixL(a,2),ixL(b,2),wi(2,m))) for m in range(nt(0)))
def OE(a: Nat, b: Nat, d: Nat, i: Nat, j: Nat) -> Real:
    return OL(d,ixL(a,d),i,ixL(b,d),j)
def SL(a: Nat, b: Nat, i: Nat, j: Nat, k: Nat) -> Real:
    return OE(a,b,0,i,2)*OE(a,b,1,j,0)*OE(a,b,2,k,0) + OE(a,b,0,i,0)*OE(a,b,1,j,2)*OE(a,b,2,k,0) + OE(a,b,0,i,0)*OE(a,b,1,j,0)*OE(a,b,2,k,2)
def mk(a: Real, X: Real, b: Real, Y: Real) -> Real:
    return real(1) if a+b == 0 else gau(a*b/(a+b),X,Y)
def mx(a: Real, X: Real, b: Real, Y: Real) -> Real:
    return real(0) if a+b == 0 else (a*X+b*Y)/(a+b)
@table(3,tr(nw1(3)))
def wa(d: Nat, k: Nat) -> Real:
    return tA(0,wrep(d,ta(k))) + tA(0,wrep(d,tb(k)))
@table(3,tr(nw1(3)))
def wx(d: Nat, k: Nat) -> Real:
    return mx(tA(0,wrep(d,ta(k))),tX(0,wrep(d,ta(k)),d),tA(0,wrep(d,tb(k))),tX(0,wrep(d,tb(k)),d))
@table(3,tr(nw1(3)))
def wk(d: Nat, k: Nat) -> Real:
    return tw(d,wrep(d,ta(k)))*tw(d,wrep(d,tb(k)))*mk(tA(0,wrep(d,ta(k))),tX(0,wrep(d,ta(k)),d),tA(0,wrep(d,tb(k))),tX(0,wrep(d,tb(k)),d))
def W1(d: Nat, w: Nat, k: Nat) -> Real:
    return wk(d,k)*o1L(d,ta(w),0,tb(w),0,wa(d,k),wx(d,k))
def nub(i0: Nat) -> Nat: ...
@table(tr(nub(0)),tr(nw1(0)))
def W1x(w: Nat, k: Nat) -> Real:
    return W1(0,w,k)
@table(tr(nub(1)),tr(nw1(1)))
def W1y(w: Nat, k: Nat) -> Real:
    return W1(1,w,k)
@table(tr(nub(2)),tr(nw1(2)))
def W1z(w: Nat, k: Nat) -> Real:
    return W1(2,w,k)
@table(nt(0),nt(0),3)
def wp(m: Nat, l: Nat, d: Nat) -> Nat:
    return pk(wi(d,m),wi(d,l))
def W3(x: Nat, y: Nat, z: Nat, m: Nat, l: Nat) -> Real:
    return W1x(x,wp(m,l,0))*W1y(y,wp(m,l,1))*W1z(z,wp(m,l,2))
def WWf(a: Nat, b: Nat) -> Real:
    x = upL(a,b,0)
    y = upL(a,b,1)
    z = upL(a,b,2)
    return sum(2*sum(W3(x,y,z,m,l) for l in range(m)) + W3(x,y,z,m,m) for m in range(nt(0)))
def pB(i0: Nat) -> Nat: ...
def mir(i0: Nat) -> Nat: ...
assert all((fnL(2,ixL(a,2)) == 1 and cxL(2,fcL(2,ixL(a,2),0)) == 0 and flL(2,ixL(a,2))%2 == pB(a)) or (fnL(2,ixL(a,2)) == 2 and rcaL(2,fcL(2,ixL(a,2),1)) == rcaL(2,fcL(2,ixL(a,2),0)) and cxL(2,fcL(2,ixL(a,2),1)) == -cxL(2,fcL(2,ixL(a,2),0)) and foL(2,ixL(a,2),1) == sgn(flL(2,ixL(a,2)))*sgn(pB(a))*foL(2,ixL(a,2),0)) for a in range(nBL())) and all(mir(m) < nt(0) and mir(mir(m)) == m and tc(0,mir(m)) == tc(0,m) and tA(0,mir(m)) == tA(0,m) and tI(0,mir(m),0) == tI(0,m,0) and tI(0,mir(m),1) == tI(0,m,1) and tI(0,mir(m),2) + tI(0,m,2) == 200000 for m in range(nt(0)))
@table(tr(nBL()))
def WW(w: Nat) -> Real:
    return 0 if ta(w) < nBL() and tb(w) < nBL() and (pB(ta(w))+pB(tb(w)))%2 == 1 else WWf(ta(w),tb(w))
@table(nBL(),nBL())
def AM(a: Nat, b: Nat) -> Real:
    return GM(0,a,b) - kap*SL(a,b,0,0,0)
@table(nBL(),nBL())
def A2(a: Nat, b: Nat) -> Real:
    return WW(pk(a,b)) - kap*WL(a,b) - kap*WL(b,a) + kap*kap*(SL(a,b,2,0,0) + SL(a,b,0,2,0) + SL(a,b,0,0,2))
@table(nD(),nBL())
def Dm(k: Nat, a: Nat) -> Real:
    return (CL(k,a) if a < nL() else 0) if k < nL() else D0(k-nL(),a)
@table(nD(),nBL())
def SD(l: Nat, a: Nat) -> Real:
    return sum(Dm(l,b)*SSL(a,b) for b in range(nBL()))
@table(nD(),nBL())
def AY(l: Nat, a: Nat) -> Real:
    return sum(YY(l,b)*AM(a,b) for b in range(nBL()))
@table(nD(),nBL())
def A2Y(l: Nat, a: Nat) -> Real:
    return sum(YY(l,b)*A2(a,b) for b in range(nBL()))
@table(nD(),nBL())
def DY(l: Nat, a: Nat) -> Real:
    return sum(YY(l,b)*GM(1,a,b) for b in range(nBL()))
@table(nD(),nD())
def dd(k: Nat, l: Nat) -> Real:
    return sum(Dm(k,a)*SD(l,a) for a in range(nBL()))
@table(nD(),nD())
def yd(k: Nat, l: Nat) -> Real:
    return sum(YY(k,a)*SD(l,a) for a in range(nBL()))
@table(nD(),nD())
def dA(k: Nat, l: Nat) -> Real:
    return sum(Dm(k,a)*AY(l,a) for a in range(nBL()))
def yA(k: Nat, l: Nat) -> Real:
    return sum(YY(k,a)*AY(l,a) for a in range(nBL()))
def AA(k: Nat, l: Nat) -> Real:
    return sum(YY(k,a)*A2Y(l,a) for a in range(nBL()))
def yD(k: Nat, l: Nat) -> Real:
    return sum(YY(k,a)*DY(l,a) for a in range(nBL()))
@table(nD(),nD())
def Z1(k: Nat, j: Nat) -> Real:
    return dA(j,k) + del1()*de(k,j)
@table(nD(),nD())
def R1(k: Nat, j: Nat) -> Real:
    return 2*dA(j,k) - sum(Z1(k,i)*dd(i,j) for i in range(nD()))
@table(nD(),npen())
def Qp(k: Nat, j: Nat) -> Real:
    return Pm(j,k) - sum(Pm(j,i)*yd(k,i) for i in range(nD()))
@table(nD(),nD())
def Form1(k: Nat, l: Nat) -> Real:
    return 2*Z1(k,l) - (AA(k,l) - sum(Z1(l,j)*R1(k,j) for j in range(nD())))/del1() - yA(l,k) - 1.25*yD(k,l) - sum(Qp(k,j)*Qp(l,j) for j in range(npen()))
@table(npen(),nBL())
def PB(j: Nat, a: Nat) -> Real:
    return sum(Pm(j,k)*Dm(k,a) for k in range(nD()))
@table(npen(),nBL())
def OP(j: Nat, a: Nat) -> Real:
    return sum(PB(j,b)*GM(2,a,b) for b in range(nBL()))
@table(npen(),npen())
def Gpp(i: Nat, j: Nat) -> Real:
    return sum(PB(i,a)*OP(j,a) for a in range(nBL()))
@table(nP())
def bA(k: Nat) -> Real:
    return gA(oP+k) if 0 < gA(oP+k) else 1
@table(nt(2),3)
def oX(t: Nat, d: Nat) -> Real:
    return tX(2,t,d)
def cvf(k: Nat, p: Real, P: Real, q: Real, y: Real) -> Real:
    r = p*q/(p+q)
    return sqrt(PI0/(p+q))*(hp(k,-2*r,-2*r*(y-P))*gau(r,P,y))
@table(nP(),3,nt(2))
def bk(k: Nat, d: Nat, t: Nat) -> Real:
    return mk(tA(2,t),oX(t,d),bA(k),gX(oP+k,d))
@table(nP(),3,nt(2))
def bx(k: Nat, d: Nat, t: Nat) -> Real:
    return mx(tA(2,t),oX(t,d),bA(k),gX(oP+k,d))
@table(nP(),3,nuaL(),nt(2))
def B1(k: Nat, d: Nat, u: Nat, t: Nat) -> Real:
    return bk(k,d,t)*sum(foL(d,u,r)*cvf(flL(d,u),caL(d,fcL(d,u,r)),cxL(d,fcL(d,u,r)),tA(2,t)+bA(k),bx(k,d,t)) for r in range(fnL(d,u)))
@table(nP(),nBL())
def Gx(k: Nat, a: Nat) -> Real:
    return sum(tc(2,t)*(B1(k,0,ixL(a,0),t)*B1(k,1,ixL(a,1),t)*B1(k,2,ixL(a,2),t)) for t in range(nt(2)))
def Gbf(k: Nat, l: Nat) -> Real:
    p = bA(k) + bA(l)
    x = (bA(k)*gX(oP+k,0)+bA(l)*gX(oP+l,0))/p
    y = (bA(k)*gX(oP+k,1)+bA(l)*gX(oP+l,1))/p
    z = (bA(k)*gX(oP+k,2)+bA(l)*gX(oP+l,2))/p
    return exp(-(bA(k)*bA(l)/p)*sum((gX(oP+l,d)-gX(oP+k,d))**2 for d in range(3)))*sum(tc(2,t)*(exp(-(tA(2,t)*p/(tA(2,t)+p))*((x-oX(t,0))**2+(y-oX(t,1))**2+(z-oX(t,2))**2))*sqrt(PI0/(tA(2,t)+p))**3) for t in range(nt(2)))
@table(tr(nP()))
def Gb(w: Nat) -> Real:
    return Gbf(ta(w),tb(w))
def Gbp(k: Nat, j: Nat) -> Real:
    return sum(PB(j,a)*Gx(k,a) for a in range(nBL()))
@table(nP(),npen())
def RB(k: Nat, j: Nat) -> Real:
    return 2*Gbp(k,j) - XB(k,j) - sum(XB(k,i)*Gpp(i,j) for i in range(npen()))
assert psd(nP(), lambda k, l: de(k,l)/(gp(oP+k)*(bA(k)/sqrt(PI0/bA(k))**3)) - Gb(pk(k,l)) + sum(XB(l,j)*RB(k,j) for j in range(npen())))
def Am(c: Nat, p: Nat, q: Nat) -> Real:
    return (A0(c,p,q) - A0(c,q,p) if q < MP() else 0) if p < MP() else 0
@table(nK(),nL(),nL())
def CA(c: Nat, q: Nat, a: Nat) -> Real:
    return sum(Am(c,p,q)/2*CL(p,a) for p in range(nL())) if q < MP() else 0
@table(nK(),3,tr(nuL(3)))
def F1(c: Nat, d: Nat, w: Nat) -> Real:
    return o1L(d,ta(w),0,tb(w),0,ka(c),pos(kI(c,d)))
@table(nK(),nK(),3,tr(nuL(3)))
def F2(c: Nat, e: Nat, d: Nat, w: Nat) -> Real:
    return mk(ka(c),pos(kI(c,d)),ka(e),pos(kI(e,d)))*o1L(d,ta(w),0,tb(w),0,ka(c)+ka(e),mx(ka(c),pos(kI(c,d)),ka(e),pos(kI(e,d))))
@table(nK(),nL(),nK(),nL())
def FF(c: Nat, a: Nat, e: Nat, b: Nat) -> Real:
    return kc(c)*kc(e)*(F2(c,e,0,upL(a,b,0))*F2(c,e,1,upL(a,b,1))*F2(c,e,2,upL(a,b,2)))
@table(nL(),nK(),nL())
def FG(a: Nat, e: Nat, b: Nat) -> Real:
    return kc(e)*(F1(e,0,upL(a,b,0))*F1(e,1,upL(a,b,1))*F1(e,2,upL(a,b,2)))
@table(nK(),nL(),nL())
def FX(c: Nat, a: Nat, l: Nat) -> Real:
    return sum(CA(e,l,b)*FF(c,a,e,b) for e in range(nK()) for b in range(nL())) if l < MP() else 0
@table(nL(),nL())
def GX(l: Nat, a: Nat) -> Real:
    return sum(CA(e,l,b)*FG(a,e,b) for e in range(nK()) for b in range(nL()))
@table(nL(),nL())
def dx(j: Nat, k: Nat) -> Real:
    return sum(CL(j,a)*GX(k,a) for a in range(nL()))
def xx(k: Nat, l: Nat) -> Real:
    return sum(CA(c,k,a)*FX(c,a,l) for c in range(nK()) for a in range(nL()))
@table(nL(),nL())
def Z2(k: Nat, j: Nat) -> Real:
    return dx(j,k) + del2()*de(k,j)
@table(nL(),nL())
def R2(k: Nat, j: Nat) -> Real:
    return 2*dx(j,k) - sum(Z2(k,i)*dd(i,j) for i in range(nL()))
@table(nL(),nL())
def Form2(k: Nat, l: Nat) -> Real:
    return 2*Z2(k,l) - (xx(k,l) - sum(Z2(l,j)*R2(k,j) for j in range(nL())))/del2()
# The certificate.
def mQ() -> Nat: ...
def byt(i0: Nat, i1: Nat) -> Nat: ...
def bytP(i0: Nat, i1: Nat) -> Nat: ...
def ob(i0: Nat) -> Nat: ...
def ik(i0: Nat) -> Nat: ...
def il(i0: Nat, i1: Nat) -> Nat: ...
def nl(i0: Nat) -> Nat: ...
def jk(i0: Nat) -> Nat: ...
def sd(i0: Nat, i1: Nat, i2: Nat, i3: Nat) -> Real: ...
def Ah(i0: Nat, i1: Nat) -> Real: ...
def hP(i0: Nat, i1: Nat) -> Real: ...
def dq0(i0: Nat) -> Real: ...
def scX() -> Real: ...
def scP() -> Real: ...
def Poo(i0: Nat, i1: Nat, i2: Nat, i3: Nat) -> Real: ...
def N0(i0: Nat, i1: Nat) -> Real: ...
def N1(i0: Nat, i1: Nat) -> Real: ...
def lam() -> Real: ...
def epsP() -> Real: ...
def lower() -> Real: ...
@table(nL(),5,mQ(),5)
def sA(q: Nat, j: Nat, a: Nat, i: Nat) -> Real:
    return 2*sd(a,q,i,j) - sd(a,q,j,i)
@table(nL(),5,mQ(),5)
def sB(q: Nat, j: Nat, a: Nat, i: Nat) -> Real:
    return sd(a,q,j,i)
def Xsf(j: Nat, q: Nat, l: Nat, r: Nat) -> Real:
    return sum(sA(q,j,a,i)*sA(r,l,a,i) for a in range(mQ()) for i in range(5))/2
def Xtf(j: Nat, q: Nat, l: Nat, r: Nat) -> Real:
    return sum(sB(q,j,a,i)*sB(r,l,a,i) for a in range(mQ()) for i in range(5))/2
@table(5,nL(),5,nL())
def Xsh(j: Nat, q: Nat, l: Nat, r: Nat) -> Real:
    return Xsf(j,q,l,r) if r <= q else 0
@table(5,nL(),5,nL())
def Xth(j: Nat, q: Nat, l: Nat, r: Nat) -> Real:
    return Xtf(j,q,l,r) if r <= q else 0
def Xs(j: Nat, q: Nat, l: Nat, r: Nat) -> Real:
    return Xsh(j,q,l,r) if r <= q else Xsh(l,r,j,q)
def Xt(j: Nat, q: Nat, l: Nat, r: Nat) -> Real:
    return Xth(j,q,l,r) if r <= q else Xth(l,r,j,q)
def etaX() -> Real: ...
def Ps(j: Nat, q: Nat, l: Nat, r: Nat) -> Real:
    return etaX()*Xs(j,q,l,r)
def Pt(j: Nat, q: Nat, l: Nat, r: Nat) -> Real:
    return etaX()*Xt(j,q,l,r)
def dq(q: Nat) -> Real:
    return abs(dq0(q))
def Ys(j: Nat, q: Nat, l: Nat, r: Nat) -> Real:
    return ((((Ps(j,q,l,r) if r < MP() else 0) if l < 5 else 0) if q < MP() else 0) if j < 5 else 0) + de(j,l)*(de(q,r)*dq(q)) - Xs(j,q,l,r)
def Yt(j: Nat, q: Nat, l: Nat, r: Nat) -> Real:
    return ((((Pt(j,q,l,r) if r < MP() else 0) if l < 5 else 0) if q < MP() else 0) if j < 5 else 0) + de(j,l)*(de(q,r)*dq(q)) - Xt(j,q,l,r)
assert 5 <= MP() and MP() <= nL() and nL() <= nD() and nL() <= nBL() and 0 <= lam() and 0 <= epsP()
assert psd(5*nL(), lambda i, j: Ys(i//nL(),i%nL(),j//nL(),j%nL())) and psd(5*nL(), lambda i, j: Yt(i//nL(),i%nL(),j//nL(),j%nL()))
@table(nL(),nL())
def HT(p: Nat, q: Nat) -> Real:
    return ((hP(p,q) if q < MP() else 0) if p < MP() else 0) + sum(Ah(a,p)*Ah(a,q) for a in range(mQ())) - sum(sA(p,j,a,i)*sd(a,q,i,j) for a in range(mQ()) for i in range(5) for j in range(5)) + de(p,q)*(20*dq(p)) - (2*sum(Ys(k,k,p,q) + Ys(p,q,k,k) for k in range(5)) if p < 5 else 0)
assert psd(nD(), lambda k, l: Form1(k,l) + ((Form2(k,l) - HT(k,l) if l < nL() else 0) if k < nL() else 0))
@table(nL(),nL(),5,5)
def rawz(p: Nat, q: Nat, i: Nat, j: Nat) -> Real:
    return sum(Ah(a,p)*sd(a,q,i,j) for a in range(mQ()))
def zz(p: Nat, q: Nat, i: Nat, j: Nat) -> Real:
    return rawz(p,q,i,j) + rawz(q,p,j,i)
def zmL(p: Nat, q: Nat, i: Nat, j: Nat) -> Real:
    return 0 if p < MP() and q < MP() else zz(p,q,i,j)
def unz(z: Nat) -> Real:
    return real(z//2) if z%2 == 0 else -real(z//2+1)
def val(k: Nat) -> Real:
    return unz(byt(0,k) + 256*(byt(1,k) + 256*(byt(2,k) + 256*(byt(3,k) + 256*byt(4,k)))))*scX()
def valP(k: Nat) -> Real:
    return unz(bytP(0,k) + 256*(bytP(1,k) + 256*(bytP(2,k) + 256*(bytP(3,k) + 256*(bytP(4,k) + 256*bytP(5,k))))))*scP()
def p2(p: Nat, q: Nat) -> Nat:
    return (poL(p) + poL(q))%2
def sx(p: Nat, q: Nat) -> Real:
    return real(1) if q < p else (real(0) if p == q else -real(1))
def XS(p: Nat, q: Nat, r: Nat, s: Nat) -> Real:
    return val(ob(p2(p,q)) + pk(ik(p*MP()+q),ik(r*MP()+s))) if p2(p,q) == p2(r,s) else 0
def XT(p: Nat, q: Nat, r: Nat, s: Nat) -> Real:
    return val(ob(2+p2(p,q)) + pk(ik(p*MP()+q),ik(r*MP()+s))) if p2(p,q) == p2(r,s) else 0
def XQ(p: Nat, q: Nat, r: Nat, s: Nat) -> Real:
    k = pk(jk(pk(p,q)),jk(pk(r,s)))
    return val(ob(4+p2(p,q))+k) + sx(p,q)*sx(r,s)*val(ob(6+p2(p,q))+k) if p2(p,q) == p2(r,s) else 0
@table(MP(),MP(),MP(),MP())
def PZ(p: Nat, q: Nat, r: Nat, s: Nat) -> Real:
    k = pk(jk(pk(p,q)),jk(pk(r,s)))
    return Poo(p,q,r,s) if r < 5 and s < 5 else (valP(ob(8+p2(p,q))+k) + sx(p,q)*sx(r,s)*valP(ob(10+p2(p,q))+k) if p2(p,q) == p2(r,s) else 0)
assert psd(MP()*MP(), lambda i, j: XS(i//MP(),i%MP(),j//MP(),j%MP())) and psd(MP()*MP(), lambda i, j: XT(i//MP(),i%MP(),j//MP(),j%MP())) and psd(MP()*MP(), lambda i, j: XQ(i//MP(),i%MP(),j//MP(),j%MP())) and psd(MP(), lambda i, j: N0(i,j)) and psd(MP(), lambda i, j: N1(i,j))
# Two-electron integrals of basis L.
@table(3,tr(ncsL()),rn(4,0))
def GrL(d: Nat, w: Nat, t: Nat) -> Real:
    return ppL(d,ta(w),tb(w))*ra(4,0,t)/(ppL(d,ta(w),tb(w))+ra(4,0,t))
@table(3,tr(ncsL()),rn(4,0))
def GsL(d: Nat, w: Nat, t: Nat) -> Real:
    return sqrt(PI0/(ppL(d,ta(w),tb(w))+ra(4,0,t)))
def GqL(d: Nat, w: Nat, v: Nat, t: Nat) -> Real:
    return ppL(d,ta(v),tb(v))*GrL(d,w,t)/(ppL(d,ta(v),tb(v))+GrL(d,w,t))
@table(3,tr(ncsL()),tr(ncsL()),rn(4,0))
def GmL(d: Nat, w: Nat, v: Nat, t: Nat) -> Real:
    return -2*GqL(d,w,v,t)
@table(3,tr(ncsL()),tr(ncsL()),rn(4,0))
def GyL(d: Nat, w: Nat, v: Nat, t: Nat) -> Real:
    return GmL(d,w,v,t)*(pPL(d,ta(w),tb(w))-pPL(d,ta(v),tb(v)))
@table(3,tr(ncsL()),tr(ncsL()),rn(4,0))
def GgL(d: Nat, w: Nat, v: Nat, t: Nat) -> Real:
    return GsL(d,w,t)*sqrt(PI0/(ppL(d,ta(v),tb(v))+GrL(d,w,t)))*exp(-GqL(d,w,v,t)*(pPL(d,ta(w),tb(w))-pPL(d,ta(v),tb(v)))**2)
def HdL(d: Nat, w: Nat, v: Nat, t: Nat, k: Nat) -> Real:
    return hp(k,GmL(d,w,v,t),GyL(d,w,v,t))*GgL(d,w,v,t)
@table(3,tr(ncsL()),tr(ncsL()),rn(4,0),9)
def HtL(d: Nat, w: Nat, v: Nat, t: Nat, k: Nat) -> Real:
    return HdL(d,w,v,t,k) if k <= dgcL(d,w)+dgcL(d,v) else 0
def e2cL(d: Nat, c: Nat, e: Nat, i: Nat, j: Nat, w: Nat, t: Nat, k: Nat) -> Real:
    v = pk(c,e)
    return sum(EEL(d,c,e,i,j,l)*HtL(d,w,v,t,k+l) for l in range(i+j+1)) if k+i+j < 9 and k+i+j <= dgcL(d,w)+dgcL(d,v) else sum(EEL(d,c,e,i,j,l)*HdL(d,w,v,t,k+l) for l in range(i+j+1))
@table(3,nuL(3),nuL(3),2,2)
def fpL(d: Nat, u: Nat, v: Nat, r: Nat, s: Nat) -> Real:
    return foL(d,u,r)*foL(d,v,s)
def e2bL(d: Nat, u: Nat, v: Nat, w: Nat, t: Nat, k: Nat) -> Real:
    return sum(fpL(d,u,v,r,s)*e2cL(d,fcL(d,u,r),fcL(d,v,s),flL(d,u),flL(d,v),w,t,k) for r in range(fnL(d,u)) for s in range(fnL(d,v)))
@table(3,nuL(3),nuL(3),2,2,7)
def EsL(d: Nat, u: Nat, v: Nat, r: Nat, s: Nat, k: Nat) -> Real:
    return fpL(d,u,v,r,s)*EEL(d,fcL(d,u,r),fcL(d,v,s),flL(d,u),flL(d,v),k)*sgn(k)
def e2aL(d: Nat, u: Nat, v: Nat, w: Nat, z: Nat, t: Nat) -> Real:
    return sum(EsL(d,u,v,r,s,k)*e2bL(d,w,z,pk(fcL(d,u,r),fcL(d,v,s)),t,k) for r in range(fnL(d,u)) for s in range(fnL(d,v)) for k in range(flL(d,u)+flL(d,v)+1))
def e2wL(d: Nat, W: Nat, t: Nat) -> Real:
    return e2aL(d,ta(ta(W)),tb(ta(W)),ta(tb(W)),tb(tb(W)),t)
@table(tr(tr(nuL(0))),rn(4,0))
def ExL(W: Nat, t: Nat) -> Real:
    return e2wL(0,W,t)
@table(tr(tr(nuL(1))),rn(4,0))
def EyL(W: Nat, t: Nat) -> Real:
    return e2wL(1,W,t)
@table(tr(tr(nuL(2))),rn(4,0))
def EzL(W: Nat, t: Nat) -> Real:
    return rc(4,0,t)*e2wL(2,W,t)
def aoL(a: Nat, c: Nat, b: Nat, d: Nat) -> Real:
    x = pk(upL(a,c,0),upL(b,d,0))
    y = pk(upL(a,c,1),upL(b,d,1))
    z = pk(upL(a,c,2),upL(b,d,2))
    return sum(ExL(x,t)*EyL(y,t)*EzL(z,t) for t in range(rn(4,0)))
@table(2,tr(npaL(0)))
def ERL(e: Nat, k: Nat) -> Real:
    return (1/2 if tb(k) == ta(k) else 1)*aoL(paL(e,ta(k)),pbL(e,ta(k)),paL(e,tb(k)),pbL(e,tb(k))) if ta(k) < npaL(e) else 0
@table(5,5,nL(),nL())
def ztL(i: Nat, j: Nat, p: Nat, q: Nat) -> Real:
    return zmL(p,q,i,j)
@table(5,5,nL(),nL())
def zhL(i: Nat, j: Nat, d: Nat, p: Nat) -> Real:
    return sum(CL(q,d)*ztL(i,j,p,q) for q in range(nL()))
@table(5,5,nL(),nL())
def zaL(i: Nat, j: Nat, c: Nat, d: Nat) -> Real:
    return sum(CL(p,c)*zhL(i,j,d,p) for p in range(nL()))
assert all(peL(c,d) == (poL(i)+poL(j))%2 or zaL(i,j,c,d) == 0 for i in range(5) for j in range(5) for c in range(nL()) for d in range(nL()))
def LrL(e: Nat, u: Nat, b: Nat, i: Nat, j: Nat, c: Nat) -> Real:
    o = offL((e+parL(b))%2)
    T = tr(u)
    return sum((ERL(e,T+idxL(b,o+k))*zaL(i,j,c,o+k) if idxL(b,o+k) <= u else 0) for k in range(min(cntL((e+parL(b))%2),limL(e,u,b)-o)))
@table(nL(),nL(),5,5)
def LHL(a: Nat, b: Nat, i: Nat, j: Nat) -> Real:
    return sum(LrL(peL(a,c),idxL(a,c),b,i,j,c) for c in range(nL())) if peL(a,b) == (poL(i)+poL(j))%2 else 0
@table(5,5,nL(),nL())
def LFL(i: Nat, j: Nat, a: Nat, b: Nat) -> Real:
    return LHL(a,b,i,j) + LHL(b,a,j,i)
@table(5,5,nL(),nL())
def LQL(i: Nat, j: Nat, q: Nat, a: Nat) -> Real:
    return sum(CL(q,offL(poL(q)%2)+k)*LFL(i,j,a,offL(poL(q)%2)+k) for k in range(cntL(poL(q)%2)))
@table(nL(),nL(),5,5)
def RzL(p: Nat, q: Nat, i: Nat, j: Nat) -> Real:
    return sum(CL(p,offL(poL(p)%2)+k)*LQL(i,j,q,offL(poL(p)%2)+k) for k in range(cntL(poL(p)%2)))
def Qr(e: Nat, u: Nat, b: Nat, p: Nat) -> Real:
    o = offL((e+parL(b))%2)
    T = tr(u)
    return sum((ERL(e,T+idxL(b,o+k))*CL(p,o+k) if idxL(b,o+k) <= u else 0) for k in range(min(cntL((e+parL(b))%2),limL(e,u,b)-o)))
@table(2,npaL(0),MP(),neL())
def Qt(e: Nat, u: Nat, p: Nat, k: Nat) -> Real:
    return Qr(e,u,offL((e+poL(p))%2)+k,p) if u < npaL(e) and k < cntL((e+poL(p))%2) else 0
def Hq(e: Nat, u: Nat, q: Nat, p: Nat) -> Real:
    o = offL(poL(q)%2)
    return sum(CL(q,o+k)*Qt(e,u,p,k) for k in range(cntL(poL(q)%2))) if (e+poL(p))%2 == poL(q)%2 else 0
@table(2,npaL(0),tr(MP()))
def Hf(e: Nat, u: Nat, w: Nat) -> Real:
    return Hq(e,u,ta(w),tb(w))
@table(nL(),tr(MP()),MP())
def T3(a: Nat, w: Nat, r: Nat) -> Real:
    return sum(CL(r,offL(poL(r)%2)+k)*Hf(peL(a,offL(poL(r)%2)+k),idxL(a,offL(poL(r)%2)+k),w) for k in range(cntL(poL(r)%2)))
def T4f(w: Nat, p: Nat, r: Nat) -> Real:
    return sum(CL(p,offL(poL(p)%2)+k)*T3(offL(poL(p)%2)+k,w,r) for k in range(cntL(poL(p)%2)))
@table(tr(MP()),tr(MP()))
def T4(w: Nat, v: Nat) -> Real:
    return T4f(w,ta(v),tb(v))
def VP(p: Nat, q: Nat, r: Nat, s: Nat) -> Real:
    return T4(pk(q,s),pk(p,r)) + T4(pk(p,r),pk(q,s))
assert all(PZ(p,q,r,s) == PZ(q,p,s,r) and (p2(p,q) == p2(r,s) or (PZ(p,q,r,s) == 0 and VP(p,q,r,s) == 0)) for p in range(MP()) for q in range(MP()) for r in range(MP()) for s in range(MP()))
assert all(il(e,t) < MP()*MP() and ik(il(e,t)) == t for e in range(2) for t in range(nl(e))) and all(ik(k) < nl(p2(k//MP(),k%MP())) and il(p2(k//MP(),k%MP()),ik(k)) == k for k in range(MP()*MP()))
@table(MP(),MP(),nl(0))
def Vl(a: Nat, b: Nat, t: Nat) -> Real:
    return VP(a,b,il(p2(a,b),t)//MP(),il(p2(a,b),t)%MP())
@table(MP(),MP(),nl(0))
def Pl(c: Nat, d: Nat, t: Nat) -> Real:
    return PZ(il(p2(c,d),t)//MP(),il(p2(c,d),t)%MP(),c,d)
def NN(a: Nat, b: Nat, c: Nat, d: Nat) -> Real:
    return (sum(Vl(a,b,t)*Pl(c,d,t) for t in range(nl(p2(c,d)))) if p2(a,b) == p2(c,d) else 0) + ((((RzL(a,b,c,d) if d < 5 else 0) if c < 5 else 0) if b < nL() else 0) if a < nL() else 0) - de(a,c)*de(b,d)
@table(MP(),MP())
def NR(a: Nat, b: Nat) -> Real:
    return sum(NN(a,b,c,d)**2 for c in range(MP()) for d in range(MP())) if b <= a else 0
assert show(sum(PZ(a,b,c,d)**2 for a in range(MP()) for b in range(MP()) for c in range(MP()) for d in range(MP()))*sum(2*sum(NR(a,b) for b in range(a)) + NR(a,a) for a in range(MP()))) <= epsP()**2
def RzP(p: Nat, q: Nat, r: Nat, s: Nat) -> Real:
    return sum(RzL(a,b,p,q)*PZ(a,b,r,s) for a in range(MP()) for b in range(MP()))
def zRz(p: Nat, q: Nat, r: Nat, s: Nat) -> Real:
    return sum(zmL(a,b,p,q)*RzL(a,b,r,s) for a in range(nL()) for b in range(nL()))
def Eo(i: Nat, j: Nat, k: Nat, l: Nat) -> Real:
    return sum(sd(a,q,i,j)*sd(a,q,k,l) for a in range(mQ()) for q in range(nL()))
def We(p: Nat, q: Nat, r: Nat, s: Nat) -> Real:
    return 1/2*(PZ(p,q,r,s) - epsP()*(de(p,r)*de(q,s)) - ((((RzP(p,q,r,s) if s < MP() else 0) if r < MP() else 0) if q < 5 else 0) if p < 5 else 0) - ((((zRz(p,q,r,s) if s < 5 else 0) if r < 5 else 0) if q < 5 else 0) if p < 5 else 0)) - ((((zz(p,q,r,s) if s < 5 else 0) if r < 5 else 0) if q < MP() else 0) if p < MP() else 0) - ((((Eo(p,q,r,s) if s < 5 else 0) if r < 5 else 0) if q < 5 else 0) if p < 5 else 0)
def Km(c: Nat, e: Nat) -> Real:
    return kc(c)*exp(-ka(c)*sum((pos(kI(e,d))-pos(kI(c,d)))**2 for d in range(3))) if kt(c) == kt(e) else 0
@table(MP(),MP(),nK())
def KA(r: Nat, s: Nat, c: Nat) -> Real:
    return sum(Km(c,e)*Am(e,r,s) for e in range(nK()))
def XK(p: Nat, q: Nat, r: Nat, s: Nat) -> Real:
    return sum(Am(c,p,q)*KA(r,s,c) for c in range(nK()))
def XS1(p: Nat, q: Nat, r: Nat, s: Nat) -> Real:
    return XS(p,q,r,s) + ((((Ps(p,q,r,s) if s < MP() else 0) if r < 5 else 0) if q < MP() else 0) if p < 5 else 0) + 1/2*XK(p,q,r,s)
def XT1(p: Nat, q: Nat, r: Nat, s: Nat) -> Real:
    return XT(p,q,r,s) + ((((Pt(p,q,r,s) if s < MP() else 0) if r < 5 else 0) if q < MP() else 0) if p < 5 else 0)
@table(MP(),MP(),MP(),MP())
def WR(p: Nat, q: Nat, r: Nat, s: Nat) -> Real:
    return We(p,q,r,s) - XQ(p,q,r,s) - XS1(r,p,q,s) + 2*XT1(s,p,q,r) + XT1(r,p,q,s) + de(q,s)*(N0(p,r) - N1(p,r))
def WS(p: Nat, q: Nat, r: Nat, s: Nat) -> Real:
    return WR(p,q,r,s) + WR(q,p,s,r)
assert psd(MP(), lambda p, q: hP(p,q) + sum(2*XQ(k,p,k,q) + 2*XQ(p,k,q,k) - XQ(k,p,q,k) - XQ(p,k,k,q) for k in range(MP())) - sum(XS1(k,p,k,q) for k in range(MP())) - 3*sum(XT1(k,p,k,q) for k in range(MP())) - 9*(N0(p,q) - N1(p,q)) + (2*sum(N1(k,k) for k in range(MP())) + lam())*de(p,q))
assert psd(MP()*MP(), lambda i, j: WS(i//MP(),i%MP(),j//MP(),j%MP()))
mu = -sh - sum(cw(ty(A)) for A in range(7)) - del1() - del2()
cK = 10*sum(rc(4,1,t) for t in range(rn(4,1))) + 90*eps() + sum(Km(c,e)*(qq(c)*qq(e)) for c in range(nK()) for e in range(nK()))
cS = sum(4*XQ(p,q,p,q) - 2*XQ(p,q,q,p) for p in range(MP()) for q in range(MP())) + 20*sum(N1(k,k) for k in range(MP())) + 10*lam() + 4*sum(Ys(j,j,k,k) for j in range(5) for k in range(5))
assert lower() <= show(ENUC - (cK - 20*mu)/2 - cS)
assert -28.411516 <= lower() and upper() < -27.958878
```

The certificate's arrays, by value or by size: nclU = 31; ncsU = 31; nuU = [49, 48, 38, 49]; nuaU = 49; lmU = 5; nU = 116; neU = 77; nBU = 116; npaU = [3783, 3003]; flU: 3 × 49; fnU: 3 × 49; fcU: 3 × 49 × 2; ixU: 116 × 3; idxU: 116 × 116; paU: 2 × 3783; pbU: 2 × 3783; poU: 116; dgcU: 3 × 496; rcaU: 3 × 31; cxU: 3 × 31; foU: 3 × 49 × 2; C0U: 116 × 116; t0: 111 × 111 × 5 × 5; etaU = 7e-07; upper = -27.95887854308519; mU = 111; rc0: 6 × 2 × 36; ra0: 6 × 2 × 36; ntri = 28128750; nkn = 29512; nsub = 100; rn0 = [[17, 12], [6, 7], [12, 9], [12, 9], [10, 3], [15, 36]]; nf = [35, 33]; NP: 7 × 3; nK = 15; nq = 10; kt = [0, 0, 0, 0, 0, 1, 1, 1, 1, 2, 0, 0, 0, 0, 0]; kI: 15 × 3; of: 4 × 8; nt = [100, 48, 31]; tI: 3 × 100 × 3; gI: 1360 × 3; nP = 1284; ng = [242, 247, 250, 251]; gl: 3 × 251 × 1360; gu: 3 × 251 × 1360; cq: 1360; cn: 76; cpl: 1360; nls: 31 × 31; lsd: 31 × 31 × 395; nO = 30; nw1 = [74, 74, 59, 74]; wrep: 3 × 74; wi: 3 × 100; mir: 100; fa: 2 × 35; fal: 2 × 35; flam: 2 × 35; kn: 29514; sb: 29514; q0: 15; tc: 3 × 100; ta0: 3 × 100; cw = [0.12315257973922826, 0.023757027331586432]; eta = 4.8e-07; eps = 0.0002; er1 = 0.0004; er2 = 0.0001; gA: 1360; gq: 1360; gp: 1360; xg: 3 × 251; ol: 30 × 3 × 251; ou: 30 × 3 × 251; del1 = 0.14999999999999997; del2 = 0.002; nclL = 72; ncsL = 25; nuL = [49, 49, 36, 49]; ….

The calls to `show` printed:

```text
[-27.95888048363758327777816 +/- 3.95e-22]
[1.097918992032934941431802e-12 +/- 9.23e-25]
[-28.41151312110936573880459 +/- 2.57e-24]
```

## Proof

Comments that start with `-->` or `/->` are Lean's own output: what is new in the first goal and its hypotheses before the next tactic, apart from very long entries. In them, … is a subterm that hasn't changed since that goal or hypothesis was last shown.

```lean
-- Left out here: 45 repetitive declarations (GrU, GsU, GqU, …, uslack).
lemma Numerics.scope_eq : Numerics.uscope = Numerics.uslack := by
  unfold Numerics.uscope
  extract_lets -merge +onlyGivenNames x; (have h : x = Numerics.GrU := rfl); clear_value x; subst h
  extract_lets -merge +onlyGivenNames x; (have h : x = Numerics.GsU := rfl); clear_value x; subst h
  extract_lets -merge +onlyGivenNames x; (have h : x = Numerics.GqU := rfl); clear_value x; subst h
  extract_lets -merge +onlyGivenNames x; (have h : x = Numerics.GmU := rfl); clear_value x; subst h
  extract_lets -merge +onlyGivenNames x; (have h : x = Numerics.GyU := rfl); clear_value x; subst h
  extract_lets -merge +onlyGivenNames x; (have h : x = Numerics.GgU := rfl); clear_value x; subst h
  extract_lets -merge +onlyGivenNames x; (have h : x = Numerics.HdU := rfl); clear_value x; subst h
  extract_lets -merge +onlyGivenNames x; (have h : x = Numerics.HtU := rfl); clear_value x; subst h
  extract_lets -merge +onlyGivenNames x; (have h : x = Numerics.e2cU := rfl); clear_value x; subst h
  extract_lets -merge +onlyGivenNames x; (have h : x = Numerics.fpU := rfl); clear_value x; subst h
  extract_lets -merge +onlyGivenNames x; (have h : x = Numerics.e2bU := rfl); clear_value x; subst h
  extract_lets -merge +onlyGivenNames x; (have h : x = Numerics.EsU := rfl); clear_value x; subst h
  extract_lets -merge +onlyGivenNames x; (have h : x = Numerics.e2aU := rfl); clear_value x; subst h
  extract_lets -merge +onlyGivenNames x; (have h : x = Numerics.e2wU := rfl); clear_value x; subst h
  extract_lets -merge +onlyGivenNames x; (have h : x = Numerics.ExU := rfl); clear_value x; subst h
  extract_lets -merge +onlyGivenNames x; (have h : x = Numerics.EyU := rfl); clear_value x; subst h
  extract_lets -merge +onlyGivenNames x; (have h : x = Numerics.EzU := rfl); clear_value x; subst h
  extract_lets -merge +onlyGivenNames x; (have h : x = Numerics.aoU := rfl); clear_value x; subst h
  extract_lets -merge +onlyGivenNames x; (have h : x = Numerics.ERU := rfl); clear_value x; subst h
  extract_lets -merge +onlyGivenNames x; (have h : x = Numerics.LrU := rfl); clear_value x; subst h
  extract_lets -merge +onlyGivenNames x; (have h : x = Numerics.LHU := rfl); clear_value x; subst h
  extract_lets -merge +onlyGivenNames x; (have h : x = Numerics.LFU := rfl); clear_value x; subst h
  extract_lets -merge +onlyGivenNames x; (have h : x = Numerics.LQU := rfl); clear_value x; subst h
  extract_lets -merge +onlyGivenNames x; (have h : x = Numerics.RzU := rfl); clear_value x; subst h
  extract_lets -merge +onlyGivenNames x; (have h : x = Numerics.ef := rfl); clear_value x; subst h
  extract_lets -merge +onlyGivenNames x; (have h : x = Numerics.q1f := rfl); clear_value x; subst h
  extract_lets -merge +onlyGivenNames x; (have h : x = Numerics.Q1 := rfl); clear_value x; subst h
  extract_lets -merge +onlyGivenNames x; (have h : x = Numerics.Ja := rfl); clear_value x; subst h
  extract_lets -merge +onlyGivenNames x; (have h : x = Numerics.Ka := rfl); clear_value x; subst h
  extract_lets -merge +onlyGivenNames x; (have h : x = Numerics.Jb := rfl); clear_value x; subst h
  extract_lets -merge +onlyGivenNames x; (have h : x = Numerics.Kb := rfl); clear_value x; subst h
  extract_lets -merge +onlyGivenNames x; (have h : x = Numerics.Wd := rfl); clear_value x; subst h
  extract_lets -merge +onlyGivenNames x; (have h : x = Numerics.Wx := rfl); clear_value x; subst h
  extract_lets -merge +onlyGivenNames x; (have h : x = Numerics.ON := rfl); clear_value x; subst h
  extract_lets -merge +onlyGivenNames x; (have h : x = Numerics.OD := rfl); clear_value x; subst h
  extract_lets -merge +onlyGivenNames x; (have h : x = Numerics.hA := rfl); clear_value x; subst h
  extract_lets -merge +onlyGivenNames x; (have h : x = Numerics.hB := rfl); clear_value x; subst h
  extract_lets -merge +onlyGivenNames x; (have h : x = Numerics.hU := rfl); clear_value x; subst h
  extract_lets -merge +onlyGivenNames x; (have h : x = Numerics.FU := rfl); clear_value x; subst h
  extract_lets -merge +onlyGivenNames x; (have h : x = Numerics.Wr := rfl); clear_value x; subst h
  extract_lets -merge +onlyGivenNames x; (have h : x = Numerics.sg := rfl); clear_value x; subst h
  extract_lets -merge +onlyGivenNames x; (have h : x = Numerics.nrm := rfl); clear_value x; subst h
  extract_lets -merge +onlyGivenNames x; (have h : x = Numerics.ecor := rfl); clear_value x; subst h
  --> ⊢ (have ehf := ∑ i ∈ Finset.range 5, (2 * hU i i + ∑ j ∈ Finset.range 5, (2 * Wd j j i i - Wd j i j i)); have uslack := min nrm (upper - (ENUC + ehf + ecor / nrm)); uslack) = uslack
  extract_lets -merge +onlyGivenNames x; (have h : x = Numerics.ehf := rfl); clear_value x; subst h
  --> ⊢ (have uslack := min nrm (upper - (ENUC + ehf + ecor / nrm)); uslack) = uslack
  extract_lets -merge +onlyGivenNames x; (have h : x = Numerics.uslack := rfl); clear_value x; subst h
  --> ⊢ uslack = uslack
  rfl
structure FF : Prop where
  NP : (((Numerics.«NP» (0 : ℕ) (0 : ℕ)) = (99695 : ℕ)) ∧ (((Numerics.«NP» (0 : ℕ) (1 : ℕ)) = (99827 : ℕ)) ∧ (((Numerics.«NP» (0 : ℕ) (2 : ℕ)) = (100000 : ℕ)) ∧ (((Numerics.«NP» (1 : ℕ) (0 : ℕ)) = (101433 : ℕ)) ∧ (((Numerics.«NP» (1 : ℕ) (1 : ℕ)) = (100186 : ℕ)) ∧ … (the rest restates the numerics in Lean)

/-! ## Base -/
noncomputable section
open Finset
namespace BH
section
variable {α β γ δ ε ζ : Type*} (s : Finset α) (t : Finset β) (u : Finset γ) (v : Finset δ) (w : Finset ε) (z : Finset ζ)
lemma pull2 (f : α → β → ℝ) : ∑ a ∈ s, ∑ b ∈ t, f a b = ∑ b ∈ t, ∑ a ∈ s, f a b := sum_comm
lemma pull3 (f : α → β → γ → ℝ) : ∑ a ∈ s, ∑ b ∈ t, ∑ c ∈ u, f a b c = ∑ c ∈ u, ∑ a ∈ s, ∑ b ∈ t, f a b c :=
  (sum_congr rfl fun _ _ => pull2 ..).trans sum_comm
lemma pull4 (f : α → β → γ → δ → ℝ) : ∑ a ∈ s, ∑ b ∈ t, ∑ c ∈ u, ∑ d ∈ v, f a b c d = ∑ d ∈ v, ∑ a ∈ s, ∑ b ∈ t, ∑ c ∈ u, f a b c d :=
  (sum_congr rfl fun _ _ => pull3 ..).trans sum_comm
lemma pull5 (f : α → β → γ → δ → ε → ℝ) : ∑ a ∈ s, ∑ b ∈ t, ∑ c ∈ u, ∑ d ∈ v, ∑ e ∈ w, f a b c d e = ∑ e ∈ w, ∑ a ∈ s, ∑ b ∈ t, ∑ c ∈ u, ∑ d ∈ v, f a b c d e :=
  (sum_congr rfl fun _ _ => pull4 ..).trans sum_comm
lemma pull6 (f : α → β → γ → δ → ε → ζ → ℝ) : ∑ a ∈ s, ∑ b ∈ t, ∑ c ∈ u, ∑ d ∈ v, ∑ e ∈ w, ∑ g ∈ z, f a b c d e g = ∑ g ∈ z, ∑ a ∈ s, ∑ b ∈ t, ∑ c ∈ u, ∑ d ∈ v, ∑ e ∈ w, f a b c d e g :=
  (sum_congr rfl fun _ _ => pull5 ..).trans sum_comm
lemma scg {s : Finset α} {f g : α → ℝ} (h : ∀ a ∈ s, f a = g a) : ∑ a ∈ s, f a = ∑ a ∈ s, g a := sum_congr rfl h
lemma rcg {n : ℕ} {f g : ℕ → ℝ} (h : ∀ a < n, f a = g a) : ∑ a ∈ range n, f a = ∑ a ∈ range n, g a := sum_congr rfl fun a ha => h a (mem_range.1 ha)
end
/-- Equality of two nested sums up to the order of summation. -/
syntax "sumperm" : tactic
macro "sstep" : tactic => `(tactic| (with_reducible refine scg fun _ _ => ?_))
macro_rules | `(tactic| sumperm) => `(tactic| first
  | (sstep; sumperm)
  | ((with_reducible refine (pull2 _ _ _).trans ?_); sstep; sumperm)
  | ((with_reducible refine (pull3 _ _ _ _).trans ?_); sstep; sumperm)
  | ((with_reducible refine (pull4 _ _ _ _ _).trans ?_); sstep; sumperm)
  | ((with_reducible refine (pull5 _ _ _ _ _ _).trans ?_); sstep; sumperm)
  | ((with_reducible refine (pull6 _ _ _ _ _ _ _).trans ?_); sstep; sumperm)
  | ring1)
macro "reorder" : tactic => `(tactic| ((try simp only [Finset.mul_sum, Finset.sum_mul, Finset.sum_div]) <;> sumperm))

def dl (p q : ℕ) : ℝ := if p = q then 1 else 0
lemma dl_comm (p q) : dl p q = dl q p := by simp [dl, eq_comm]
def Pos {α : Type} (s : Finset α) (F : α → α → ℝ) : Prop := ∀ x : α → ℝ, 0 ≤ ∑ i ∈ s, ∑ j ∈ s, x i * F i j * x j
def Gram {α : Type} (F : α → α → ℝ) : Prop := (∀ a b, F a b = F b a) ∧ ∀ (β : Type) (s : Finset β) (f : β → α), Pos s fun i j => F (f i) (f j)
lemma Gram.comp {α β : Type} {F : α → α → ℝ} (h : Gram F) (f : β → α) : Gram fun i j => F (f i) (f j) :=
  ⟨fun _ _ => h.1 _ _, fun _ s g => h.2 _ s (f ∘ g)⟩
lemma Gram.congr {α : Type} {F G : α → α → ℝ} (h : Gram F) (e : ∀ a b, F a b = G a b) : Gram G := by
  rwa [← funext₂ e]
lemma Gram.sum {α ι : Type} {F : ι → α → α → ℝ} (t : Finset ι) (h : ∀ k, Gram (F k)) : Gram fun a b => ∑ k ∈ t, F k a b := by
  refine ⟨fun a b => scg fun k _ => (h k).1 a b, fun β s f x => ?_⟩
  --> β : Type;  s : Finset β;  f : β → α;  x : β → ℝ
  --> ⊢ 0 ≤ ∑ i ∈ s, ∑ j ∈ s, x i * (fun i j => (fun a b => ∑ k ∈ t, F k a b) (f i) (f j)) i j * x j
  refine (sum_nonneg fun k (_ : k ∈ t) => (h k).2 β s f x).trans_eq ?_
  --> ⊢ ∑ i ∈ t, ∑ i_1 ∈ s, ∑ j ∈ s, x i_1 * (fun i_2 j => F i (f i_2) (f j)) i_1 j * x j = …
  reorder
lemma Gram.diag {α : Type} {F : α → α → ℝ} (h : Gram F) (a) : 0 ≤ F a a := by
  simpa using h.2 α {a} id 1
open MatrixOrder in
lemma Gram.schur {α : Type} {F X : α → α → ℝ} (h : Gram F) {s : Finset α} (hX : Pos s X) : 0 ≤ ∑ i ∈ s, ∑ j ∈ s, X i j * F i j := by
  classical
  have h1 : (Matrix.of fun i j : s => F i j).PosSemidef := by
    refine Matrix.PosSemidef.of_dotProduct_mulVec_nonneg (by ext i j; simpa using h.1 _ _) fun x => ?_
    --> x : ↥s → ℝ  ⊢ 0 ≤ star x ⬝ᵥ (Matrix.of fun i j => F ↑i ↑j).mulVec x
    simpa [dotProduct, Matrix.mulVec, mul_sum, mul_assoc] using h.2 s univ (↑) x
  obtain ⟨B, hB⟩ := CStarAlgebra.nonneg_iff_eq_star_mul_self.1 h1.nonneg
  --> B : Matrix ↥s ↥s ℝ;  hB : (Matrix.of fun i j => F ↑i ↑j) = star B * B
  have h2 (i j : s) : F i j = ∑ k, B k i * B k j := by simpa [Matrix.mul_apply] using congr_fun₂ hB i j
  refine (sum_nonneg fun k (_ : k ∈ univ) => hX fun i => if h : i ∈ s then B k ⟨i, h⟩ else 0).trans_eq ?_
  --> ⊢ (∑ i, ∑ i_1 ∈ s, ∑ j ∈ s, (if h : i_1 ∈ s then B i ⟨i_1, h⟩ else 0) * X i_1 j * if h : j ∈ s then B i ⟨j, h⟩ else 0) = ∑ i ∈ s, ∑ j ∈ s, X i j * F i j
  simp only [← sum_coe_sort s, h2, coe_mem, dite_true, Subtype.coe_eta]
  --> ⊢ ∑ x, ∑ x_1, ∑ x_2, B x x_1 * X ↑x_1 ↑x_2 * B x x_2 = ∑ x, ∑ x_1, X ↑x ↑x_1 * ∑ k, B k x * B k x_1
  reorder
lemma sum_dm (a b : ℕ) (f : ℕ → ℕ → ℝ) : ∑ k ∈ range (a * b), f (k / b) (k % b) = ∑ i ∈ range a, ∑ j ∈ range b, f i j := by
  induction a with
  | zero => simp
  | succ a ih =>
    rw [add_mul, one_mul, sum_range_add, ih, sum_range_succ]; congr 1
    refine rcg fun j hj => ?_
    rw [mul_comm, Nat.mul_add_div (by omega), Nat.mul_add_mod, Nat.div_eq_of_lt hj, Nat.mod_eq_of_lt hj]; rfl
abbrev T2 := ℕ → ℕ → ℝ
abbrev T4 := ℕ → ℕ → ℕ → ℕ → ℝ
def dot2 (n : ℕ) (h g : T2) : ℝ := ∑ p ∈ range n, ∑ q ∈ range n, h p q * g p q
def dot4 (n : ℕ) (W G : T4) : ℝ := ∑ p ∈ range n, ∑ q ∈ range n, ∑ r ∈ range n, ∑ s ∈ range n, W p q r s * G p q r s
def Gram4 (F : T4) : Prop := Gram fun a b : ℕ × ℕ => F a.1 a.2 b.1 b.2
def Pos4 (a b : ℕ) (X : T4) : Prop := Pos (range (a * b)) fun i j => X (i / b) (i % b) (j / b) (j % b)
lemma Gram4.schur {F X : T4} (h : Gram4 F) {a b} (hX : Pos4 a b X) :
    0 ≤ ∑ p ∈ range a, ∑ q ∈ range b, ∑ r ∈ range a, ∑ s ∈ range b, X p q r s * F p q r s := by
  simp only [← sum_dm a b]
  --> ⊢ 0 ≤ ∑ k ∈ range (a * b), ∑ k_1 ∈ range (a * b), X (k / b) (k % b) (k_1 / b) (k_1 % b) * F (k / b) (k % b) (k_1 / b) (k_1 % b)
  exact (Gram.comp h fun k => (k / b, k % b)).schur hX
def mQ (g : T2) (G : T4) : T4 := fun p q r s => G p q r s + 4 * (dl p r * dl q s) - 2 * (dl p s * dl q r) - 2 * (dl p r * g q s) - 2 * (dl q s * g p r) + dl p s * g q r + dl q r * g p s
def mS (g : T2) (G : T4) : T4 := fun p q r s => dl p r * g q s + G q r p s
def mT (g : T2) (G : T4) : T4 := fun p q r s => 3 * (dl p r * g q s) - 2 * G q r s p - G q r p s
def mC (g : T2) (G : T4) (q i j r k l : ℕ) : ℝ := dl q r * G i j k l + dl i k * (2 * mS g G j q l r) - dl i l * mS g G j q k r - dl j k * mS g G i q l r
  + dl j l * ((mS g G i q k r + mT g G i q k r) / 2) + dl j k * (dl i l * g q r) - dl i k * (dl j l * (2 * g q r))
structure Rep (K : ℕ) (g : T2) (G : T4) : Prop where
  s1 : ∀ p q, g p q = g q p
  s2 : ∀ p q r s, G p q r s = G q p s r
  D : Gram4 G
  Q : Gram4 (mQ g G)
  S : ∀ c : T2, Gram4 fun p q r s => mS g G p q r s - c p q * g r s - g p q * c r s + c p q * c r s
  T : Gram4 (mT g G)
  A : Gram4 fun p q r s => 2 * (dl p r * g q s) - G q r s p
  t1 : ∑ k ∈ range K, g k k = 10
  t2 : ∀ p < K, ∀ q < K, ∑ k ∈ range K, G p k q k = 9 * g p q
  C : ∀ (n m : ℕ) (a : ℕ → ℝ) (s : ℕ → ℕ → ℕ → ℝ), 0 ≤ ∑ p ∈ range n, ∑ q ∈ range n, a p * a q * g p q
    + 2 * ∑ p ∈ range n, ∑ q ∈ range n, ∑ i ∈ range m, ∑ j ∈ range m, a p * s q i j * G p q i j
    + ∑ q ∈ range n, ∑ i ∈ range m, ∑ j ∈ range m, ∑ r ∈ range n, ∑ k ∈ range m, ∑ l ∈ range m, s q i j * s r k l * mC g G q i j r k l
abbrev Cf := Fin 10 → ℕ
def box (K : ℕ) : Finset Cf := Fintype.piFinset fun _ => range K
lemma mem_box {K m} : m ∈ box K ↔ ∀ i, m i < K := by simp [box]
lemma upd_box {K m p} (h : m ∈ box K) (hp : p < K) (i) : Function.update m i p ∈ box K := by
  rw [mem_box] at *; intro k; /-> h : ∀ (i : Fin 10), m i < K;  k : Fin 10  ⊢ Function.update m i p k < K -/ by_cases e : k = i <;> simp [e, hp, h]
def g1 (K : ℕ) (C : Cf → ℝ) : T2 := fun p q => ∑ m ∈ box K, C m * ∑ i, if m i = q then C (Function.update m i p) else 0
def g2 (K : ℕ) (C : Cf → ℝ) : T4 := fun p q r s => ∑ m ∈ box K, C m * ∑ j, ∑ i ∈ univ.erase j,
  if m j = s then if m i = r then C (Function.update (Function.update m j q) i p) else 0 else 0

open Equiv in
def chi (π : Perm (Fin 10)) : ℝ := if ∀ i, ((π i).val < 5 ↔ i.val < 5) then ((Perm.sign π : ℤ) : ℝ) else 0
lemma ex_perms : ∃ s : Finset (Equiv.Perm (Fin 10)), ∀ π, π ∈ s := ⟨univ, mem_univ⟩
def perms := ex_perms.choose
@[simp] lemma mem_perms (π) : π ∈ perms := ex_perms.choose_spec π
def kap : ℝ := ∑ π ∈ perms, chi π ^ 2
lemma kap_pos : 0 < kap := sum_pos' (fun _ _ => sq_nonneg _) ⟨1, mem_perms _, by simp [chi]⟩
def asym {α : Type} (F : (Fin 10 → α) → ℝ) (m : Fin 10 → α) : ℝ := ∑ π ∈ perms, chi π * F (m ∘ π)
def Pau {α : Type} (F : (Fin 10 → α) → ℝ) : Prop := ∀ i j : Fin 10, i ≠ j → (i.val < 5 ↔ j.val < 5) → ∀ x, F (x ∘ Equiv.swap i j) = -F x
lemma swap_sp {i j : Fin 10} (h : i.val < 5 ↔ j.val < 5) (k) : (Equiv.swap i j k).val < 5 ↔ k.val < 5 := by
  rw [Equiv.swap_apply_def]; /-> ⊢ ↑(if k = i then j else if k = j then i else k) < 5 ↔ ↑k < 5 -/ split_ifs <;> simp_all
lemma chi_swap {i j : Fin 10} (n : i ≠ j) (h : i.val < 5 ↔ j.val < 5) (π) : chi (Equiv.swap i j * π) = -chi π := by
  simp only [chi, Equiv.Perm.mul_apply, swap_sp h]; /-> ⊢ (if ∀ (i : Fin 10), ↑(π i) < 5 ↔ ↑i < 5 then ↑↑(Equiv.Perm.sign (Equiv.swap i j * π)) else 0) = -if ∀ (i : Fin 10), ↑(π i) < 5 ↔ ↑i < 5 then ↑↑(Equiv.Perm.sign π) else 0 -/ split_ifs <;> simp [n]
lemma chi_inv (π) : chi π⁻¹ = chi π := by
  simp only [chi, Equiv.Perm.sign_inv]; refine if_congr ⟨fun h i => ?_, fun h i => ?_⟩ rfl rfl
  --> h : ∀ (i : Fin 10), ↑(π⁻¹ i) < 5 ↔ ↑i < 5;  i : Fin 10  ⊢ ↑(π i) < 5 ↔ ↑i < 5
  · simpa using (h (π i)).symm
  --> h : ∀ (i : Fin 10), ↑(π i) < 5 ↔ ↑i < 5;  i : Fin 10  ⊢ ↑(π⁻¹ i) < 5 ↔ ↑i < 5
  · simpa using (h (π⁻¹ i)).symm
lemma asym_pau {α : Type} (F : (Fin 10 → α) → ℝ) : Pau (asym F) := by
  intro i j n h x
  --> i j : Fin 10;  n : i ≠ j;  h : ↑i < 5 ↔ ↑j < 5;  x : Fin 10 → α
  --> ⊢ asym F (x ∘ ⇑(Equiv.swap i j)) = -asym F x
  rw [asym, asym, ← sum_neg_distrib]
  --> ⊢ ∑ π ∈ perms, chi π * F ((x ∘ ⇑(Equiv.swap i j)) ∘ ⇑π) = ∑ x_1 ∈ perms, -(chi x_1 * F (x ∘ ⇑x_1))
  refine sum_equiv (Equiv.mulLeft (Equiv.swap i j)) (by simp) fun π _ => ?_
  --> π : Equiv.Perm (Fin 10);  x✝ : π ∈ perms
  --> ⊢ … = -(chi ((Equiv.mulLeft (Equiv.swap i j)) π) * F (x ∘ ⇑((Equiv.mulLeft (Equiv.swap i j)) π)))
  simp [chi_swap n h, Function.comp_assoc]
lemma Pau.mul {α : Type} {F : (Fin 10 → α) → ℝ} (h : Pau F) (c : ℝ) : Pau fun m => c * F m := fun i j a b x => by simp [h i j a b]
lemma Pau.asym {α : Type} {F : (Fin 10 → α) → ℝ} (h : Pau F) (m) : asym F m = kap * F m := by
  have key (n : ℕ) : ∀ π : Equiv.Perm (Fin 10), π.support.card = n → (∀ i, ((π i).val < 5 ↔ i.val < 5)) → ∀ m, F (m ∘ π) = chi π * F m := by
    induction n using Nat.strong_induction_on with
    | _ n ih =>
    --> ih : ∀ m < n, ∀ (π : Equiv.Perm (Fin 10)), #π.support = m → (∀ (i : Fin 10), ↑(π i) < 5 ↔ ↑i < 5) → ∀ (m : Fin 10 → α), F (m ∘ ⇑π) = chi π * F m
    intro π hn hp m
    --> π : Equiv.Perm (Fin 10);  hn : #π.support = n;  hp : ∀ (i : Fin 10), ↑(π i) < 5 ↔ ↑i < 5
    by_cases e : ∀ i, π i = i
    --> e : ∀ (i : Fin 10), π i = i
    · obtain rfl : π = 1 := Equiv.ext e
      --> ⊢ F (m ∘ ⇑1) = chi 1 * F m
      simp [chi]
    --> e : ¬∀ (i : Fin 10), π i = i
    obtain ⟨i, hi⟩ := not_forall.1 e
    --> i : Fin 10;  hi : ¬π i = i
    have := ih _ (hn ▸ Equiv.Perm.card_support_swap_mul hi) _ rfl (fun k => by rw [Equiv.Perm.mul_apply, swap_sp (hp i).symm, hp]) (m ∘ Equiv.swap i (π i))
    --> this : F ((m ∘ ⇑(Equiv.swap i (π i))) ∘ ⇑(Equiv.swap i (π i) * π)) = chi (Equiv.swap i (π i) * π) * F (m ∘ ⇑(Equiv.swap i (π i)))
    rw [chi_swap (Ne.symm hi) (hp i).symm, h _ _ (Ne.symm hi) (hp i).symm] at this
    --> this : F ((m ∘ ⇑(Equiv.swap i (π i))) ∘ ⇑(Equiv.swap i (π i) * π)) = -chi π * -F m
    simpa [Function.comp_def] using this
  rw [BH.asym, kap, sum_mul]
  --> ⊢ ∑ π ∈ perms, chi π * F (m ∘ ⇑π) = ∑ i ∈ perms, chi i ^ 2 * F m
  refine scg fun π _ => ?_
  --> π : Equiv.Perm (Fin 10);  x✝ : π ∈ perms  ⊢ chi π * F (m ∘ ⇑π) = chi π ^ 2 * F m
  by_cases hp : ∀ i, ((π i).val < 5 ↔ i.val < 5)
  --> hp : ∀ (i : Fin 10), ↑(π i) < 5 ↔ ↑i < 5
  · rw [key _ π rfl hp]; /-> ⊢ chi π * (chi π * F m) = chi π ^ 2 * F m -/ ring
  --> hp : ¬∀ (i : Fin 10), ↑(π i) < 5 ↔ ↑i < 5
  · simp only [chi, if_neg hp]; /-> ⊢ 0 * F (m ∘ ⇑π) = 0 ^ 2 * F m -/ ring
lemma box_perm (K) (π : Equiv.Perm (Fin 10)) (f : Cf → ℝ) : ∑ m ∈ box K, f (m ∘ π) = ∑ m ∈ box K, f m := by
  refine sum_nbij' (· ∘ π) (· ∘ π.symm) ?_ ?_ ?_ ?_ ?_ <;> simp +contextual [mem_box, Function.comp_def]
end BH
end

/-! ## Car -/
noncomputable section
open Finset
namespace BH
abbrev FV := Finset ℕ →₀ ℝ
def sg (k : ℕ) (s : Finset ℕ) : ℝ := ∏ j ∈ s, if j < k then -1 else 1
lemma sg_sq (k s) : sg k s * sg k s = 1 := by
  rw [sg, ← prod_mul_distrib]; exact prod_eq_one fun j _ => by split_ifs <;> simp
lemma sg_ins {k j s} (h : j ∉ s) : sg k (insert j s) = (if j < k then -1 else 1) * sg k s := prod_insert h
lemma sg_er {k j} {s : Finset ℕ} (h : j ∈ s) : sg k (s.erase j) = (if j < k then -1 else 1) * sg k s := by
  conv_rhs => rw [← insert_erase h, sg_ins (notMem_erase _ _)]
  split_ifs <;> simp
def bv (s : Finset ℕ) : FV := Finsupp.single s 1
def ex {W : Type} [AddCommGroup W] [Module ℝ W] (f : Finset ℕ → W) : FV →ₗ[ℝ] W := Finsupp.linearCombination ℝ f
@[simp] lemma ex_bv {W : Type} [AddCommGroup W] [Module ℝ W] (f : Finset ℕ → W) (s) : ex f (bv s) = f s := by simp [ex, bv]
lemma fext {W : Type} [AddCommGroup W] [Module ℝ W] {f g : FV →ₗ[ℝ] W} (h : ∀ s, f (bv s) = g (bv s)) : f = g :=
  Finsupp.lhom_ext' fun s => LinearMap.ext_ring (h s)
def cr (k : ℕ) : FV →ₗ[ℝ] FV := ex fun s => if k ∈ s then 0 else sg k s • bv (insert k s)
def an (k : ℕ) : FV →ₗ[ℝ] FV := ex fun s => if k ∈ s then sg k s • bv (s.erase k) else 0
def FB : FV →ₗ[ℝ] FV →ₗ[ℝ] ℝ := ex fun s => Finsupp.lapply s
lemma FB_bv (s t) : FB (bv s) (bv t) = if t = s then 1 else 0 := by rw [FB, ex_bv]; /-> ⊢ (Finsupp.lapply s) (bv t) = if t = s then 1 else 0 -/ simp [bv, Finsupp.single_apply]
lemma FB_symm (u v) : FB u v = FB v u := by
  have : FB = FB.flip := fext fun s => fext fun t => by simp [FB_bv, eq_comm]
  exact LinearMap.congr_fun₂ this u v
lemma FB_self (u) : FB u u = ∑ s ∈ u.support, u s * u s := by
  simp [FB, ex, Finsupp.linearCombination_apply, Finsupp.sum]
lemma FB_pos (u) : 0 ≤ FB u u := FB_self u ▸ sum_nonneg fun _ _ => mul_self_nonneg _
lemma FB_def {u} (h : FB u u = 0) : u = 0 := by
  rw [FB_self, sum_eq_zero_iff_of_nonneg fun _ _ => mul_self_nonneg _] at h
  --> h : ∀ i ∈ u.support, u i * u i = 0
  ext s; /-> s : Finset ℕ  ⊢ u s = 0 s -/ simpa using h s
lemma cr_adj (k u v) : FB (cr k u) v = FB u (an k v) := by
  have : FB ∘ₗ cr k = FB.compl₂ (an k) := fext fun s => fext fun t => by
    --> s t : Finset ℕ  ⊢ ((FB ∘ₗ cr k) (bv s)) (bv t) = ((FB.compl₂ (an k)) (bv s)) (bv t)
    by_cases a : k ∈ s <;> by_cases b : k ∈ t <;> simp [cr, an, a, b, FB_bv]
    --> a : k ∈ s;  b : k ∈ t  ⊢ t.erase k = s → 0 = sg k t
    · rintro rfl; /-> a : k ∈ t.erase k -/ simp at a
    --> a : k ∉ s;  b : k ∈ t  ⊢ (if t = insert k s then sg k s else 0) = if t.erase k = s then sg k t else 0
    · by_cases e : t = insert k s
      --> e : t = insert k s
      · subst e; /-> b : k ∈ insert k s  ⊢ (if insert k s = insert k s then sg k s else 0) = if (insert k s).erase k = s then sg k (insert k s) else 0 -/ simp [a, sg_ins]
      --> e : ¬t = insert k s
      · rw [if_neg e, if_neg]; rintro rfl; /-> a : k ∉ t.erase k;  e : ¬t = insert k (t.erase k)  ⊢ False -/ simp [b] at e
    --> a : k ∉ s;  b : k ∉ t  ⊢ t = insert k s → sg k s = 0
    · rintro rfl; /-> b : k ∉ insert k s -/ simp at b
  exact LinearMap.congr_fun₂ this u v
lemma cr_cr (k j v) : cr k (cr j v) = -cr j (cr k v) := by
  have : cr k ∘ₗ cr j = -(cr j ∘ₗ cr k) := fext fun s => by
    --> s : Finset ℕ  ⊢ (cr k ∘ₗ cr j) (bv s) = (-cr j ∘ₗ cr k) (bv s)
    by_cases e : k = j
    --> e : k = j
    · subst e; /-> ⊢ (cr k ∘ₗ cr k) (bv s) = (-cr k ∘ₗ cr k) (bv s) -/ by_cases a : k ∈ s <;> simp [cr, a]
    --> e : ¬k = j
    rcases lt_or_gt_of_ne e with h | h <;> by_cases a : k ∈ s <;> by_cases b : j ∈ s <;>
      simp [cr, a, b, e, Ne.symm e, sg_ins, h, h.not_gt, smul_smul, insert_comm k j, mul_comm]
  exact LinearMap.congr_fun this v
lemma an_cr (k j v) : an k (cr j v) = dl k j • v - cr j (an k v) := by
  have : an k ∘ₗ cr j = dl k j • LinearMap.id - (cr j ∘ₗ an k) := fext fun s => by
    --> s : Finset ℕ  ⊢ (an k ∘ₗ cr j) (bv s) = (dl k j • LinearMap.id - cr j ∘ₗ an k) (bv s)
    by_cases e : k = j
    --> e : k = j
    · subst e; /-> ⊢ (an k ∘ₗ cr k) (bv s) = (dl k k • LinearMap.id - cr k ∘ₗ an k) (bv s) -/ by_cases a : k ∈ s <;> simp [cr, an, dl, a, sg_ins, sg_er, smul_smul, sg_sq]
    --> e : ¬k = j
    rcases lt_or_gt_of_ne e with h | h <;> by_cases a : k ∈ s <;> by_cases b : j ∈ s <;>
      simp [cr, an, dl, a, b, e, Ne.symm e, sg_ins, sg_er, h, h.not_gt, smul_smul, erase_insert_of_ne (Ne.symm e), mul_comm]
  exact LinearMap.congr_fun this v
def fd (p : ℕ) (σ : Fin 2) := cr (2 * p + σ)
def fc (p : ℕ) (σ : Fin 2) := an (2 * p + σ)
lemma d_adj (p σ u v) : FB (fd p σ u) v = FB u (fc p σ v) := cr_adj ..
lemma c_adj (p σ u v) : FB (fc p σ u) v = FB u (fd p σ v) := by rw [FB_symm, ← d_adj, FB_symm]
lemma d_d (p σ q τ v) : fd p σ (fd q τ v) = -fd q τ (fd p σ v) := cr_cr ..
lemma FB_ext {u v} (h : ∀ w, FB w u = FB w v) : u = v := sub_eq_zero.1 (FB_def (by rw [map_sub (FB _), h, sub_self]))
lemma c_c (p σ q τ v) : fc p σ (fc q τ v) = -fc q τ (fc p σ v) := FB_ext fun w => by
  --> ⊢ (FB w) ((fc p σ) ((fc q τ) v)) = (FB w) (-(fc q τ) ((fc p σ) v))
  simp only [map_neg, ← d_adj]; rw [d_d]; /-> ⊢ (FB (-(fd p σ) ((fd q τ) w))) v = -(FB ((fd p σ) ((fd q τ) w))) v -/ simp
lemma c_d (p σ q τ v) : fc p σ (fd q τ v) = (if σ = τ then dl p q else 0) • v - fd q τ (fc p σ v) := by
  rw [fc, fd, an_cr]; congr 2; unfold dl; /-> ⊢ (if 2 * p + ↑σ = 2 * q + ↑τ then 1 else 0) = if σ = τ then if p = q then 1 else 0 else 0 -/ split_ifs <;> first | rfl | omega
def vac : FV := bv ∅
lemma c_vac (p σ) : fc p σ vac = 0 := by simp [fc, an, vac]
lemma vac_vac : FB vac vac = 1 := by simp [vac, FB_bv]
attribute [irreducible] fd fc FB vac
def FE (p q : ℕ) : FV →ₗ[ℝ] FV := ∑ σ, fd p σ ∘ₗ fc q σ
lemma FE_ap (p q v) : FE p q v = fd p 0 (fc q 0 v) + fd p 1 (fc q 1 v) := by simp [FE]
lemma E_adj (p q u v) : FB (FE p q u) v = FB u (FE q p v) := by simp [FE_ap, d_adj, c_adj]
lemma E_d (p q r σ v) : FE p q (fd r σ v) = fd r σ (FE p q v) + dl q r • fd p σ v := by
  have : σ = 0 ∨ σ = 1 := by omega
  rcases this with rfl | rfl <;> simp [FE_ap, c_d, d_d p _ r] <;> abel
lemma E_c (p q r σ v) : FE p q (fc r σ v) = fc r σ (FE p q v) - dl p r • fc q σ v := by
  have : σ = 0 ∨ σ = 1 := by omega
  rcases this with rfl | rfl <;> simp [FE_ap, c_d, c_c q _ r, dl_comm r] <;> abel
lemma E_E (p q r s v) : FE p q (FE r s v) = FE r s (FE p q v) + dl q r • FE p s v - dl p s • FE r q v := by
  rw [FE_ap r s, FE_ap r s, FE_ap p s, FE_ap r q]; simp [E_d, E_c]; /-> ⊢ (fd r 0) ((fc s 0) ((FE p q) v)) - dl p s • (fd r 0) ((fc q 0) v) + dl q r • (fd p 0) ((fc s 0) v) + ((fd r 1) ((fc s 1) ((FE p q) v)) - dl p s • (fd r 1) ((fc q 1) v) + dl q r • (fd p 1) ((fc s 1) v)) = (fd r 0) ((fc s 0) ((FE p q) v)) + (fd r 1) ((fc s 1) ((FE p q) v)) + (dl q r • (fd p 0) ((fc s 0) v) + dl q r • (fd p 1) ((fc s 1) v)) - (dl p s • (fd r 0) ((fc q 0) v) + dl p s • (fd r 1) ((fc q 1) v)) -/ abel
lemma gram_FB {α : Type} (v : α → FV) : Gram fun a b => FB (v a) (v b) := by
  refine ⟨fun _ _ => FB_symm _ _, fun β s f x => (FB_pos (∑ i ∈ s, x i • v (f i))).trans_eq ?_⟩
  --> β : Type;  s : Finset β;  f : β → α;  x : β → ℝ
  --> ⊢ (FB (∑ i ∈ s, x i • v (f i))) (∑ i ∈ s, x i • v (f i)) = ∑ i ∈ s, ∑ j ∈ s, x i * (fun i j => (fun a b => (FB (v a)) (v b)) (f i) (f j)) i j * x j
  simp only [map_sum, map_smul, LinearMap.sum_apply, LinearMap.smul_apply, smul_eq_mul]; /-> ⊢ ∑ x_1 ∈ s, x x_1 * ∑ x_2 ∈ s, x x_2 * (FB (v (f x_2))) (v (f x_1)) = ∑ x_1 ∈ s, ∑ x_2 ∈ s, x x_1 * (FB (v (f x_1))) (v (f x_2)) * x x_2 -/ reorder
def r1 (u : FV) : T2 := fun p q => ∑ σ, FB u (fd p σ (fc q σ u))
def r2 (u : FV) : T4 := fun p q r s => ∑ σ, ∑ τ, FB u (fd p σ (fd q τ (fc s τ (fc r σ u))))
lemma r1_E (u p q) : FB u (FE p q u) = r1 u p q := by simp [r1, FE_ap]
lemma r2_E (u p q r s) : FB u (FE p r (FE q s u)) = r2 u p q r s + dl r q * r1 u p s := by
  simp [r1, r2, FE_ap, c_d, c_c r _ s]; ring
lemma r1_s (u p q) : r1 u p q = r1 u q p := scg fun _ _ => by rw [← c_adj, ← c_adj, FB_symm]
lemma r2_s (u p q r s) : r2 u p q r s = r2 u r s p q := scg fun _ _ => scg fun _ _ => by simp only [← c_adj]; /-> ⊢ (FB ((fc q x✝¹) ((fc p x✝³) u))) ((fc s x✝¹) ((fc r x✝³) u)) = (FB ((fc s x✝¹) ((fc r x✝³) u))) ((fc q x✝¹) ((fc p x✝³) u)) -/ rw [FB_symm]
lemma r2_x (u p q r s) : r2 u p q r s = r2 u q p s r := by simp [r2, d_d q _ p, c_c r _ s]; ring
lemma gA (u p q r s) : ∑ σ, ∑ τ, FB (fd p σ (fc q τ u)) (fd r σ (fc s τ u)) = 2 * (dl p r * r1 u q s) - r2 u q r s p := by
  simp [r1, r2, d_adj, c_adj, c_d]; ring
set_option maxHeartbeats 2000000 in
lemma cubic (u q i j r k l) : ∑ σ, (FB (FE q j (fc i σ u)) (FE r l (fc k σ u)) + FB (fd i σ (FE j q u)) (fd k σ (FE l r u))) = mC (r1 u) (r2 u) q i j r k l := by
  simp only [FB_symm (fd i _ _)]
  --> ⊢ ∑ x, ((FB ((FE q j) ((fc i x) u))) ((FE r l) ((fc k x) u)) + (FB ((fd k x) ((FE l r) u))) ((fd i x) ((FE j q) u))) = mC (r1 u) (r2 u) q i j r k l
  simp only [mC, mS, mT, r2_s u q _ _ r, r2_s u q _ r, r1_s u q r]
  --> ⊢ … = dl q r * r2 u i j k l + dl i k * (2 * (dl j l * r1 u r q + r2 u j r q l)) - dl i l * (dl j k * r1 u r q + r2 u j r q k) - dl j k * (dl i l * r1 u r q + r2 u i r q l) + dl j l * ((dl i k * r1 u r q + r2 u i r q k + (3 * (dl i k * r1 u r q) - 2 * r2 u r i q k - r2 u i r q k)) / 2) + dl j k * (dl i l * r1 u r q) - dl i k * (dl j l * (2 * r1 u r q))
  simp [FE_ap, r1, r2, d_adj, c_adj, c_d, d_d j _ i, d_d r _ i, d_d r _ j, c_c l _ k, c_c q _ k, c_c q _ l, dl_comm k, dl_comm l]
  ring
lemma FB_sum {α β : Type} (s : Finset α) (t : Finset β) (x : α → ℝ) (y : β → ℝ) (u : α → FV) (v : β → FV) :
    FB (∑ a ∈ s, x a • u a) (∑ b ∈ t, y b • v b) = ∑ a ∈ s, ∑ b ∈ t, x a * y b * FB (u a) (v b) := by
  simp only [map_sum, map_smul, LinearMap.sum_apply, LinearMap.smul_apply, smul_eq_mul]; /-> ⊢ ∑ x_1 ∈ t, y x_1 * ∑ x_2 ∈ s, x x_2 * (FB (u x_2)) (v x_1) = ∑ a ∈ s, ∑ b ∈ t, x a * y b * (FB (u a)) (v b) -/ reorder
set_option maxHeartbeats 2000000 in
lemma fock_rep {K u} (h1 : FB u u = 1) (hN : ∑ k ∈ range K, FE k k u = (10:ℝ) • u) : Rep K (r1 u) (r2 u) where
  s1 := r1_s u
  s2 := r2_x u
  D := (Gram.sum univ fun σ => Gram.sum univ fun τ => gram_FB fun a : ℕ × ℕ => fc a.2 τ (fc a.1 σ u)).congr fun a b => by simp only [r2, c_adj]
  Q := (Gram.sum univ fun σ => Gram.sum univ fun τ => gram_FB fun a : ℕ × ℕ => fd a.1 σ (fd a.2 τ u)).congr fun ⟨p, q⟩ ⟨r, s⟩ => by
    --> ⊢ ∑ k, ∑ k_1, (FB ((fd (p, q).1 k) ((fd (p, q).2 k_1) u))) ((fd (r, s).1 k) ((fd (r, s).2 k_1) u)) = mQ (r1 u) (r2 u) (p, q).1 (p, q).2 (r, s).1 (r, s).2
    simp only [mQ, r2_s u p q, r1_s u p, r1_s u q]
    --> ⊢ ∑ x, ∑ x_1, (FB ((fd p x) ((fd q x_1) u))) ((fd r x) ((fd s x_1) u)) = r2 u r s p q + 4 * (dl p r * dl q s) - 2 * (dl p s * dl q r) - 2 * (dl p r * r1 u s q) - 2 * (dl q s * r1 u r p) + dl p s * r1 u r q + dl q r * r1 u s p
    simp [r1, r2, d_adj, c_d, h1]; ring
  S c := (gram_FB fun a : ℕ × ℕ => FE a.1 a.2 u - c a.1 a.2 • u).congr fun ⟨p, q⟩ ⟨r, s⟩ => by
    --> ⊢ (FB ((FE (p, q).1 (p, q).2) u - c (p, q).1 (p, q).2 • u)) ((FE (r, s).1 (r, s).2) u - c (r, s).1 (r, s).2 • u) = (fun p q r s => mS (r1 u) (r2 u) p q r s - c p q * r1 u r s - r1 u p q * c r s + c p q * c r s) (p, q).1 (p, q).2 (r, s).1 (r, s).2
    simp [mS, E_adj, r2_E, r1_E, h1, r1_s u q p]; /-> ⊢ r2 u q r p s + dl p r * r1 u q s - c r s * r1 u p q - c p q * (r1 u r s - c r s) = dl p r * r1 u q s + r2 u q r p s - c p q * r1 u r s - r1 u p q * c r s + c p q * c r s -/ ring
  T := (Gram.sum (univ : Finset (Fin 5)) fun k => gram_FB fun a : ℕ × ℕ => if k.val < 2 then fd a.1 0 (fc a.2 1 u) else if k.val < 4 then fd a.1 1 (fc a.2 0 u) else fd a.1 0 (fc a.2 0 u) - fd a.1 1 (fc a.2 1 u)).congr fun ⟨p, q⟩ ⟨r, s⟩ => by
    simp [Fin.sum_univ_five, mT, r1, r2, d_adj, c_adj, c_d, c_c s _ p]; ring
  A := (Gram.sum univ fun σ => Gram.sum univ fun τ => gram_FB fun a : ℕ × ℕ => fd a.1 σ (fc a.2 τ u)).congr fun a b => gA ..
  t1 := by simp only [← r1_E, ← map_sum, hN]; /-> ⊢ (FB u) (10 • u) = 10 -/ simp [h1]
  t2 p hp q hq := by
    --> ⊢ ∑ k ∈ range K, r2 u p k q k = 9 * r1 u p q
    have := congrArg (fun v => FB u (FE p q v)) hN
    --> this : (FB u) ((FE p q) (∑ k ∈ range K, (FE k k) u)) = (FB u) ((FE p q) (10 • u))
    simp [r2_E, r1_E, sum_add_distrib, dl, hq] at this; /-> this : ∑ x ∈ range K, r2 u p x q x + r1 u p q = 10 * r1 u p q -/ linarith
  C n m a s := by
    --> ⊢ 0 ≤ ∑ p ∈ range n, ∑ q ∈ range n, a p * a q * r1 u p q + 2 * ∑ p ∈ range n, ∑ q ∈ range n, ∑ i ∈ range m, ∑ j ∈ range m, a p * s q i j * r2 u p q i j + ∑ q ∈ range n, ∑ i ∈ range m, ∑ j ∈ range m, ∑ r ∈ range n, ∑ k ∈ range m, ∑ l ∈ range m, s q i j * s r k l * mC (r1 u) (r2 u) q i j r k l
    let T := range n ×ˢ range m ×ˢ range m
    let A σ := ∑ p ∈ range n, a p • fc p σ u
    let X σ := ∑ t ∈ T, s t.1 t.2.1 t.2.2 • FE t.1 t.2.2 (fc t.2.1 σ u)
    let Y σ := ∑ t ∈ T, s t.1 t.2.1 t.2.2 • fd t.2.1 σ (FE t.2.2 t.1 u)
    have h : 0 ≤ ∑ σ, FB (A σ) (A σ) + 2 * ∑ σ, FB (A σ) (X σ) + ∑ σ, (FB (X σ) (X σ) + FB (Y σ) (Y σ)) := by
      rw [mul_sum, ← sum_add_distrib, ← sum_add_distrib]
      --> ⊢ 0 ≤ ∑ x, ((FB (A x)) (A x) + 2 * (FB (A x)) (X x) + ((FB (X x)) (X x) + (FB (Y x)) (Y x)))
      refine sum_nonneg fun σ _ => ?_
      --> σ : Fin 2;  x✝ : σ ∈ univ
      --> ⊢ 0 ≤ (FB (A σ)) (A σ) + 2 * (FB (A σ)) (X σ) + ((FB (X σ)) (X σ) + (FB (Y σ)) (Y σ))
      have := FB_pos (A σ + X σ)
      --> this : 0 ≤ (FB (A σ + X σ)) (A σ + X σ)
      simp only [map_add, LinearMap.add_apply] at this
      --> this : 0 ≤ (FB (A σ)) (A σ) + (FB (X σ)) (A σ) + ((FB (A σ)) (X σ) + (FB (X σ)) (X σ))
      linarith [FB_pos (Y σ), FB_symm (A σ) (X σ)]
    refine h.trans_eq (congrArg₂ _ (congrArg₂ _ ?_ (congrArg _ ?_)) ?_)
    --> ⊢ ∑ σ, (FB (A σ)) (A σ) = ∑ p ∈ range n, ∑ q ∈ range n, a p * a q * r1 u p q
    · simp only [A, FB_sum, c_adj, r1]; /-> ⊢ ∑ x, ∑ x_1 ∈ range n, ∑ x_2 ∈ range n, a x_1 * a x_2 * (FB u) ((fd x_1 x) ((fc x_2 x) u)) = ∑ p ∈ range n, ∑ q ∈ range n, a p * a q * ∑ σ, (FB u) ((fd p σ) ((fc q σ) u)) -/ reorder
    --> ⊢ ∑ σ, (FB (A σ)) (X σ) = …
    · simp only [A, X, FB_sum]
      --> ⊢ ∑ x, ∑ a_1 ∈ range n, ∑ b ∈ T, a a_1 * s b.1 b.2.1 b.2.2 * (FB ((fc a_1 x) u)) ((FE b.1 b.2.2) ((fc b.2.1 x) u)) = …
      simp only [T, sum_product, r2, c_adj, FE, LinearMap.sum_apply, map_sum, LinearMap.comp_apply]; /-> ⊢ ∑ x, ∑ x_1 ∈ range n, ∑ x_2 ∈ range n, ∑ x_3 ∈ range m, ∑ x_4 ∈ range m, a x_1 * s x_2 x_3 x_4 * ∑ x_5, (FB u) ((fd x_1 x) ((fd x_2 x_5) ((fc x_4 x_5) ((fc x_3 x) u)))) = ∑ p ∈ range n, ∑ q ∈ range n, ∑ i ∈ range m, ∑ j ∈ range m, a p * s q i j * ∑ σ, ∑ τ, (FB u) ((fd p σ) ((fd q τ) ((fc j τ) ((fc i σ) u)))) -/ reorder
    --> ⊢ ∑ σ, ((FB (X σ)) (X σ) + (FB (Y σ)) (Y σ)) = …
    · simp only [X, Y, FB_sum, ← sum_add_distrib, ← mul_add]
      --> ⊢ ∑ x, ∑ x_1 ∈ T, ∑ x_2 ∈ T, s x_1.1 x_1.2.1 x_1.2.2 * s x_2.1 x_2.2.1 x_2.2.2 * ((FB ((FE x_1.1 x_1.2.2) ((fc x_1.2.1 x) u))) ((FE x_2.1 x_2.2.2) ((fc x_2.2.1 x) u)) + (FB ((fd x_1.2.1 x) ((FE x_1.2.2 x_1.1) u))) ((fd x_2.2.1 x) ((FE x_2.2.2 x_2.1) u))) = …
      rw [← pull3]; /-> ⊢ ∑ a ∈ T, ∑ b ∈ T, ∑ c, s a.1 a.2.1 a.2.2 * s b.1 b.2.1 b.2.2 * ((FB ((FE a.1 a.2.2) ((fc a.2.1 c) u))) ((FE b.1 b.2.2) ((fc b.2.1 c) u)) + (FB ((fd a.2.1 c) ((FE a.2.2 a.1) u))) ((fd b.2.1 c) ((FE b.2.2 b.1) u))) = … -/ simp only [← mul_sum, cubic, T, sum_product]

def vecs : {n : ℕ} → (Fin n → ℕ) → (Fin n → Fin 2) → FV
  | 0, _, _ => vac
  | _ + 1, m, σ => fd (m 0) (σ 0) (vecs (Fin.tail m) (Fin.tail σ))
lemma E_vecs (p q) {n} (m : Fin n → ℕ) (σ) : FE p q (vecs m σ) = ∑ i, if m i = q then vecs (Function.update m i p) σ else 0 := by
  induction n with
  --> m : Fin 0 → ℕ;  σ : Fin 0 → Fin 2
  | zero => simp [vecs, FE_ap, c_vac]
  | succ n ih =>
    --> ih : ∀ (m : Fin n → ℕ) (σ : Fin n → Fin 2), (FE p q) (vecs m σ) = ∑ i, if m i = q then vecs (Function.update m i p) σ else 0
    --> m : Fin (n + 1) → ℕ;  σ : Fin (n + 1) → Fin 2
    rw [vecs, E_d, ih, Fin.sum_univ_succ, add_comm, map_sum]; congr 1
    --> ⊢ dl q (m 0) • (fd p (σ 0)) (vecs (Fin.tail m) (Fin.tail σ)) = if m 0 = q then vecs (Function.update m 0 p) σ else 0
    · simp [vecs, dl, eq_comm]
    --> ⊢ ∑ x, (fd (m 0) (σ 0)) (if Fin.tail m x = q then vecs (Function.update (Fin.tail m) x p) (Fin.tail σ) else 0) = ∑ i, if m i.succ = q then vecs (Function.update m i.succ p) σ else 0
    · refine sum_congr rfl fun i _ => ?_
      --> i : Fin n;  x✝ : i ∈ univ
      --> ⊢ (fd (m 0) (σ 0)) (if Fin.tail m i = q then vecs (Function.update (Fin.tail m) i p) (Fin.tail σ) else 0) = …
      rw [apply_ite (fd _ _)]; simp [vecs, (Fin.succ_ne_zero i).symm]; /-> ⊢ (if Fin.tail m i = q then (fd (m 0) (σ 0)) (vecs (Function.update (Fin.tail m) i p) (Fin.tail σ)) else 0) = if m i.succ = q then (fd (m 0) (σ 0)) (vecs (Function.update (Fin.tail m) i p) (Fin.tail σ)) else 0 -/ rfl
lemma c_vecs (p τ) {n} (m : Fin (n+1) → ℕ) (σ) : fc p τ (vecs m σ) = ∑ i : Fin (n+1), ((-1) ^ i.val * if τ = σ i then dl p (m i) else 0) • vecs (fun k => m (i.succAbove k)) (fun k => σ (i.succAbove k)) := by
  induction n with
  --> m : Fin (0 + 1) → ℕ;  σ : Fin (0 + 1) → Fin 2
  | zero => simp [vecs, c_d, c_vac]
  | succ n ih =>
    --> ih : ∀ (m : Fin (n + 1) → ℕ) (σ : Fin (n + 1) → Fin 2), (fc p τ) (vecs m σ) = ∑ i, ((-1) ^ ↑i * if τ = σ i then dl p (m i) else 0) • vecs (fun k => m (i.succAbove k)) fun k => σ (i.succAbove k)
    --> m : Fin (n + 1 + 1) → ℕ;  σ : Fin (n + 1 + 1) → Fin 2
    rw [vecs, c_d, ih, Fin.sum_univ_succ (n := n+1), sub_eq_add_neg, map_sum, ← sum_neg_distrib]; congr 1
    --> ⊢ (if τ = σ 0 then dl p (m 0) else 0) • vecs (Fin.tail m) (Fin.tail σ) = ((-1) ^ ↑0 * if τ = σ 0 then dl p (m 0) else 0) • vecs (fun k => m (Fin.succAbove 0 k)) fun k => σ (Fin.succAbove 0 k)
    · simp; /-> ⊢ (if τ = σ 0 then dl p (m 0) • vecs (Fin.tail m) (Fin.tail σ) else 0) = if τ = σ 0 then dl p (m 0) • vecs (fun k => m k.succ) fun k => σ k.succ else 0 -/ rfl
    --> ⊢ ∑ x, -(fd (m 0) (σ 0)) (((-1) ^ ↑x * if τ = Fin.tail σ x then dl p (Fin.tail m x) else 0) • vecs (fun k => Fin.tail m (x.succAbove k)) fun k => Fin.tail σ (x.succAbove k)) = ∑ i, ((-1) ^ ↑i.succ * if τ = σ i.succ then dl p (m i.succ) else 0) • vecs (fun k => m (i.succ.succAbove k)) fun k => σ (i.succ.succAbove k)
    · refine sum_congr rfl fun i _ => ?_
      --> i : Fin (n + 1);  x✝ : i ∈ univ
      --> ⊢ -(fd (m 0) (σ 0)) (((-1) ^ ↑i * if τ = Fin.tail σ i then dl p (Fin.tail m i) else 0) • vecs (fun k => Fin.tail m (i.succAbove k)) fun k => Fin.tail σ (i.succAbove k)) = …
      rw [map_smul, ← neg_smul]; congr 1
      --> ⊢ -… = (-1) ^ ↑i.succ * …
      · simp only [Fin.tail, Fin.val_succ, pow_succ]; ring_nf; /-> ⊢ -((if τ = σ i.succ then dl p (m i.succ) else 0) * (-1) ^ ↑i) = -((if τ = σ i.succ then dl p (m i.succ) else 0) * (-1) ^ ↑i) -/ rfl
      --> ⊢ (fd (m 0) (σ 0)) (vecs … fun k => Fin.tail σ (i.succAbove k)) = …
      · simp [vecs, Fin.tail_def]
lemma vecs_det {n} (m m' : Fin n → ℕ) (σ σ') : FB (vecs m σ) (vecs m' σ') = (Matrix.of fun i j => if σ i = σ' j then dl (m i) (m' j) else 0).det := by
  induction n with
  --> m m' : Fin 0 → ℕ;  σ σ' : Fin 0 → Fin 2
  | zero => simp [vecs, vac_vac]
  | succ n ih =>
    --> ih : ∀ (m m' : Fin n → ℕ) (σ σ' : Fin n → Fin 2), (FB (vecs m σ)) (vecs m' σ') = (Matrix.of fun i j => if σ i = σ' j then dl (m i) (m' j) else 0).det
    --> m m' : Fin (n + 1) → ℕ;  σ σ' : Fin (n + 1) → Fin 2
    rw [vecs, d_adj, c_vecs, map_sum, Matrix.det_succ_row_zero]
    --> ⊢ ∑ x, (FB (vecs (Fin.tail m) (Fin.tail σ))) (((-1) ^ ↑x * if σ 0 = σ' x then dl (m 0) (m' x) else 0) • vecs (fun k => m' (x.succAbove k)) fun k => σ' (x.succAbove k)) = ∑ j, (-1) ^ ↑j * Matrix.of (fun i j => …) 0 j * ((Matrix.of fun i j => if σ i = σ' j then dl (m i) (m' j) else 0).submatrix Fin.succ j.succAbove).det
    refine scg fun i _ => ?_
    --> i : Fin (n + 1);  x✝ : i ∈ univ
    --> ⊢ … (((-1) ^ ↑i * if σ 0 = σ' i then dl (m 0) (m' i) else 0) • vecs (fun k => m' (i.succAbove k)) fun k => σ' (i.succAbove k)) = (-1) ^ ↑i * Matrix.of … 0 i * (… Fin.succ i.succAbove).det
    rw [map_smul, ih]; /-> ⊢ … • (Matrix.of fun i_1 j => if Fin.tail σ i_1 = σ' (i.succAbove j) then dl (Fin.tail m i_1) (m' (i.succAbove j)) else 0).det = … -/ rfl
def spin (i : Fin 10) : Fin 2 := if i.val < 5 then 0 else 1
def vec (m : Cf) := vecs m spin
lemma E_vec (p q m) : FE p q (vec m) = ∑ i, if m i = q then vec (Function.update m i p) else 0 := E_vecs ..
lemma vec_vec (m m') : FB (vec m) (vec m') = ∑ π ∈ perms, chi π * if m ∘ π = m' then 1 else 0 := by
  rw [vec, vec, vecs_det, Matrix.det_apply']
  --> ⊢ ∑ σ, ↑↑(Equiv.Perm.sign σ) * ∏ i, Matrix.of (fun i j => if spin i = spin j then dl (m i) (m' j) else 0) (σ i) i = …
  refine sum_congr (Finset.ext fun π => by simp only [mem_univ, mem_perms]) fun π _ => ?_
  --> π : Equiv.Perm (Fin 10);  x✝ : π ∈ perms  ⊢ ↑↑(Equiv.Perm.sign π) * ∏ i, Matrix.of … (π i) i = …
  have this (i j) : spin i = spin j ↔ (i.val < 5 ↔ j.val < 5) := by unfold spin; /-> ⊢ ((if ↑i < 5 then 0 else 1) = if ↑j < 5 then 0 else 1) ↔ (↑i < 5 ↔ ↑j < 5) -/ split_ifs <;> simp [*]
  simp only [Matrix.of_apply, this, dl, Fintype.prod_ite_zero, chi, funext_iff, Function.comp, prod_const_one]
  --> ⊢ (↑↑(Equiv.Perm.sign π) * if ∀ (i : Fin 10), ↑(π i) < 5 ↔ ↑i < 5 then if ∀ (i : Fin 10), m (π i) = m' i then 1 else 0 else 0) = (if ∀ (i : Fin 10), ↑(π i) < 5 ↔ ↑i < 5 then ↑↑(Equiv.Perm.sign π) else 0) * if ∀ (i : Fin 10), m (π i) = m' i then 1 else 0
  split_ifs <;> simp
lemma d_vecs {n} (m : Fin n → ℕ) (σ) (i) : fd (m i) (σ i) (vecs m σ) = 0 := by
  induction n with
  --> m : Fin 0 → ℕ;  σ : Fin 0 → Fin 2;  i : Fin 0
  | zero => exact i.elim0
  | succ n ih =>
    --> ih : ∀ (m : Fin n → ℕ) (σ : Fin n → Fin 2) (i : Fin n), (fd (m i) (σ i)) (vecs m σ) = 0
    --> m : Fin (n + 1) → ℕ;  σ : Fin (n + 1) → Fin 2;  i : Fin (n + 1)
    rw [vecs]
    --> ⊢ (fd (m i) (σ i)) ((fd (m 0) (σ 0)) (vecs (Fin.tail m) (Fin.tail σ))) = 0
    cases i using Fin.cases with
    --> ⊢ (fd (m 0) (σ 0)) ((fd (m 0) (σ 0)) (vecs (Fin.tail m) (Fin.tail σ))) = 0
    | zero => exact FB_ext fun w => by have := congrArg (FB w) (d_d (m 0) (σ 0) (m 0) (σ 0) (vecs (Fin.tail m) (Fin.tail σ))); rw [map_neg] at this; rw [map_zero]; /-> w : FV;  this : (FB w) ((fd (m 0) (σ 0)) ((fd (m 0) (σ 0)) (vecs (Fin.tail m) (Fin.tail σ)))) = -(FB w) ((fd (m 0) (σ 0)) ((fd (m 0) (σ 0)) (vecs (Fin.tail m) (Fin.tail σ))))  ⊢ (FB w) ((fd (m 0) (σ 0)) ((fd (m 0) (σ 0)) (vecs (Fin.tail m) (Fin.tail σ)))) = 0 -/ linarith
    --> i : Fin n  ⊢ (fd (m i.succ) (σ i.succ)) ((fd (m 0) (σ 0)) (vecs (Fin.tail m) (Fin.tail σ))) = 0
    | succ i => rw [d_d]; erw [ih (Fin.tail m) (Fin.tail σ) i]; /-> ⊢ -(fd (m 0) (σ 0)) 0 = 0 -/ simp
def m0 : Cf := fun i => i.val % 5
lemma d_hf {p} (h : p < 5) (σ) : fd p σ (vec m0) = 0 := by
  have : ∀ p < 5, ∀ σ, ∃ i, m0 i = p ∧ spin i = σ := by decide
  obtain ⟨i, rfl, rfl⟩ := this p h σ; /-> i : Fin 10;  h : m0 i < 5  ⊢ (fd (m0 i) (spin i)) (vec m0) = 0 -/ exact d_vecs ..
lemma c_hf {p} (h : 5 ≤ p) (σ) : fc p σ (vec m0) = 0 := by
  rw [vec, c_vecs]; refine sum_eq_zero fun i _ => ?_
  --> i : Fin (9 + 1);  x✝ : i ∈ univ
  --> ⊢ (((-1) ^ ↑i * if σ = spin i then dl p (m0 i) else 0) • vecs (fun k => m0 (i.succAbove k)) fun k => spin (i.succAbove k)) = 0
  have : p ≠ m0 i := by unfold m0; /-> ⊢ p ≠ ↑i % 5 -/ omega
  simp [dl, this]
lemma hf_hf : FB (vec m0) (vec m0) = 1 := by
  have h : ∀ i j, (spin i = spin j ∧ m0 i = m0 j) ↔ i = j := by decide
  rw [vec, vecs_det]; simp only [dl, ← ite_and, h]; /-> ⊢ (Matrix.of fun i j => if i = j then 1 else 0).det = 1 -/ exact Matrix.det_one
attribute [irreducible] vec
def JJ (K : ℕ) (C : Cf → ℝ) : FV := ∑ m ∈ box K, C m • vec m
lemma JJ_vec {K m} (C) (h : m ∈ box K) : FB (JJ K C) (vec m) = asym C m := by
  rw [FB_symm]; simp only [JJ, map_sum, map_smul, vec_vec, smul_eq_mul, mul_sum]
  --> ⊢ ∑ x ∈ box K, ∑ i ∈ perms, C x * (chi i * if m ∘ ⇑i = x then 1 else 0) = asym C m
  rw [sum_comm]; refine scg fun π _ => ?_
  --> π : Equiv.Perm (Fin 10);  x✝ : π ∈ perms
  --> ⊢ ∑ x ∈ box K, C x * (chi π * if m ∘ ⇑π = x then 1 else 0) = chi π * C (m ∘ ⇑π)
  have : m ∘ π ∈ box K := mem_box.2 fun i => mem_box.1 h _
  simp [this, mul_comm]
lemma JJ_ap (K C) (l : FV →ₗ[ℝ] ℝ) : l (JJ K C) = ∑ m ∈ box K, C m * l (vec m) := by simp [JJ]
lemma JJ_n {K C} (h : Pau C) : FB (JJ K C) (JJ K C) = kap * ∑ m ∈ box K, C m * C m := by
  rw [JJ_ap, mul_sum]; refine scg fun m hm => ?_
  --> m : Cf;  hm : m ∈ box K  ⊢ C m * (FB (JJ K C)) (vec m) = kap * (C m * C m)
  rw [JJ_vec C hm, h.asym]; /-> ⊢ C m * (kap * C m) = kap * (C m * C m) -/ ring
lemma JJ_1 {K C p} (h : Pau C) (hp : p < K) (q) : r1 (JJ K C) p q = kap * g1 K C p q := by
  rw [← r1_E, ← LinearMap.comp_apply, JJ_ap, g1, mul_sum]; refine scg fun m hm => ?_
  --> m : Cf;  hm : m ∈ box K
  --> ⊢ C m * (FB (JJ K C) ∘ₗ FE p q) (vec m) = kap * (C m * ∑ i, if m i = q then C (Function.update m i p) else 0)
  simp only [LinearMap.comp_apply, E_vec, map_sum, mul_sum]; refine scg fun i _ => ?_
  --> i : Fin 10;  x✝ : i ∈ univ
  --> ⊢ C m * (FB (JJ K C)) (if m i = q then vec (Function.update m i p) else 0) = kap * (C m * …)
  split_ifs
  --> h✝ : m i = q
  --> ⊢ C m * (FB (JJ K C)) (vec (Function.update m i p)) = kap * (C m * C (Function.update m i p))
  · rw [JJ_vec C (upd_box hm hp _), h.asym]; /-> ⊢ C m * (kap * C (Function.update m i p)) = kap * (C m * C (Function.update m i p)) -/ ring
  --> h✝ : ¬m i = q  ⊢ C m * (FB (JJ K C)) 0 = kap * (C m * 0)
  · simp
lemma JJ_2 {K C p q} (h : Pau C) (hp : p < K) (hq : q < K) (r s) : r2 (JJ K C) p q r s = kap * g2 K C p q r s := by
  have := (JJ_ap K C (FB (JJ K C) ∘ₗ FE p r ∘ₗ FE q s)).symm.trans (r2_E (JJ K C) p q r s)
  --> this : ∑ m ∈ box K, C m * (FB (JJ K C) ∘ₗ FE p r ∘ₗ FE q s) (vec m) = r2 (JJ K C) p q r s + dl r q * r1 (JJ K C) p s
  rw [JJ_1 h hp] at this
  --> this : … = r2 (JJ K C) p q r s + dl r q * (kap * g1 K C p s)
  rw [← sub_eq_of_eq_add this, g1, g2, mul_sum, mul_sum, mul_sum, ← sum_sub_distrib]; refine scg fun m hm => ?_
  --> m : Cf;  hm : m ∈ box K
  --> ⊢ C m * (FB (JJ K C) ∘ₗ FE p r ∘ₗ FE q s) (vec m) - dl r q * (kap * (C m * ∑ i, if m i = s then C (Function.update m i p) else 0)) = kap * (C m * ∑ j, ∑ i ∈ univ.erase j, if m j = s then if m i = r then C (Function.update (Function.update m j q) i p) else 0 else 0)
  simp only [LinearMap.comp_apply, E_vec, map_sum, mul_sum, ← sum_sub_distrib]; refine scg fun j _ => ?_
  --> j : Fin 10;  x✝ : j ∈ univ
  --> ⊢ C m * (FB (JJ K C)) ((FE p r) (if m j = s then vec (Function.update m j q) else 0)) - dl r q * (kap * (C m * if m j = s then C (Function.update m j p) else 0)) = ∑ i ∈ univ.erase j, kap * (C m * …)
  by_cases e : m j = s
  swap; /-> e : ¬m j = s -/ simp [e]
  --> e : m j = s
  simp only [e, if_true, E_vec, map_sum, apply_ite (FB _), map_zero, JJ_vec C (upd_box (upd_box hm hq _) hp _), h.asym]
  --> ⊢ (C m * ∑ x, if Function.update m j q x = r then kap * C (Function.update (Function.update m j q) x p) else 0) - dl r q * (kap * (C m * C (Function.update m j p))) = ∑ x ∈ univ.erase j, kap * (C m * if m x = r then C (Function.update (Function.update m j q) x p) else 0)
  rw [← sum_erase_add _ _ (mem_univ j), mul_add, mul_sum, add_sub_assoc]
  --> ⊢ (∑ i ∈ univ.erase j, C m * if Function.update m j q i = r then kap * C (Function.update (Function.update m j q) i p) else 0) + ((C m * if Function.update m j q j = r then kap * C (Function.update (Function.update m j q) j p) else 0) - …) = …
  refine (congrArg₂ _ (scg fun i hi => ?_) ?_).trans (add_zero _)
  --> i : Fin 10;  hi : i ∈ univ.erase j
  --> ⊢ (C m * …) = kap * (C m * if m i = r then C (Function.update (Function.update m j q) i p) else 0)
  · rw [Function.update_of_ne (ne_of_mem_erase hi)]; /-> ⊢ (C m * if m i = r then … else 0) = … -/ split_ifs <;> ring
  --> ⊢ (C m * if Function.update m j q j = r then kap * C (Function.update (Function.update m j q) j p) else 0) - dl r q * (kap * (C m * C (Function.update m j p))) = 0
  · simp only [Function.update_self, Function.update_idem, dl, @eq_comm _ r]; /-> ⊢ (C m * if q = r then kap * C (Function.update m j p) else 0) - (if q = r then 1 else 0) * … = 0 -/ split_ifs <;> ring
lemma JJ_N (K C) : ∑ k ∈ range K, FE k k (JJ K C) = (10:ℝ) • JJ K C := by
  simp only [JJ, map_sum, map_smul, smul_sum]; rw [sum_comm]; refine sum_congr rfl fun m hm => ?_
  --> m : Cf;  hm : m ∈ box K  ⊢ ∑ x ∈ range K, C m • (FE x x) (vec m) = 10 • C m • vec m
  rw [← smul_sum, smul_comm]; congr 1
  --> ⊢ ∑ x ∈ range K, (FE x x) (vec m) = 10 • vec m
  simp only [E_vec]; rw [sum_comm]; /-> ⊢ (∑ y, ∑ x ∈ range K, if m y = x then vec (Function.update m y x) else 0) = 10 • vec m -/ simp [mem_box.1 hm, ofNat_smul_eq_nsmul]
lemma tensor_rep {K C} (h : Pau C) {N : ℝ} (hN : ∑ m ∈ box K, C m * C m = N) (h0 : 0 < N) : ∃ g G, Rep K g G ∧ (∀ p < K, ∀ q, g p q = g1 K C p q / N) ∧ ∀ p < K, ∀ q < K, ∀ r s, G p q r s = g2 K C p q r s / N := by
  have k := kap_pos
  --> k : 0 < kap
  obtain ⟨c, hc⟩ : ∃ c : ℝ, c * c = (kap * N)⁻¹ := ⟨_, Real.mul_self_sqrt (by positivity)⟩
  have e (x : ℝ) : c * (c * (kap * x)) = x / N := by rw [← mul_assoc, hc]; /-> ⊢ (kap * N)⁻¹ * (kap * x) = x / N -/ field_simp
  refine ⟨_, _, fock_rep (u := c • JJ K C) ?_ ?_, fun p hp q => ?_, fun p hp q hq r s => ?_⟩
  --> ⊢ (FB (c • JJ K C)) (c • JJ K C) = 1
  · simp [JJ_n h, hN, e, h0.ne']
  --> ⊢ ∑ k ∈ range K, (FE k k) (c • JJ K C) = 10 • c • JJ K C
  · simp only [map_smul, ← smul_sum, JJ_N]; /-> ⊢ c • 10 • JJ K C = 10 • c • JJ K C -/ exact smul_comm ..
  --> p : ℕ;  hp : p < K;  q : ℕ  ⊢ r1 (c • JJ K C) p q = g1 K C p q / N
  · rw [← e, ← JJ_1 h hp]; simp [r1]; /-> ⊢ c * (c * (FB (JJ K C)) ((fd p 0) ((fc q 0) (JJ K C)))) + c * (c * (FB (JJ K C)) ((fd p 1) ((fc q 1) (JJ K C)))) = c * (c * ((FB (JJ K C)) ((fd p 0) ((fc q 0) (JJ K C))) + (FB (JJ K C)) ((fd p 1) ((fc q 1) (JJ K C))))) -/ ring
  --> p : ℕ;  hp : p < K;  q : ℕ;  hq : q < K;  r s : ℕ  ⊢ r2 (c • JJ K C) p q r s = g2 K C p q r s / N
  · rw [← e, ← JJ_2 h hp hq]; simp [r2]; ring
def SV (K : ℕ) : Submodule ℝ FV := Submodule.span ℝ (vec '' box K)
lemma SV_E {K p v} (hp : p < K) (q) (h : v ∈ SV K) : FE p q v ∈ SV K := by
  refine (Submodule.span_le (p := (SV K).comap (FE p q))).2 ?_ h
  --> ⊢ vec '' ↑(box K) ⊆ ↑(Submodule.comap (FE p q) (SV K))
  rintro _ ⟨m, hm, rfl⟩
  --> m : Cf;  hm : m ∈ ↑(box K)  ⊢ vec m ∈ ↑(Submodule.comap (FE p q) (SV K))
  show FE p q _ ∈ SV K
  --> ⊢ (FE p q) (vec m) ∈ SV K
  rw [E_vec]; refine sum_mem fun i _ => ?_
  --> i : Fin 10;  x✝ : i ∈ univ  ⊢ (if m i = q then vec (Function.update m i p) else 0) ∈ SV K
  split_ifs
  --> h✝ : m i = q  ⊢ vec (Function.update m i p) ∈ SV K
  exacts [Submodule.subset_span ⟨_, upd_box hm hp i, rfl⟩, zero_mem _]
lemma SV_J {K v} (h : v ∈ SV K) : ∃ C, Pau C ∧ JJ K C = v := by
  obtain ⟨C, rfl⟩ := (Submodule.mem_span_image_finset_iff_exists_fun' ℝ).1 h
  --> C : Cf → ℝ;  h : ∑ i ∈ box K, C i • vec i ∈ SV K
  --> ⊢ ∃ C_1, Pau C_1 ∧ JJ K C_1 = ∑ i ∈ box K, C i • vec i
  have hp := (asym_pau C).mul kap⁻¹
  --> hp : Pau fun m => kap⁻¹ * asym C m
  refine ⟨_, hp, sub_eq_zero.1 (FB_def ?_)⟩
  --> ⊢ (FB ((JJ K fun m => kap⁻¹ * asym C m) - ∑ i ∈ box K, C i • vec i)) ((JJ K fun m => kap⁻¹ * asym C m) - ∑ i ∈ box K, C i • vec i) = 0
  have this (D) : FB (JJ K (fun m => kap⁻¹ * asym C m) - JJ K C) (JJ K D) = 0 := by
    rw [JJ_ap]; refine sum_eq_zero fun m hm => ?_
    --> m : Cf;  hm : m ∈ box K  ⊢ D m * (FB ((JJ K fun m => kap⁻¹ * asym C m) - JJ K C)) (vec m) = 0
    simp [JJ_vec _ hm, hp.asym, kap_pos.ne']
  rw [← JJ, map_sub (FB _), this, this, sub_self]
end BH
end

/-! ## Many -/
noncomputable section
open Finset MeasureTheory Function
namespace BH
abbrev Conf := Fin 10 → Space
structure BI {α : Type} [MeasureSpace α] [TopologicalSpace α] (f : α → ℝ) : Prop where
  c : Continuous f
  b : ∃ C, ∀ x, |f x| ≤ C
  i : Integrable f
structure BC {α : Type} [TopologicalSpace α] (f : α → ℝ) : Prop where
  c : Continuous f
  b : ∃ C, ∀ x, |f x| ≤ C
section
variable {α : Type} [TopologicalSpace α] {f g : α → ℝ}
lemma BC.const (c : ℝ) : BC fun _ : α => c := ⟨continuous_const, _, fun _ => le_rfl⟩
lemma BC.add (h : BC f) (k : BC g) : BC fun x => f x + g x := …  -- left out, as it's much like another proof
lemma BC.mul (h : BC f) (k : BC g) : BC fun x => f x * g x := …  -- left out, as it's much like another proof
lemma BC.cm (h : BC f) (c : ℝ) : BC fun x => c * f x := (BC.const c).mul h
lemma BC.sub (h : BC f) (k : BC g) : BC fun x => f x - g x := by simpa [sub_eq_add_neg] using h.add (k.cm (-1))
lemma BC.sum {ι : Type} (s : Finset ι) {f : ι → α → ℝ} (h : ∀ i, BC (f i)) : BC fun x => ∑ i ∈ s, f i x := by
  induction s using Finset.cons_induction with
  | empty => exact BC.const 0
  | cons a s _ ih => simpa only [sum_cons] using (h a).add ih
lemma BC.comp {β : Type} [TopologicalSpace β] (h : BC f) {g : β → α} (k : Continuous g) : BC fun x => f (g x) := ⟨h.c.comp k, h.b.imp fun _ h _ => h _⟩
variable [MeasureSpace α] [OpensMeasurableSpace α]
lemma BI.bc (h : BI f) : BC f := ⟨h.c, h.b⟩
lemma BC.bi (h : BC f) (k : BI g) : BI fun x => f x * g x :=
  ⟨(h.mul k.bc).c, (h.mul k.bc).b, k.i.bdd_mul h.c.aestronglyMeasurable (ae_of_all _ h.b.choose_spec)⟩
lemma BI.mul (h : BI f) (k : BI g) : BI fun x => f x * g x := h.bc.bi k
lemma BI.cm (h : BI f) (c : ℝ) : BI fun x => c * f x := (BC.const c).bi h
lemma BI.add (h : BI f) (k : BI g) : BI fun x => f x + g x := ⟨h.c.add k.c, (h.bc.add k.bc).b, h.i.add k.i⟩
lemma BI.sub (h : BI f) (k : BI g) : BI fun x => f x - g x := ⟨h.c.sub k.c, (h.bc.sub k.bc).b, h.i.sub k.i⟩
lemma BI.zero : BI fun _ : α => (0:ℝ) := ⟨continuous_const, (BC.const 0).b, integrable_zero _ _ _⟩
lemma BI.abs (h : BI f) : BI fun x => |f x| := ⟨h.c.abs, by simpa using h.b, h.i.abs⟩
lemma BI.sum {ι : Type} (s : Finset ι) {f : ι → α → ℝ} (h : ∀ i, BI (f i)) : BI fun x => ∑ i ∈ s, f i x :=
  have := BC.sum s fun i => (h i).bc
  ⟨this.c, this.b, integrable_finsetSum _ fun i _ => (h i).i⟩
lemma BI.cs [IsFiniteMeasureOnCompacts (volume : Measure α)] (h : Continuous f) (k : HasCompactSupport f) : BI f :=
  ⟨h, h.bounded_above_of_compact_support k, h.integrable_of_hasCompactSupport k⟩
lemma isum {ι : Type} (s : Finset ι) {f : ι → α → ℝ} (h : ∀ i, BI (f i)) : ∫ x, ∑ i ∈ s, f i x = ∑ i ∈ s, ∫ x, f i x := integral_finsetSum _ fun i _ => (h i).i
end
def Le (F : Conf → ℝ) (w : Fin 10 → Space → ℝ) : Prop := (∀ k, BI (w k) ∧ ∀ y, 0 ≤ w k y) ∧ ∀ x, |F x| ≤ ∏ k, w k (x k)
structure NI (F : Conf → ℝ) : Prop where
  c : Continuous F
  b : ∃ w, Le F w
def pr (u : Fin 10 → Space → ℝ) (x : Conf) : ℝ := ∏ k, u k (x k)
def pe (i : Fin 10) (u : Fin 10 → Space → ℝ) (x : Conf) : ℝ := ∏ k ∈ univ.erase i, u k (x k)
lemma pr_pe (i u x) : pr u x = u i (x i) * pe i u x := (mul_prod_erase _ (fun k => u k (x k)) (mem_univ i)).symm
lemma pr_ux (i u x y) : pr u (update x i y) = u i y * pe i u x := by
  rw [pr_pe i, update_self]; congr 1; /-> ⊢ pe i u (update x i y) = pe i u x -/ exact prod_congr rfl fun k h => by rw [update_of_ne (ne_of_mem_erase h)]
lemma pr_uu (i u x f) : pr (update u i f) x = f (x i) * pe i u x := by
  rw [pr_pe i, update_self]; congr 1; /-> ⊢ pe i (update u i f) x = pe i u x -/ exact prod_congr rfl fun k h => by rw [update_of_ne (ne_of_mem_erase h)]
lemma pr_int (u) : ∫ x, pr u x = ∏ k, ∫ y, u k y := integral_fintype_prod_volume_eq_prod u
lemma NI.pr {u} (h : ∀ k, BI (u k)) : NI (pr u) :=
  ⟨continuous_finsetProd _ fun k _ => (h k).c.comp (continuous_apply k), fun k y => |u k y|, fun k => ⟨(h k).abs, fun _ => abs_nonneg _⟩, fun _ => (abs_prod _ _).le⟩
section
variable {F G : Conf → ℝ} {f g : Space → ℝ}
lemma Le.pos {w} (h : Le F w) (i x) : 0 ≤ pe i w x := prod_nonneg fun k _ => (h.1 k).2 _
lemma Le.int {w} (h : Le F w) : Integrable (pr w) := Integrable.fintype_prod fun k => (h.1 k).1.i
lemma Le.upd {w} (h : Le F w) (i) (hf : BI f) (k : ∀ x, |G x| ≤ f (x i) * pe i w x) : Le G (update w i fun y => |f y|) := by
  refine ⟨fun k => ?_, fun x => ?_⟩
  --> k : Fin 10  ⊢ BI (update w i (fun y => |f y|) k) ∧ ∀ (y : Space), 0 ≤ update w i (fun y => |f y|) k y
  · by_cases e : k = i <;> simp [e, hf.abs, h.1]
  --> x : Conf  ⊢ |G x| ≤ ∏ k, update w i (fun y => |f y|) k (x k)
  · rw [← pr, pr_uu]; /-> ⊢ |G x| ≤ |f (x i)| * pe i w x -/ exact (k x).trans (mul_le_mul_of_nonneg_right (le_abs_self _) (h.pos _ _))
lemma NI.i (h : NI F) : Integrable F := h.b.elim fun _ k => k.int.mono' h.c.aestronglyMeasurable (ae_of_all _ k.2)
lemma NI.bc (h : NI F) : BC F := by
  obtain ⟨w, k⟩ := h.b
  --> w : Fin 10 → Space → ℝ;  k : Le F w
  choose C hC using fun i => (k.1 i).1.b
  --> C : Fin 10 → ℝ;  hC : ∀ (i : Fin 10) (x : Space), |w i x| ≤ C i
  exact ⟨h.c, ∏ i, C i, fun x => (k.2 x).trans (prod_le_prod (fun i _ => (k.1 i).2 _) fun i _ => (le_abs_self _).trans (hC _ _))⟩
lemma NI.bi (h : NI F) : BI F := ⟨h.c, h.bc.b, h.i⟩
lemma BC.ni (k : BC G) (h : NI F) : NI fun x => G x * F x := by
  obtain ⟨w, l⟩ := h.b; obtain ⟨C, hC⟩ := k.b
  --> w : Fin 10 → Space → ℝ;  l : Le F w;  C : ℝ;  hC : ∀ (x : Conf), |G x| ≤ C
  refine ⟨k.c.mul h.c, _, l.upd 0 ((l.1 0).1.cm C) fun x => ?_⟩
  --> x : Conf  ⊢ |G x * F x| ≤ C * w 0 (x 0) * pe 0 w x
  rw [mul_assoc, ← pr_pe, abs_mul]; /-> ⊢ |G x| * |F x| ≤ C * pr w x -/ exact mul_le_mul (hC x) (l.2 x) (abs_nonneg _) ((abs_nonneg _).trans (hC x))
lemma NI.mul (h : NI F) (k : NI G) : NI fun x => F x * G x := h.bc.ni k
lemma NI.cm (h : NI F) (c : ℝ) : NI fun x => c * F x := (BC.const c).ni h
lemma NI.add (h : NI F) (k : NI G) : NI fun x => F x + G x := by
  obtain ⟨w, a⟩ := h.b; obtain ⟨v, b⟩ := k.b
  --> w : Fin 10 → Space → ℝ;  a : Le F w;  v : Fin 10 → Space → ℝ;  b : Le G v
  refine ⟨h.c.add k.c, fun k y => w k y + v k y, fun k => ⟨(a.1 k).1.add (b.1 k).1, fun y => add_nonneg ((a.1 k).2 y) ((b.1 k).2 y)⟩, fun x => (abs_add_le _ _).trans ((add_le_add (a.2 x) (b.2 x)).trans ?_)⟩
  --> x : Conf  ⊢ ∏ k, w k (x k) + ∏ k, v k (x k) ≤ ∏ k, (fun k y => w k y + v k y) k (x k)
  exact prod_add_prod_le (mem_univ 0) le_rfl (fun k _ _ => le_add_of_nonneg_right ((b.1 k).2 _)) (fun k _ _ => le_add_of_nonneg_left ((a.1 k).2 _)) (fun k _ => (a.1 k).2 _) fun k _ => (b.1 k).2 _
lemma NI.sub (h : NI F) (k : NI G) : NI fun x => F x - G x := by simpa [sub_eq_add_neg] using h.add (k.cm (-1))
lemma NI.zero : NI fun _ => 0 := ⟨continuous_const, fun _ _ => 0, fun _ => ⟨BI.zero, by simp⟩, by simp⟩
lemma NI.sum {ι : Type} (s : Finset ι) {f : ι → Conf → ℝ} (h : ∀ i, NI (f i)) : NI fun x => ∑ i ∈ s, f i x := by
  induction s using Finset.cons_induction with
  --> ⊢ NI fun x => ∑ i ∈ ∅, f i x
  | empty => exact NI.zero
  --> a : ι;  h✝ : a ∉ s;  ih : NI fun x => ∑ i ∈ s, f i x  ⊢ NI fun x => ∑ i ∈ cons a s h✝, f i x
  | cons a s _ ih => simpa only [sum_cons] using (h a).add ih
lemma Le.sl {w} (h : Le F w) (x i y) : |F (update x i y)| ≤ pe i w x * w i y := by
  rw [mul_comm, ← pr_ux]; /-> ⊢ |F (update x i y)| ≤ pr w (update x i y) -/ exact h.2 _
lemma NI.sl (h : NI F) (x i) : BI fun y => F (update x i y) := by
  obtain ⟨w, l⟩ := h.b
  --> w : Fin 10 → Space → ℝ;  l : Le F w
  have c : Continuous fun y => F (update x i y) := h.c.comp (by fun_prop)
  have b := (l.1 i).1.cm (pe i w x)
  --> b : BI fun x_1 => pe i w x * w i x_1
  exact ⟨c, b.b.imp fun C k y => (l.sl x i y).trans ((le_abs_self _).trans (k y)), b.i.mono' c.aestronglyMeasurable (ae_of_all _ (l.sl x i))⟩
def con (i : Fin 10) (g : Space → ℝ) (F : Conf → ℝ) (x : Conf) : ℝ := ∫ y, g y * F (update x i y)
def PP (i : Fin 10) (f g : Space → ℝ) (F : Conf → ℝ) (x : Conf) : ℝ := f (x i) * con i g F x
@[simp] lemma con_upd (i g F x y) : con i g F (update x i y) = con i g F x := by simp [con]
lemma Le.P (w i) (hf : BI f) (hg : BC g) : ∃ v, ∀ F, Le F w → Le (PP i f g F) v := by
  obtain ⟨C, hC⟩ := hg.b
  --> C : ℝ;  hC : ∀ (x : Space), |g x| ≤ C
  refine ⟨_, fun F l => l.upd i (hf.abs.cm (C * ∫ y, w i y)) fun x => ?_⟩
  --> F : Conf → ℝ;  l : Le F w;  x : Conf
  --> ⊢ |PP i f g F x| ≤ (C * ∫ (y : Space), w i y) * |f (x i)| * pe i w x
  have : ‖con i g F x‖ ≤ ∫ y, C * (pe i w x * w i y) := norm_integral_le_of_norm_le (((l.1 i).1.cm _).cm _).i (ae_of_all _ fun y => by
    --> y : Space  ⊢ ‖g y * F (update x i y)‖ ≤ C * (pe i w x * w i y)
    rw [norm_mul]; /-> ⊢ ‖g y‖ * ‖F (update x i y)‖ ≤ C * (pe i w x * w i y) -/ exact mul_le_mul (hC y) (l.sl x i y) (abs_nonneg _) ((abs_nonneg _).trans (hC y)))
  simp only [integral_const_mul, Real.norm_eq_abs] at this
  --> this : |con i g F x| ≤ C * (pe i w x * ∫ (a : Space), w i a)
  rw [PP, abs_mul]; /-> ⊢ |f (x i)| * |con i g F x| ≤ (C * ∫ (y : Space), w i y) * |f (x i)| * pe i w x -/ nlinarith [abs_nonneg (f (x i))]
lemma NI.P (h : NI F) (i) (hf : BI f) (hg : BI g) : NI (PP i f g F) := by
  obtain ⟨w, l⟩ := h.b; obtain ⟨C, hC⟩ := h.bc.b
  --> w : Fin 10 → Space → ℝ;  l : Le F w;  C : ℝ;  hC : ∀ (x : Conf), |F x| ≤ C
  refine ⟨(hf.c.comp (continuous_apply i)).mul ?_, (Le.P w i hf hg.bc).imp fun _ k => k _ l⟩
  --> ⊢ Continuous (con i g F)
  refine continuous_of_dominated (bound := fun y => C * |g y|) (fun x => (hg.mul (h.sl x i)).c.aestronglyMeasurable) (fun x => ae_of_all _ fun y => ?_) (hg.abs.cm C).i (ae_of_all _ fun y => continuous_const.mul (h.c.comp (by fun_prop)))
  --> x : Conf;  y : Space  ⊢ ‖g y * F (update x i y)‖ ≤ C * |g y|
  rw [norm_mul, mul_comm]; /-> ⊢ ‖F (update x i y)‖ * ‖g y‖ ≤ C * |g y| -/ exact mul_le_mul_of_nonneg_right (hC _) (abs_nonneg _)
lemma avg (i : Fin 10) {w : Space → ℝ} (w1 : ∫ y, w y = 1) (h : Integrable F) :
    Integrable (fun x : Conf => w (x i) * ∫ y, F (update x i y)) ∧ ∫ x : Conf, w (x i) * ∫ y, F (update x i y) = ∫ x, F x := by
  have m := (volume_preserving_piFinSuccAbove (fun _ : Fin 10 => Space) i).symm
  --> m : MeasurePreserving (⇑(MeasurableEquiv.piFinSuccAbove (fun x => Space) i).symm) volume volume
  have e := (MeasurableEquiv.piFinSuccAbove (fun _ : Fin 10 => Space) i).symm.measurableEmbedding
  --> e : MeasurableEmbedding ⇑(MeasurableEquiv.piFinSuccAbove (fun x => Space) i).symm
  have a (z) : (MeasurableEquiv.piFinSuccAbove (fun _ : Fin 10 => Space) i).symm z = i.insertNth z.1 z.2 := rfl
  --> a : ∀ (z : Space × (Fin 9 → Space)), (MeasurableEquiv.piFinSuccAbove (fun x => Space) i).symm z = i.insertNth z.1 z.2
  rw [← m.integrable_comp_emb e] at h ⊢
  --> h : Integrable (F ∘ ⇑(MeasurableEquiv.piFinSuccAbove (fun x => Space) i).symm) volume
  --> ⊢ Integrable (… ∘ ⇑(MeasurableEquiv.piFinSuccAbove (fun x => Space) i).symm) volume ∧ …
  rw [← m.integral_comp e, ← m.integral_comp e]
  --> ⊢ … ∧ ∫ (x : Space × (Fin 9 → Space)), w ((MeasurableEquiv.piFinSuccAbove (fun x => Space) i).symm x i) * ∫ (y : Space), F (update ((MeasurableEquiv.piFinSuccAbove (fun x => Space) i).symm x) i y) ∂volume = ∫ (x : Space × (Fin 9 → Space)), F ((MeasurableEquiv.piFinSuccAbove (fun x => Space) i).symm x) ∂volume
  simp only [comp_def, a, Fin.insertNth_apply_same, Fin.update_insertNth, Measure.volume_eq_prod] at h ⊢
  --> h : Integrable (fun x => F (i.insertNth x.1 x.2)) (volume.prod volume)
  --> ⊢ Integrable (fun x => w x.1 * ∫ (y : Space), F (i.insertNth y x.2)) (volume.prod volume) ∧ ∫ (x : Space × (Fin 9 → Space)), w x.1 * ∫ (y : Space), F (i.insertNth y x.2) ∂volume.prod volume = ∫ (x : Space × (Fin 9 → Space)), F (i.insertNth x.1 x.2) ∂volume.prod volume
  refine ⟨(integrable_of_integral_eq_one w1).mul_prod h.integral_prod_right, ?_⟩
  --> ⊢ ∫ (x : Space × (Fin 9 → Space)), w x.1 * ∫ (y : Space), F (i.insertNth y x.2) ∂volume.prod volume = ∫ (x : Space × (Fin 9 → Space)), F (i.insertNth x.1 x.2) ∂volume.prod volume
  rw [integral_prod_symm _ h, integral_prod_mul w fun z => ∫ y, F (i.insertNth y z), w1, one_mul]
lemma ex_w : ∃ w : Space → ℝ, (∀ y, 0 ≤ w y) ∧ ∫ y, w y = 1 :=
  ⟨(default : ContDiffBump (0 : Space)).normed volume, ContDiffBump.nonneg_normed _, ContDiffBump.integral_normed _⟩
lemma sl_le (i) (h : Integrable F) (k : Integrable G) (l : ∀ x, ∫ y, F (update x i y) ≤ ∫ y, G (update x i y)) : ∫ x, F x ≤ ∫ x, G x := by
  obtain ⟨w, p, w1⟩ := ex_w
  --> w : Space → ℝ;  p : ∀ (y : Space), 0 ≤ w y;  w1 : ∫ (y : Space), w y = 1
  rw [← (avg i w1 h).2, ← (avg i w1 k).2]
  --> ⊢ ∫ (x : Conf), w (x i) * ∫ (y : Space), F (update x i y) ≤ ∫ (x : Conf), w (x i) * ∫ (y : Space), G (update x i y)
  exact integral_mono (avg i w1 h).1 (avg i w1 k).1 fun x => mul_le_mul_of_nonneg_left (l x) (p _)
lemma sl_eq (i) (h : Integrable F) (k : Integrable G) (l : ∀ x, ∫ y, F (update x i y) = ∫ y, G (update x i y)) : ∫ x, F x = ∫ x, G x :=
  le_antisymm (sl_le i h k fun x => (l x).le) (sl_le i k h fun x => (l x).ge)
lemma sl_eq2 {i j} (n : j ≠ i) (h : Integrable F) (k : Integrable G) (l : ∀ x, ∫ y, ∫ z, F (update (update x i y) j z) = ∫ y, ∫ z, G (update (update x i y) j z)) : ∫ x, F x = ∫ x, G x := by
  obtain ⟨w, p, w1⟩ := ex_w
  --> w : Space → ℝ;  p : ∀ (y : Space), 0 ≤ w y;  w1 : ∫ (y : Space), w y = 1
  rw [← (avg j w1 h).2, ← (avg j w1 k).2]
  --> ⊢ ∫ (x : Conf), w (x j) * ∫ (y : Space), F (update x j y) = ∫ (x : Conf), w (x j) * ∫ (y : Space), G (update x j y)
  refine sl_eq i (avg j w1 h).1 (avg j w1 k).1 fun x => ?_
  --> x : Fin 10 → Space
  --> ⊢ ∫ (y : Space), w (update x i y j) * ∫ (y_1 : Space), F (update (update x i y) j y_1) = ∫ (y : Space), w (update x i y j) * ∫ (y_1 : Space), G (update (update x i y) j y_1)
  simp only [update_of_ne n, integral_const_mul, l]
def ip {α : Type} [MeasureSpace α] (f g : α → ℝ) : ℝ := ∫ x, f x * g x
def lin {α ι : Type} (s : Finset ι) (c : ι → ℝ) (f : ι → α → ℝ) (x : α) : ℝ := ∑ i ∈ s, c i * f i x
section
variable {α ι : Type} [TopologicalSpace α] [MeasureSpace α] [OpensMeasurableSpace α]
lemma ip_comm (f g : α → ℝ) : ip f g = ip g f := by simp [ip, mul_comm]
lemma BI.lin {s : Finset ι} {c} {f : ι → α → ℝ} (h : ∀ i, BI (f i)) : BI (lin s c f) := BI.sum s fun i => (h i).cm _
lemma NI.lin {s : Finset ι} {c} {f : ι → Conf → ℝ} (h : ∀ i, NI (f i)) : NI (lin s c f) := NI.sum s fun i => (h i).cm _
lemma ip_lin {s : Finset ι} {c} {g : α → ℝ} {f : ι → α → ℝ} (k : BC g) (h : ∀ i, BI (f i)) : ip g (lin s c f) = ∑ i ∈ s, c i * ip g (f i) := by
  simp only [ip, lin, mul_sum, mul_left_comm (g _)]; rw [isum _ fun i => (k.bi (h i)).cm _]; /-> ⊢ ∑ i ∈ s, ∫ (x : α), c i * (g x * f i x) = ∑ i ∈ s, c i * ∫ (x : α), g x * f i x -/ simp only [integral_const_mul]
lemma lin_ip {s : Finset ι} {c} {g : α → ℝ} {f : ι → α → ℝ} (k : BC g) (h : ∀ i, BI (f i)) : ip (lin s c f) g = ∑ i ∈ s, c i * ip (f i) g := by
  simp only [ip_comm _ g, ip_lin k h]
lemma P_lin {s : Finset ι} {c} {u : ι → Conf → ℝ} (i f) (k : BI g) (h : ∀ i, NI (u i)) : PP i f g (lin s c u) = lin s c fun a => PP i f g (u a) := by
  ext x; refine (congrArg (f (x i) * ·) (ip_lin (s := s) (c := c) k.bc fun a => (h a).sl x i)).trans ?_
  --> x : Conf
  --> ⊢ (f (x i) * ∑ i_1 ∈ s, c i_1 * ip g fun y => u i_1 (update x i y)) = lin s c (fun a => PP i f g (u a)) x
  simp only [lin, PP, con, ip]; /-> ⊢ f (x i) * ∑ i_1 ∈ s, c i_1 * ∫ (x_1 : Space), g x_1 * u i_1 (update x i x_1) = ∑ i_1 ∈ s, c i_1 * (f (x i) * ∫ (y : Space), g y * u i_1 (update x i y)) -/ reorder
end
lemma int_cm {α : Type} [MeasureSpace α] {f g : α → ℝ} (c : ℝ) (h : ∀ x, f x = c * g x) : ∫ x, f x = c * ∫ x, g x := by simp only [h, integral_const_mul]
lemma sl_P (i f g) (F G : Conf → ℝ) (x) : ∫ y, F (update x i y) * PP i f g G (update x i y) = con i g G x * con i f F x :=
  int_cm _ fun y => by simp [PP]; /-> ⊢ F (update x i y) * (f y * con i g G x) = con i g G x * (f y * F (update x i y)) -/ ring
lemma P_adj (i) (hf : BI f) (hg : BI g) (h : NI F) (k : NI G) : ip (PP i f g F) G = ip F (PP i g f G) := by
  rw [ip_comm]; /-> ⊢ ip G (PP i f g F) = ip F (PP i g f G) -/ exact sl_eq i (k.mul (h.P i hf hg)).i (h.mul (k.P i hg hf)).i fun x => by rw [sl_P, sl_P, mul_comm]
lemma P_P (i f g f' g' F x) : PP i f g (PP i f' g' F) x = ip g f' * PP i f g' F x := by
  rw [PP, con, int_cm (g := fun y => g y * f' y) (con i g' F x) fun y => by simp [PP]; ring, PP, ip]; /-> ⊢ f (x i) * (con i g' F x * ∫ (x : Space), g x * f' x) = (∫ (x : Space), g x * f' x) * (f (x i) * con i g' F x) -/ ring
lemma P_pr (i f g u x) : PP i f g (pr u) x = ip g (u i) * pr (update u i f) x := by
  simp only [PP, con, pr_ux, pr_uu, ← mul_assoc, integral_mul_const, ip]; /-> ⊢ (f (x i) * ∫ (a : Space), g a * u i a) * pe i u x = (∫ (x : Space), g x * u i x) * f (x i) * pe i u x -/ ring
def c1 (e : ℕ → Space → ℝ) (F : Conf → ℝ) : T2 := fun p q => ∑ i, ip F (PP i (e p) (e q) F)
def c2 (e : ℕ → Space → ℝ) (F : Conf → ℝ) : T4 := fun p q r s => ∑ j, ∑ i ∈ univ.erase j, ip F (PP i (e p) (e r) (PP j (e q) (e s) F))
structure ON (K : ℕ) (e : ℕ → Space → ℝ) : Prop where
  b : ∀ p, BI (e p)
  o : ∀ p < K, ∀ q < K, ip (e p) (e q) = dl p q
def pm (e : ℕ → Space → ℝ) (m : Cf) := pr (e ∘ m)
def wf (K : ℕ) (e : ℕ → Space → ℝ) (C : Cf → ℝ) := lin (box K) C (pm e)
lemma pr_pr (u v) : ip (pr u) (pr v) = ∏ k, ip (u k) (v k) := by
  simp only [ip, pr, ← prod_mul_distrib]; /-> ⊢ ∫ (x : Conf), ∏ x_1, u x_1 (x x_1) * v x_1 (x x_1) = ∏ k, ∫ (x : Space), u k x * v k x -/ exact pr_int fun k y => u k y * v k y
variable {K : ℕ} {e : ℕ → Space → ℝ}
lemma ON.ni (h : ON K e) (m) : NI (pm e m) := NI.pr fun _ => h.b _
lemma ON.wf_pm (h : ON K e) (C) {m} (hm : m ∈ box K) : ip (wf K e C) (pm e m) = C m := by
  rw [wf, lin_ip (h.ni m).bc fun m => (h.ni m).bi]
  --> ⊢ ∑ i ∈ box K, C i * ip (pm e i) (pm e m) = C m
  rw [scg (g := fun a => if a = m then C a else 0), sum_ite_eq', if_pos hm]
  --> ⊢ ∀ a ∈ box K, C a * ip (pm e a) (pm e m) = if a = m then C a else 0
  intro a ha
  --> a : Cf;  ha : a ∈ box K
  simp only [pm, pr_pr, comp, h.o _ (mem_box.1 ha _) _ (mem_box.1 hm _), dl, Fintype.prod_ite_zero, ← funext_iff]; /-> ⊢ (C a * if a = m then ∏ i, 1 else 0) = if a = m then C a else 0 -/ simp
lemma ON.P_pm (h : ON K e) {m q} (hm : m ∈ box K) (hq : q < K) (i p) : PP i (e p) (e q) (pm e m) = fun x => dl (m i) q * pm e (update m i p) x := by
  ext x; rw [pm, P_pr, pm, comp_update, dl_comm, ← h.o _ hq _ (mem_box.1 hm _)]; /-> x : Conf  ⊢ ip (e q) ((e ∘ m) i) * pr (update (e ∘ m) i (e p)) x = ip (e q) (e (m i)) * pr (update (e ∘ m) i (e p)) x -/ rfl
lemma ip_cm {α : Type} [MeasureSpace α] (f g : α → ℝ) (c : ℝ) : ip f (fun x => c * g x) = c * ip f g := int_cm _ fun _ => by ring
lemma P_cm (i f g) (F : Conf → ℝ) (c : ℝ) : PP i f g (fun x => c * F x) = fun x => c * PP i f g F x := by
  ext x; /-> x : Conf  ⊢ PP i f g (fun x => c * F x) x = c * PP i f g F x -/ simp only [PP, con, mul_left_comm _ c, integral_const_mul]
lemma ON.nw (h : ON K e) (C) : NI (wf K e C) := NI.lin h.ni
lemma ON.w0 (h : ON K e) (C) : ip (wf K e C) (wf K e C) = ∑ m ∈ box K, C m * C m :=
  (ip_lin (h.nw C).bc fun m => (h.ni m).bi).trans (scg fun m hm => by rw [h.wf_pm C hm])
lemma ON.w1 (h : ON K e) (C) {p q} (hp : p < K) (hq : q < K) : c1 e (wf K e C) p q = g1 K C p q := by
  simp only [c1, g1, mul_sum]; rw [sum_comm]; refine scg fun i _ => ?_
  --> i : Fin 10;  x✝ : i ∈ univ
  --> ⊢ ip (wf K e C) (PP i (e p) (e q) (wf K e C)) = ∑ x ∈ box K, C x * if x i = q then C (update x i p) else 0
  nth_rw 2 [wf]; rw [P_lin _ _ (h.b _) h.ni, ip_lin (h.nw C).bc fun m => ((h.ni m).P _ (h.b _) (h.b _)).bi]
  --> ⊢ ∑ i_1 ∈ box K, C i_1 * ip (wf K e C) (PP i (e p) (e q) (pm e i_1)) = …
  refine scg fun m hm => ?_
  --> m : Cf;  hm : m ∈ box K
  --> ⊢ C m * ip (wf K e C) (PP i (e p) (e q) (pm e m)) = C m * if m i = q then C (update m i p) else 0
  rw [h.P_pm hm hq, ip_cm, h.wf_pm C (upd_box hm hp _)]; /-> ⊢ C m * (dl (m i) q * C (update m i p)) = C m * if m i = q then C (update m i p) else 0 -/ simp [dl]
lemma ON.w2 (h : ON K e) (C) {p q r s} (hp : p < K) (hq : q < K) (hr : r < K) (hs : s < K) : c2 e (wf K e C) p q r s = g2 K C p q r s := by
  simp only [c2, g2, mul_sum]; rw [sum_comm (s := box K)]; refine scg fun j _ => ?_
  --> j : Fin 10;  x✝ : j ∈ univ
  --> ⊢ ∑ i ∈ univ.erase j, ip (wf K e C) (PP i (e p) (e r) (PP j (e q) (e s) (wf K e C))) = ∑ x ∈ box K, ∑ i ∈ univ.erase j, C x * if x j = s then if x i = r then C (update (update x j q) i p) else 0 else 0
  rw [sum_comm]; refine scg fun i hi => ?_
  --> i : Fin 10;  hi : i ∈ univ.erase j  ⊢ … = ∑ x ∈ box K, …
  have n (m) := (h.ni m).P j (h.b q) (h.b s)
  --> n : ∀ (m : Cf), NI (PP j (e q) (e s) (pm e m))
  nth_rw 2 [wf]; rw [P_lin _ _ (h.b _) h.ni, P_lin _ _ (h.b _) n, ip_lin (h.nw C).bc fun m => ((n m).P _ (h.b _) (h.b _)).bi]
  --> ⊢ ∑ i_1 ∈ box K, C i_1 * ip (wf K e C) (PP i (e p) (e r) (PP j (e q) (e s) (pm e i_1))) = …
  refine scg fun m hm => ?_
  --> m : Cf;  hm : m ∈ box K
  --> ⊢ C m * ip (wf K e C) (PP i (e p) (e r) (PP j (e q) (e s) (pm e m))) = C m * if m j = s then if m i = r then C (update (update m j q) i p) else 0 else 0
  rw [h.P_pm hm hs, P_cm, h.P_pm (upd_box hm hq _) hr, ip_cm, ip_cm, h.wf_pm C (upd_box (upd_box hm hq _) hp _), update_of_ne (ne_of_mem_erase hi)]
  --> ⊢ C m * (dl (m j) s * (dl (m i) r * C (update (update m j q) i p))) = …
  unfold dl; /-> ⊢ C m * ((if m j = s then 1 else 0) * ((if m i = r then 1 else 0) * C (update (update m j q) i p))) = … -/ split_ifs <;> simp
lemma ON.ext1 (h : ON K e) (hf : BI f) : ∃ K' ≥ K, ∃ e', ON K' e' ∧ (∀ p < K, e' p = e p) ∧ ∃ c, f = lin (range K') c e' := by
  let l := lin (range K) (fun p => ip (e p) f) e
  let r := fun x => f x - l x
  have br : BI r := hf.sub (BI.lin h.b)
  have o (p) (hp : p < K) : ip (e p) r = 0 := by
    have : ip (e p) l = ip (e p) f := by
      rw [ip_lin (h.b p).bc h.b, rcg fun q hq => by rw [h.o p hp q hq]]; /-> ⊢ ∑ a ∈ range K, ip (e a) f * dl p a = ip (e p) f -/ simp [dl, hp]
    simp only [ip, r, mul_sub]; rw [integral_sub ((h.b p).mul hf).i ((h.b p).mul (BI.lin h.b)).i]; /-> ⊢ (∫ (a : Space), e p a * f a) - ∫ (a : Space), e p a * lin (range K) (fun p => ip (e p) f) e a = 0 -/ exact sub_eq_zero.2 this.symm
  by_cases z : ∀ x, r x = 0
  --> z : ∀ (x : Space), r x = 0
  · exact ⟨K, le_rfl, e, h, fun _ _ => rfl, _, funext fun x => sub_eq_zero.1 (z x)⟩
  --> z : ¬∀ (x : Space), r x = 0
  obtain ⟨x, hx⟩ := not_forall.1 z
  --> x : Space;  hx : ¬r x = 0
  have ps : 0 < ip r r := integral_pos_of_integrable_nonneg_nonzero (x := x) (br.mul br).c (br.mul br).i (fun _ => mul_self_nonneg _) (mul_ne_zero hx hx)
  obtain ⟨a, a0, ha⟩ : ∃ a : ℝ, 0 < a ∧ a * a = ip r r := ⟨_, Real.sqrt_pos.2 ps, Real.mul_self_sqrt ps.le⟩
  refine ⟨K + 1, by omega, update e K fun x => a⁻¹ * r x, ⟨fun p => ?_, fun p hp q hq => ?_⟩, fun p hp => update_of_ne hp.ne _ _, update (fun p => ip (e p) f) K a, ?_⟩
  --> p : ℕ  ⊢ BI (update e K (fun x => a⁻¹ * r x) p)
  · by_cases e : p = K <;> simp [e, h.b, br.cm]
  --> p : ℕ;  hp : p < K + 1;  q : ℕ;  hq : q < K + 1
  --> ⊢ ip (update e K (fun x => a⁻¹ * r x) p) (update e K (fun x => a⁻¹ * r x) q) = dl p q
  · rcases (Nat.le_of_lt_succ hp).lt_or_eq with hp | hp <;> rcases (Nat.le_of_lt_succ hq).lt_or_eq with hq | hq
    --> hp : p < K;  hq : q < K
    · simp [hp.ne, hq.ne, h.o p hp q hq]
    --> hp : p < K;  hq : q = K
    · simp [hp.ne, hq, ip_cm, o p hp, dl]
    --> hp : p = K;  hq : q < K
    · rw [ip_comm, dl_comm]; /-> ⊢ ip (update e K (fun x => a⁻¹ * r x) q) (update e K (fun x => a⁻¹ * r x) p) = dl q p -/ simp [hq.ne, hp, ip_cm, o q hq, dl]
    --> hp : p = K;  hq : q = K
    · rw [hp, hq, update_self, ip_cm, ip_comm, ip_cm, ← ha]; /-> ⊢ a⁻¹ * (a⁻¹ * (a * a)) = dl K K -/ simp [dl, a0.ne']
  --> ⊢ f = lin (range (K + 1)) (update (fun p => ip (e p) f) K a) (update e K fun x => a⁻¹ * r x)
  · ext x; rw [lin, sum_range_succ, rcg fun p hp => by rw [update_of_ne hp.ne, update_of_ne hp.ne]]
    --> hx : ¬r x✝ = 0
    --> ⊢ f x = ∑ a ∈ range K, ip (e a) f * e a x + update (fun p => ip (e p) f) K a K * update e K (fun x => a⁻¹ * r x) K x
    simp [a0.ne', r, l, lin]
lemma sum_lt {K K' : ℕ} (h : K ≤ K') (f : ℕ → ℝ) : ∑ p ∈ range K', (if p < K then f p else 0) = ∑ p ∈ range K, f p := by
  rw [← sum_filter]; congr 1; ext; simp; omega
lemma ON.extn {ι : Type} (h : ON K e) (s : Finset ι) {u : ι → Space → ℝ} (hu : ∀ a, BI (u a)) : ∃ K' ≥ K, ∃ e', ON K' e' ∧ (∀ p < K, e' p = e p) ∧ ∀ a ∈ s, ∃ c, u a = lin (range K') c e' := by
  induction s using Finset.cons_induction with
  --> ⊢ ∃ K' ≥ K, ∃ e', ON K' e' ∧ (∀ p < K, e' p = e p) ∧ ∀ a ∈ ∅, ∃ c, u a = lin (range K') c e'
  | empty => exact ⟨K, le_rfl, e, h, fun _ _ => rfl, by simp⟩
  | cons a s _ ih =>
    --> a : ι;  h✝ : a ∉ s
    --> ih : ∃ K' ≥ K, ∃ e', ON K' e' ∧ (∀ p < K, e' p = e p) ∧ ∀ a ∈ s, ∃ c, u a = lin (range K') c e'
    --> ⊢ ∃ K' ≥ K, ∃ e', ON K' e' ∧ (∀ p < K, e' p = e p) ∧ ∀ a_1 ∈ cons a s h✝, ∃ c, u a_1 = lin (range K') c e'
    obtain ⟨K1, l1, e1, o1, a1, s1⟩ := ih
    --> K1 : ℕ;  l1 : K1 ≥ K;  e1 : ℕ → Space → ℝ;  o1 : ON K1 e1;  a1 : ∀ p < K, e1 p = e p
    --> s1 : ∀ a ∈ s, ∃ c, u a = lin (range K1) c e1
    obtain ⟨K2, l2, e2, o2, a2, s2⟩ := o1.ext1 (hu a)
    --> K2 : ℕ;  l2 : K2 ≥ K1;  e2 : ℕ → Space → ℝ;  o2 : ON K2 e2;  a2 : ∀ p < K1, e2 p = e1 p
    --> s2 : ∃ c, u a = lin (range K2) c e2
    refine ⟨K2, by omega, e2, o2, fun p hp => by rw [a2 p (by omega), a1 p hp], (forall_mem_cons _ _).2 ⟨s2, fun b hb => ?_⟩⟩
    --> b : ι;  hb : b ∈ s  ⊢ ∃ c, u b = lin (range K2) c e2
    obtain ⟨c, hc⟩ := s1 b hb
    --> c : ℕ → ℝ;  hc : u b = lin (range K1) c e1
    refine ⟨fun p => if p < K1 then c p else 0, hc.trans (funext fun x => ?_)⟩
    --> x : Space  ⊢ lin (range K1) c e1 x = lin (range K2) (fun p => if p < K1 then c p else 0) e2 x
    simp only [lin, ite_mul, zero_mul, sum_lt l2]; /-> ⊢ ∑ i ∈ range K1, c i * e1 i x = ∑ p ∈ range K1, c p * e2 p x -/ exact rcg fun p hp => by rw [a2 p hp]
lemma cut (k : HasCompactSupport F) : ∃ w : Space → ℝ, Continuous w ∧ HasCompactSupport w ∧ (∀ y, 0 ≤ w y) ∧ ∀ x, F x * pr (fun _ => w) x = F x := by
  obtain ⟨R, R0, hR⟩ := k.exists_pos_le_norm
  --> R : ℝ;  R0 : 0 < R;  hR : ∀ (x : Conf), R ≤ ‖x‖ → F x = 0
  let b : ContDiffBump (0 : Space) := ⟨R, R + 1, R0, by linarith⟩
  refine ⟨b, b.continuous, b.hasCompactSupport, fun _ => b.nonneg, fun x => ?_⟩
  --> x : Conf  ⊢ F x * pr (fun x => ↑b) x = F x
  rcases le_total R ‖x‖ with l | l
  --> l : R ≤ ‖x‖
  · simp [hR x l]
  --> l : ‖x‖ ≤ R
  · rw [pr, prod_eq_one fun i _ => b.one_of_mem_closedBall (by simpa using (norm_le_pi_norm x i).trans l), mul_one]
lemma NI.cs (h : Continuous F) (k : HasCompactSupport F) : NI F := by
  obtain ⟨w, a, b, _, d⟩ := cut k
  --> w : Space → ℝ;  a : Continuous w;  b : HasCompactSupport w;  left✝ : ∀ (y : Space), 0 ≤ w y
  --> d : ∀ (x : Conf), F x * BH.pr (fun x => w) x = F x
  simpa only [d] using (BI.cs h k).bc.ni (NI.pr fun _ => BI.cs a b)
lemma approx (h : Continuous F) (k : HasCompactSupport F) (pa : Pau F) (o : ON K e) : ∃ w, ∀ ε > 0, ∃ K' ≥ K, ∃ e' C, ON K' e' ∧ (∀ p < K, e' p = e p) ∧ Pau C ∧ Le (fun x => ε⁻¹ * (wf K' e' C x - F x)) w := by
  obtain ⟨w, wc, ws, w0, wF⟩ := cut k
  --> w : Space → ℝ;  wc : Continuous w;  ws : HasCompactSupport w;  w0 : ∀ (y : Space), 0 ≤ w y
  --> wF : ∀ (x : Conf), F x * pr (fun x => w) x = F x
  refine ⟨fun _ => w, fun ε ε0 => ?_⟩
  --> ε : ℝ;  ε0 : ε > 0  ⊢ ∃ K' ≥ K, ∃ e' C, ON K' e' ∧ (∀ p < K, e' p = e p) ∧ Pau C ∧ Le … fun x => w
  let S : Submonoid C(Conf, ℝ) := {
    carrier := {f | ∃ u : Fin 10 → C(Space, ℝ), ∀ x, f x = ∏ k, u k (x k)}
    one_mem' := ⟨1, by simp⟩
    mul_mem' := fun ⟨u, a⟩ ⟨v, b⟩ => ⟨u * v, by simp [a, b, prod_mul_distrib]⟩ }
  have sep : (Algebra.adjoin ℝ (S : Set C(Conf, ℝ))).SeparatesPoints := fun x y n => by
    --> x y : Conf;  n : x ≠ y  ⊢ ∃ f ∈ (fun f => ⇑f) '' ↑(Algebra.adjoin ℝ ↑S), f x ≠ f y
    obtain ⟨i, hi⟩ := ne_iff.1 n
    --> i : Fin 10;  hi : x i ≠ y i
    refine ⟨_, ⟨⟨fun z => dist (z i) (y i), by fun_prop⟩, Algebra.subset_adjoin ⟨fun k => if k = i then ⟨fun z => dist z (y i), by fun_prop⟩ else 1, fun z => ?_⟩, rfl⟩, by simpa⟩
    --> z : Conf
    --> ⊢ { toFun := fun z => dist (z i) (y i), continuous_toFun := ⋯ } z = ∏ k, ((fun k => if k = i then { toFun := fun z => dist z (y i), continuous_toFun := ⋯ } else 1) k) (z k)
    rw [prod_eq_single i] <;> simp +contextual
  obtain ⟨g, hg, cl⟩ := ContinuousMap.exists_mem_subalgebra_near_continuous_of_isCompact_of_separatesPoints sep ⟨F, h⟩ (isCompact_univ_pi fun _ : Fin 10 => ws) ε0
  --> g : C(Conf, ℝ);  hg : g ∈ Algebra.adjoin ℝ ↑S
  --> cl : ∀ x ∈ Set.univ.pi fun x => tsupport w, ‖g x - { toFun := F, continuous_toFun := h } x‖ < ε
  rw [← Subalgebra.mem_toSubmodule, Algebra.adjoin_eq_span, Submonoid.closure_eq, Submodule.mem_span_set'] at hg
  --> hg : ∃ n f g_1, ∑ i, f i • ↑(g_1 i) = g
  obtain ⟨n, c, v, hg⟩ := hg
  --> n : ℕ;  c : Fin n → ℝ;  v : Fin n → ↑↑S;  hg : ∑ i, c i • ↑(v i) = g
  choose u hu using fun a => (v a).2
  --> u : Fin n → Fin 10 → C(Space, ℝ);  hu : ∀ (a : Fin n) (x : Conf), ↑(v a) x = ∏ k, (u a k) (x k)
  obtain ⟨K', l, e', o', ag, sp⟩ := o.extn univ (u := fun a : Fin n × Fin 10 => fun y => u a.1 a.2 y * w y) fun a => BI.cs (by fun_prop) ws.mul_left
  --> K' : ℕ;  l : K' ≥ K;  e' : ℕ → Space → ℝ;  o' : ON K' e';  ag : ∀ p < K, e' p = e p
  --> sp : ∀ a ∈ univ, ∃ c, (fun y => (u a.1 a.2) y * w y) = lin (range K') c e'
  choose d hd using fun a k => sp (a, k) (mem_univ _)
  --> d : Fin n → Fin 10 → ℕ → ℝ
  --> hd : ∀ (a : Fin n) (k : Fin 10), (fun y => (u (a, k).1 (a, k).2) y * w y) = lin (range K') (d a k) e'
  let C : Cf → ℝ := fun m => ∑ a, c a * ∏ k, d a k (m k)
  have e1 (x) : wf K' e' C x = g x * pr (fun _ => w) x := by
    simp only [← hg, ContinuousMap.sum_apply, ContinuousMap.smul_apply, hu, smul_eq_mul, sum_mul, wf, lin, C, pm, pr, mul_assoc, ← prod_mul_distrib]
    --> ⊢ ∑ i ∈ box K', ∑ x_1, c x_1 * ∏ x_2, d x_1 x_2 (i x_2) * (e' ∘ i) x_2 (x x_2) = ∑ x_1, c x_1 * ∏ x_2, (u x_1 x_2) (x x_2) * w (x x_2)
    rw [sum_comm]; refine scg fun a _ => ?_
    --> a : Fin n;  x✝ : a ∈ univ
    --> ⊢ ∑ x_1 ∈ box K', c a * ∏ x_2, d a x_2 (x_1 x_2) * (e' ∘ x_1) x_2 (x x_2) = c a * ∏ x_1, (u a x_1) (x x_1) * w (x x_1)
    rw [← mul_sum, prod_congr rfl fun k _ => congr_fun (hd a k) (x k)]; simp only [lin, prod_univ_sum]; /-> ⊢ c a * ∑ i ∈ box K', ∏ x_1, d a x_1 (i x_1) * (e' ∘ i) x_1 (x x_1) = c a * ∑ x_1 ∈ Fintype.piFinset fun i => range K', ∏ i, d a i (x_1 i) * e' (x_1 i) (x i) -/ rfl
  --> e1 : ∀ (x : Conf), wf K' e' C x = g x * pr (fun x => w) x
  have e2 (x) : |wf K' e' C x - F x| ≤ ε * pr (fun _ => w) x := by
    have p : 0 ≤ pr (fun _ => w) x := prod_nonneg fun _ _ => w0 _
    --> p : 0 ≤ pr (fun x => w) x
    rw [e1, ← wF, ← sub_mul, abs_mul, abs_of_nonneg p]
    --> ⊢ |g x - F x| * pr (fun x => w) x ≤ ε * pr (fun x => w) x
    by_cases z : pr (fun _ => w) x = 0
    --> z : pr (fun x => w) x = 0
    · simp [z]
    --> z : ¬pr (fun x => w) x = 0
    exact mul_le_mul_of_nonneg_right (cl x fun i _ => subset_tsupport _ (prod_ne_zero_iff.1 z i (mem_univ _))).le p
  --> e2 : ∀ (x : Conf), |wf K' e' C x - F x| ≤ ε * pr (fun x => w) x
  have e3 (x) : wf K' e' (fun m => kap⁻¹ * asym C m) x = kap⁻¹ * asym (wf K' e' C) x := by
    have t (π : Equiv.Perm (Fin 10)) : wf K' e' C (x ∘ π) = ∑ m ∈ box K', C (m ∘ π) * pm e' m x := by
      rw [wf, lin, ← box_perm K' π]; /-> ⊢ ∑ m ∈ box K', C (m ∘ ⇑π) * pm e' (m ∘ ⇑π) (x ∘ ⇑π) = ∑ m ∈ box K', C (m ∘ ⇑π) * pm e' m x -/ exact scg fun m _ => congrArg _ (Equiv.prod_comp π fun k => e' (m k) (x k))
    simp only [asym, t]; simp only [wf, lin]; /-> ⊢ ∑ x_1 ∈ box K', (kap⁻¹ * ∑ π ∈ perms, chi π * C (x_1 ∘ ⇑π)) * pm e' x_1 x = kap⁻¹ * ∑ x_1 ∈ perms, chi x_1 * ∑ m ∈ box K', C (m ∘ ⇑x_1) * pm e' m x -/ reorder
  refine ⟨K', l, e', _, o', ag, (asym_pau C).mul kap⁻¹, fun _ => ⟨BI.cs wc ws, w0⟩, fun x => ?_⟩
  --> x : Conf
  --> ⊢ |(fun x => ε⁻¹ * (wf K' e' (fun m => kap⁻¹ * asym C m) x - F x)) x| ≤ ∏ k, (fun x => w) k (x k)
  have kp := kap_pos
  --> kp : 0 < kap
  have : |asym (wf K' e' C) x - asym F x| ≤ kap * (ε * pr (fun _ => w) x) := by
    simp only [asym, ← sum_sub_distrib, kap, sum_mul]
    --> ⊢ |∑ x_1 ∈ perms, (chi x_1 * wf K' e' C (x ∘ ⇑x_1) - chi x_1 * F (x ∘ ⇑x_1))| ≤ ∑ i ∈ perms, chi i ^ 2 * (ε * pr (fun x => w) x)
    refine (abs_sum_le_sum_abs _ _).trans (sum_le_sum fun π _ => ?_)
    --> π : Equiv.Perm (Fin 10);  x✝ : π ∈ perms
    --> ⊢ |chi π * wf K' e' C (x ∘ ⇑π) - chi π * F (x ∘ ⇑π)| ≤ chi π ^ 2 * (ε * pr (fun x => w) x)
    have a : |chi π| = chi π ^ 2 := by
      unfold chi; split_ifs
      --> h✝ : ∀ (i : Fin 10), ↑(π i) < 5 ↔ ↑i < 5  ⊢ |↑↑(Equiv.Perm.sign π)| = ↑↑(Equiv.Perm.sign π) ^ 2
      · rcases Int.units_eq_one_or (Equiv.Perm.sign π) with a | a <;> simp [a]
      --> h✝ : ¬∀ (i : Fin 10), ↑(π i) < 5 ↔ ↑i < 5  ⊢ |0| = 0 ^ 2
      · simp
    rw [← mul_sub, abs_mul, a]
    --> ⊢ chi π ^ 2 * |wf K' e' C (x ∘ ⇑π) - F (x ∘ ⇑π)| ≤ chi π ^ 2 * (ε * pr (fun x => w) x)
    exact mul_le_mul_of_nonneg_left ((e2 _).trans_eq (congrArg _ (Equiv.prod_comp π fun k => w (x k)))) (sq_nonneg _)
  --> this : |asym (wf K' e' C) x - asym F x| ≤ kap * (ε * pr (fun x => w) x)
  have t : ε⁻¹ * (kap⁻¹ * asym (wf K' e' C) x - F x) = (asym (wf K' e' C) x - asym F x) / (kap * ε) := by rw [pa.asym]; /-> ⊢ ε⁻¹ * (kap⁻¹ * asym (wf K' e' C) x - F x) = (asym (wf K' e' C) x - kap * F x) / (kap * ε) -/ field_simp
  simp only [e3, t]; rw [abs_div, abs_of_pos (mul_pos kp ε0), div_le_iff₀' (mul_pos kp ε0), mul_assoc]; /-> ⊢ |asym (wf K' e' C) x - asym F x| ≤ kap * (ε * ∏ x_1, w (x x_1)) -/ exact this
open Filter Topology
structure Cv (u : ℕ → Conf → ℝ) (F : Conf → ℝ) : Prop where
  a : ∀ n, NI (u n)
  b : NI F
  c : ∃ w, ∀ n : ℕ, Le (fun x => (n + 1) * (u n x - F x)) w
lemma Cv.P {u} (h : Cv u F) (i) (hf : BI f) (hg : BI g) : Cv (fun n => PP i f g (u n)) (PP i f g F) := by
  obtain ⟨w, l⟩ := h.c
  --> w : Fin 10 → Space → ℝ;  l : ∀ (n : ℕ), Le (fun x => (↑n + 1) * (u n x - F x)) w
  refine ⟨fun n => (h.a n).P i hf hg, h.b.P i hf hg, (Le.P w i hf hg.bc).imp fun v k n => ?_⟩
  --> v : Fin 10 → Space → ℝ;  k : ∀ (F : Conf → ℝ), Le F w → Le (PP i f g F) v;  n : ℕ
  --> ⊢ Le (fun x => (↑n + 1) * (PP i f g (u n) x - PP i f g F x)) v
  convert k _ (l n) using 1; rw [P_cm]; ext x; congr 1
  --> x : Conf  ⊢ PP i f g (u n) x - PP i f g F x = PP i f g (fun x => u n x - F x) x
  simp only [PP, con, mul_sub]; /-> ⊢ (f (x i) * ∫ (y : Space), g y * u n (update x i y)) - f (x i) * ∫ (y : Space), g y * F (update x i y) = f (x i) * ∫ (y : Space), g y * u n (update x i y) - g y * F (update x i y) -/ rw [integral_sub (hg.mul ((h.a n).sl x i)).i (hg.mul (h.b.sl x i)).i, mul_sub]
lemma Cv.dom {u} (h : Cv u F) : ∃ B, NI B ∧ (∀ n x, |u n x| ≤ |F x| + B x) ∧ ∀ x, Tendsto (u · x) atTop (𝓝 (F x)) := by
  obtain ⟨w, l⟩ := h.c
  --> w : Fin 10 → Space → ℝ;  l : ∀ (n : ℕ), Le (fun x => (↑n + 1) * (u n x - F x)) w
  have a (n : ℕ) (x) : (n + 1) * |u n x - F x| ≤ pr w x := by
    have := (l n).2 x; /-> this : |(fun x => (↑n + 1) * (u n x - F x)) x| ≤ ∏ k, w k (x k) -/ rwa [abs_mul, abs_of_pos (Nat.cast_add_one_pos n)] at this
  refine ⟨pr w, NI.pr fun k => ((l 0).1 k).1, fun n x => ?_, fun x => ?_⟩
  --> n : ℕ;  x : Conf  ⊢ |u n x| ≤ |F x| + pr w x
  · nlinarith [a n x, abs_sub_abs_le_abs_sub (u n x) (F x), abs_nonneg (u n x - F x), n.cast_nonneg (α := ℝ)]
  --> x : Conf
  · refine tendsto_iff_norm_sub_tendsto_zero.2 (squeeze_zero (g := fun n : ℕ => pr w x * (1 / (n + 1))) (fun _ => norm_nonneg _) (fun n => ?_) (by simpa using (tendsto_one_div_add_atTop_nhds_zero_nat (𝕜 := ℝ)).const_mul (pr w x)))
    --> n : ℕ  ⊢ ‖u n x - F x‖ ≤ pr w x * (1 / (↑n + 1))
    rw [mul_one_div, le_div_iff₀' (by positivity)]; /-> ⊢ (↑n + 1) * ‖u n x - F x‖ ≤ pr w x -/ exact a n x
lemma Cv.ip {u v} (h : Cv u F) (k : Cv v G) : Tendsto (fun n => ip (u n) (v n)) atTop (𝓝 (ip F G)) := by
  obtain ⟨A, a1, a2, a3⟩ := h.dom; obtain ⟨B, b1, b2, b3⟩ := k.dom
  --> A : Conf → ℝ;  a1 : NI A;  a2 : ∀ (n : ℕ) (x : Conf), |u n x| ≤ |F x| + A x
  --> a3 : ∀ (x : Conf), Tendsto (fun x_1 => u x_1 x) atTop (𝓝 (F x));  B : Conf → ℝ;  b1 : NI B
  --> b2 : ∀ (n : ℕ) (x : Conf), |v n x| ≤ |G x| + B x
  --> b3 : ∀ (x : Conf), Tendsto (fun x_1 => v x_1 x) atTop (𝓝 (G x))
  refine tendsto_integral_of_dominated_convergence _ (fun n => ((h.a n).mul (k.a n)).i.1) ((h.b.bi.abs.add a1.bi).mul (k.b.bi.abs.add b1.bi)).i (fun n => ae_of_all _ fun x => ?_) (ae_of_all _ fun x => (a3 x).mul (b3 x))
  --> n : ℕ;  x : Conf  ⊢ ‖u n x * v n x‖ ≤ (|F x| + A x) * (|G x| + B x)
  rw [norm_mul]; /-> ⊢ ‖u n x‖ * ‖v n x‖ ≤ (|F x| + A x) * (|G x| + B x) -/ exact mul_le_mul (a2 n x) (b2 n x) (abs_nonneg _) ((abs_nonneg _).trans (a2 n x))
theorem to_cont (h : Continuous F) (k : HasCompactSupport F) (pa : Pau F) (n1 : ip F F = 1) (o : ON K e) {E : ℝ} {H W}
    (fin : ∀ K' ≥ K, ∀ g G, Rep K' g G → E ≤ dot2 K H g + dot4 K W G) : E ≤ dot2 K H (c1 e F) + dot4 K W (c2 e F) := by
  obtain ⟨w, ap⟩ := approx h k pa o
  --> w : Fin 10 → Space → ℝ
  --> ap : ∀ ε > 0, ∃ K' ≥ K, ∃ e' C, ON K' e' ∧ (∀ p < K, e' p = e p) ∧ Pau C ∧ Le (fun x => ε⁻¹ * (wf K' e' C x - F x)) w
  choose K' l e' C o' ag pC le using fun n : ℕ => ap (n + 1)⁻¹ (by positivity)
  --> K' : ℕ → ℕ;  l : ∀ (n : ℕ), K' n ≥ K;  e' : ℕ → ℕ → Space → ℝ;  C : ℕ → (Fin 10 → ℕ) → ℝ
  --> o' : ∀ (n : ℕ), ON (K' n) (e' n);  ag : ∀ (n p : ℕ), p < K → e' n p = e p;  pC : ∀ (n : ℕ), Pau (C n)
  --> le : ∀ (n : ℕ), Le (fun x => (↑n + 1)⁻¹⁻¹ * (wf (K' n) (e' n) (C n) x - F x)) w
  let u n := wf (K' n) (e' n) (C n)
  have cv : Cv u F := ⟨fun n => (o' n).nw _, NI.cs h k, w, by simpa using le⟩
  have t0 := cv.ip cv
  --> t0 : Tendsto (fun n => ip (u n) (u n)) atTop (𝓝 (ip F F))
  rw [n1] at t0
  --> t0 : Tendsto (fun n => ip (u n) (u n)) atTop (𝓝 1)
  have t1 : Tendsto (fun n => dot2 K H (c1 e (u n)) + dot4 K W (c2 e (u n))) atTop (𝓝 (dot2 K H (c1 e F) + dot4 K W (c2 e F))) := by
    apply Tendsto.add
    --> ⊢ Tendsto (fun x => dot2 K H (c1 e (u x))) atTop (𝓝 (dot2 K H (c1 e F)))
    · exact tendsto_finsetSum _ fun p _ => tendsto_finsetSum _ fun q _ => (tendsto_finsetSum _ fun i _ => cv.ip (cv.P i (o.b p) (o.b q))).const_mul _
    --> ⊢ Tendsto (fun x => dot4 K W (c2 e (u x))) atTop (𝓝 (dot4 K W (c2 e F)))
    · exact tendsto_finsetSum _ fun p _ => tendsto_finsetSum _ fun q _ => tendsto_finsetSum _ fun r _ => tendsto_finsetSum _ fun s _ =>
        (tendsto_finsetSum _ fun j _ => tendsto_finsetSum _ fun i _ => cv.ip ((cv.P j (o.b q) (o.b s)).P i (o.b p) (o.b r))).const_mul _
  rw [← div_one (_ + _)]
  --> ⊢ E ≤ (dot2 K H (c1 e F) + dot4 K W (c2 e F)) / 1
  refine ge_of_tendsto (t1.div t0 one_ne_zero) ((t0.eventually_const_lt one_pos).mono fun n hn => ?_)
  --> n : ℕ;  hn : 0 < ip (u n) (u n)
  --> ⊢ E ≤ ((fun n => dot2 K H (c1 e (u n)) + dot4 K W (c2 e (u n))) / fun n => ip (u n) (u n)) n
  obtain ⟨g, G, R, a, b⟩ := tensor_rep (pC n) ((o' n).w0 _).symm hn
  --> g : T2;  G : T4;  R : Rep (K' n) g G
  --> a : ∀ p < K' n, ∀ (q : ℕ), g p q = g1 (K' n) (C n) p q / ip (wf (K' n) (e' n) (C n)) (wf (K' n) (e' n) (C n))
  --> b : ∀ p < K' n, ∀ q < K' n, ∀ (r s : ℕ), G p q r s = g2 (K' n) (C n) p q r s / ip (wf (K' n) (e' n) (C n)) (wf (K' n) (e' n) (C n))
  refine (fin _ (l n) g G R).trans_eq ?_
  --> ⊢ dot2 K H g + dot4 K W G = …
  have L {p} (h : p < K) : p < K' n := h.trans_le (l n)
  simp only [Pi.div_apply, add_div, dot2, dot4, sum_div, mul_div_assoc]; congr 1
  --> ⊢ ∑ p ∈ range K, ∑ q ∈ range K, H p q * g p q = ∑ x ∈ range K, ∑ x_1 ∈ range K, H x x_1 * (c1 e (u n) x x_1 / ip (u n) (u n))
  · refine rcg fun p hp => rcg fun q hq => ?_
    --> p : ℕ;  hp : p < K;  q : ℕ;  hq : q < K  ⊢ H p q * g p q = H p q * (c1 e (u n) p q / ip (u n) (u n))
    rw [a p (L hp), ← (o' n).w1 _ (L hp) (L hq)]; /-> ⊢ H p q * (c1 (e' n) (wf (K' n) (e' n) (C n)) p q / ip (wf (K' n) (e' n) (C n)) (wf (K' n) (e' n) (C n))) = … -/ simp only [c1, ag n p hp, ag n q hq, u]
  --> ⊢ ∑ p ∈ range K, ∑ q ∈ range K, ∑ r ∈ range K, ∑ s ∈ range K, W p q r s * G p q r s = ∑ x ∈ range K, ∑ x_1 ∈ range K, ∑ x_2 ∈ range K, ∑ x_3 ∈ range K, W x x_1 x_2 x_3 * (c2 e (u n) x x_1 x_2 x_3 / ip (u n) (u n))
  · refine rcg fun p hp => rcg fun q hq => rcg fun r hr => rcg fun s hs => ?_
    --> p : ℕ;  hp : p < K;  q : ℕ;  hq : q < K;  r : ℕ;  hr : r < K;  s : ℕ;  hs : s < K
    --> ⊢ W p q r s * G p q r s = W p q r s * (c2 e (u n) p q r s / ip (u n) (u n))
    rw [b p (L hp) q (L hq), ← (o' n).w2 _ (L hp) (L hq) (L hr) (L hs)]; /-> ⊢ W p q r s * (c2 (e' n) (wf (K' n) (e' n) (C n)) p q r s / ip (wf (K' n) (e' n) (C n)) (wf (K' n) (e' n) (C n))) = … -/ simp only [c2, ag n p hp, ag n q hq, ag n r hr, ag n s hs, u]
end
end BH
end

/-! ## Herm -/
noncomputable section
open Finset MeasureTheory Function
namespace BH
def gs (a X x : ℝ) : ℝ := Real.exp (-a * (x - X) ^ 2)
lemma gs_pos (a X x) : 0 < gs a X x := Real.exp_pos _
lemma gs_bc {a} (h : 0 ≤ a) (X) : BC (gs a X) := ⟨by unfold gs; fun_prop, 1, fun x => by
  rw [abs_of_pos (gs_pos ..), gs, Real.exp_le_one_iff]; nlinarith [sq_nonneg (x - X)]⟩
lemma gs_bi {a} (h : 0 < a) (X) : BI (gs a X) := ⟨(gs_bc h.le X).c, (gs_bc h.le X).b, (integrable_exp_neg_mul_sq h).comp_sub_right X⟩
lemma gs_int (a X) : ∫ x, gs a X x = √(Real.pi / a) := (integral_sub_right_eq_self (fun x => Real.exp (-a * x ^ 2)) X).trans (integral_gaussian a)
lemma gs_d (a X x) : HasDerivAt (gs a X) (-2 * a * (x - X) * gs a X x) x :=
  (((((hasDerivAt_id' x).sub_const X).fun_pow 2).const_mul (-a)).exp).congr_deriv (by simp only [gs]; ring)
lemma BI.cg {α : Type} [MeasureSpace α] [TopologicalSpace α] {f g : α → ℝ} (h : BI f) (e : ∀ x, f x = g x) : BI g := funext e ▸ h
lemma BC.cg {α : Type} [TopologicalSpace α] {f g : α → ℝ} (h : BC f) (e : ∀ x, f x = g x) : BC g := funext e ▸ h
lemma icg {α : Type} [MeasureSpace α] {f g : α → ℝ} (e : ∀ x, f x = g x) : ∫ x, f x = ∫ x, g x := by simp only [e]
lemma pow_bi (n : ℕ) {a} (h : 0 < a) (X) : BI fun x => (x - X) ^ n * gs a X x := by
  induction n generalizing a with
  --> ⊢ BI fun x => (x - X) ^ 0 * gs a X x
  | zero => simpa using gs_bi h X
  | succ n ih =>
    --> ih : ∀ {a : ℝ}, 0 < a → BI fun x => (x - X) ^ n * gs a X x
    --> ⊢ BI fun x => (x - X) ^ (n + 1) * gs a X x
    have : BC fun x => (x - X) * gs (a / 2) X x := ⟨by unfold gs; fun_prop, 1 + 2 / a, fun x => by
      --> x : ℝ  ⊢ |(x - X) * gs (a / 2) X x| ≤ 1 + 2 / a
      rw [abs_mul, abs_of_pos (gs_pos ..), gs, neg_mul, Real.exp_neg, mul_inv_le_iff₀ (Real.exp_pos _)]
      --> ⊢ |x - X| ≤ (1 + 2 / a) * Real.exp (a / 2 * (x - X) ^ 2)
      refine le_trans ?_ (mul_le_mul_of_nonneg_left (Real.add_one_le_exp _) (by positivity))
      --> ⊢ |x - X| ≤ (1 + 2 / a) * (a / 2 * (x - X) ^ 2 + 1)
      rw [show (1 + 2 / a) * (a / 2 * (x - X) ^ 2 + 1) = 1 + (x - X) ^ 2 + (2 / a + a / 2 * (x - X) ^ 2) by field_simp; /-> ⊢ (a + 2) * (a * (x - X) ^ 2 + 2) = 2 * a * (1 + (x - X) ^ 2) + (2 ^ 2 + a ^ 2 * (x - X) ^ 2) -/ ring]
      --> ⊢ |x - X| ≤ 1 + (x - X) ^ 2 + (2 / a + a / 2 * (x - X) ^ 2)
      refine le_add_of_le_of_nonneg ?_ (by positivity)
      --> ⊢ |x - X| ≤ 1 + (x - X) ^ 2
      nlinarith [sq_abs (x - X), sq_nonneg (|x - X| - 1)]⟩
    refine (this.bi (ih (half_pos h))).cg fun x => ?_
    --> x : ℝ  ⊢ (x - X) * gs (a / 2) X x * ((x - X) ^ n * gs (a / 2) X x) = (x - X) ^ (n + 1) * gs a X x
    rw [show gs a X x = gs (a / 2) X x * gs (a / 2) X x by simp only [gs, ← Real.exp_add]; ring_nf]; /-> ⊢ … = (x - X) ^ (n + 1) * (gs (a / 2) X x * gs (a / 2) X x) -/ ring
def he : ℕ → ℝ → ℝ → ℝ
  | 0, _, _ => 1
  | 1, _, y => y
  | k + 2, m, y => y * he (k + 1) m y + (k + 1) * m * he k m y
def Hm (k : ℕ) (a X x : ℝ) : ℝ := he k (-2 * a) (-2 * a * (x - X)) * gs a X x
lemma Hm0 (a X) : Hm 0 a X = gs a X := by ext; /-> ⊢ Hm 0 a X x✝ = gs a X x✝ -/ simp [Hm, he]
lemma HmS (k a X x) : Hm (k + 1) a X x = -2 * a * ((x - X) * Hm k a X x + k * Hm (k - 1) a X x) := by
  cases k <;> simp [Hm, he] <;> ring
lemma ind2 {P : ℕ → Prop} (z : P 0) (s : ∀ k, P k → P (k - 1) → P (k + 1)) (k) : P k := by
  have : P k ∧ P (k - 1) := by
    induction k with
    | zero => exact ⟨z, z⟩
    | succ k ih => exact ⟨s k ih.1 ih.2, ih.1⟩
  exact this.1
lemma Hm_d (k a X x) : HasDerivAt (Hm k a X) (Hm (k + 1) a X x) x := by
  induction k using ind2 with
  --> ⊢ HasDerivAt (Hm 0 a X) (Hm (0 + 1) a X x) x
  | z => rw [HmS, Hm0]; /-> ⊢ HasDerivAt (gs a X) (-2 * a * ((x - X) * gs a X x + ↑0 * gs a X x)) x -/ exact (gs_d ..).congr_deriv (by simp; /-> ⊢ 2 * a * (x - X) * gs a X x = 2 * a * ((x - X) * gs a X x) -/ ring)
  | s k h1 h2 =>
    --> h1 : HasDerivAt (Hm k a X) (Hm (k + 1) a X x) x
    --> h2 : HasDerivAt (Hm (k - 1) a X) (Hm (k - 1 + 1) a X x) x
    --> ⊢ HasDerivAt (Hm (k + 1) a X) (Hm (k + 1 + 1) a X x) x
    rw [funext (HmS k a X)]
    --> ⊢ HasDerivAt (fun x => -2 * a * ((x - X) * Hm k a X x + ↑k * Hm (k - 1) a X x)) (Hm (k + 1 + 1) a X x) x
    refine (((((hasDerivAt_id' x).sub_const X).fun_mul h1).fun_add (h2.const_mul (k:ℝ))).const_mul (-2 * a)).congr_deriv ?_
    --> ⊢ -2 * a * (1 * Hm k a X x + (x - X) * Hm (k + 1) a X x + ↑k * Hm (k - 1 + 1) a X x) = Hm (k + 1 + 1) a X x
    rw [HmS (k + 1)]; /-> ⊢ … = -2 * a * ((x - X) * Hm (k + 1) a X x + ↑(k + 1) * Hm (k + 1 - 1) a X x) -/ cases k <;> (try simp only [Nat.add_sub_cancel]) <;> push_cast <;> ring
lemma Hm_bi (k) {a} (h : 0 < a) (X) : BI (Hm k a X) := by
  have : ∀ n : ℕ, BI fun x => (x - X) ^ n * Hm k a X x := by
    induction k using ind2 with
    --> ⊢ ∀ (n : ℕ), BI fun x => (x - X) ^ n * Hm 0 a X x
    | z => rw [Hm0]; /-> ⊢ ∀ (n : ℕ), BI fun x => (x - X) ^ n * gs a X x -/ exact fun n => pow_bi n h X
    --> h1 : ∀ (n : ℕ), BI fun x => (x - X) ^ n * Hm k a X x
    --> h2 : ∀ (n : ℕ), BI fun x => (x - X) ^ n * Hm (k - 1) a X x
    --> ⊢ ∀ (n : ℕ), BI fun x => (x - X) ^ n * Hm (k + 1) a X x
    | s k h1 h2 => exact fun n => (((h1 (n + 1)).add ((h2 n).cm k)).cm (-2 * a)).cg fun x => by rw [HmS]; /-> n : ℕ;  x : ℝ  ⊢ -2 * a * ((x - X) ^ (n + 1) * Hm k a X x + ↑k * ((x - X) ^ n * Hm (k - 1) a X x)) = (x - X) ^ n * (-2 * a * ((x - X) * Hm k a X x + ↑k * Hm (k - 1) a X x)) -/ ring
  simpa using this 0
lemma Hm_bc (k) {a} (h : 0 ≤ a) (X) : BC (Hm k a X) := by
  rcases h.lt_or_eq with h | rfl
  --> h : 0 < a
  · exact (Hm_bi k h X).bc
  --> h : 0 ≤ 0  ⊢ BC (Hm k 0 X)
  · exact (BC.const (he k 0 0)).cg (by simp [Hm, gs])
lemma Hm_ibp (i j) {p q} (hp : 0 ≤ p) (hq : 0 < q) (P Q) : ∫ x, (Hm (i + 1) p P x * Hm j q Q x + Hm i p P x * Hm (j + 1) q Q x) = 0 :=
  have b (i j) := (Hm_bc i hp P).bi (Hm_bi j hq Q)
  integral_eq_zero_of_hasDerivAt_of_integrable (fun x => (Hm_d i p P x).fun_mul (Hm_d j q Q x)) ((b _ _).add (b _ _)).i (b _ _).i
def cv (k : ℕ) (p P q y : ℝ) : ℝ := √(Real.pi / (p + q)) * Hm k (p * q / (p + q)) P y
lemma gs_mul {p q : ℝ} (h : 0 < p + q) (P Q x) : gs p P x * gs q Q x = gs (p * q / (p + q)) P Q * gs (p + q) ((p * P + q * Q) / (p + q)) x := by
  simp only [gs, ← Real.exp_add]; congr 1; field_simp; ring
lemma conv0 (k) {p q} (hp : 0 < p) (hq : 0 ≤ q) (P y) : ∫ x, gs q y x * Hm k p P x = cv k p P q y := by
  have s : 0 < p + q := by linarith
  induction k using ind2 with
  --> ⊢ ∫ (x : ℝ), gs q y x * Hm 0 p P x = cv 0 p P q y
  | z => simp only [cv, Hm0, mul_comm (gs q y _), gs_mul s, integral_const_mul, gs_int]; /-> ⊢ gs (p * q / (p + q)) P y * √(Real.pi / (p + q)) = √(Real.pi / (p + q)) * gs (p * q / (p + q)) P y -/ ring
  | s k h1 h2 =>
    --> h1 : ∫ (x : ℝ), gs q y x * Hm k p P x = cv k p P q y
    --> h2 : ∫ (x : ℝ), gs q y x * Hm (k - 1) p P x = cv (k - 1) p P q y
    --> ⊢ ∫ (x : ℝ), gs q y x * Hm (k + 1) p P x = cv (k + 1) p P q y
    have b (k c) := ((gs_bc hq y).bi (Hm_bi k hp P)).cm c
    --> b : ∀ (k : ℕ) (c : ℝ), BI fun x => c * (gs q y x * Hm k p P x)
    have e := congrArg (p * ·) (Hm_ibp 0 k hq hp y P)
    --> e : p * ∫ (x : ℝ), Hm (0 + 1) q y x * Hm k p P x + Hm 0 q y x * Hm (k + 1) p P x = p * 0
    simp only [← integral_const_mul] at e
    --> e : ∫ (a : ℝ), p * (Hm (0 + 1) q y a * Hm k p P a + Hm 0 q y a * Hm (k + 1) p P a) = p * 0
    rw [icg (g := fun x => (p + q) * (gs q y x * Hm (k + 1) p P x) + (2 * p * q * (y - P) * (gs q y x * Hm k p P x) + 2 * p * q * k * (gs q y x * Hm (k - 1) p P x))) (fun x => by rw [HmS, HmS, Hm0]; push_cast; /-> x : ℝ  ⊢ p * (-2 * q * ((x - y) * gs q y x + 0 * gs q y x) * Hm k p P x + gs q y x * (-2 * p * ((x - P) * Hm k p P x + ↑k * Hm (k - 1) p P x))) = (p + q) * (gs q y x * (-2 * p * ((x - P) * Hm k p P x + ↑k * Hm (k - 1) p P x))) + (2 * p * q * (y - P) * (gs q y x * Hm k p P x) + 2 * p * q * ↑k * (gs q y x * Hm (k - 1) p P x)) -/ ring),
      integral_add (b _ _).i ((b _ _).add (b _ _)).i, integral_add (b _ _).i (b _ _).i] at e
    --> e : (∫ (a : ℝ), (p + q) * (gs q y a * Hm (k + 1) p P a)) + ((∫ (a : ℝ), 2 * p * q * (y - P) * (gs q y a * Hm k p P a)) + ∫ (a : ℝ), 2 * p * q * ↑k * (gs q y a * Hm (k - 1) p P a)) = p * 0
    simp only [integral_const_mul, h1, h2, cv] at e
    --> e : ((p + q) * ∫ (a : ℝ), gs q y a * Hm (k + 1) p P a) + (2 * p * q * (y - P) * (√(Real.pi / (p + q)) * Hm k (p * q / (p + q)) P y) + 2 * p * q * ↑k * (√(Real.pi / (p + q)) * Hm (k - 1) (p * q / (p + q)) P y)) = p * 0
    rw [cv, HmS k (p * q / _)]; apply mul_left_cancel₀ s.ne'
    --> ⊢ (p + q) * … = (p + q) * (√(Real.pi / (p + q)) * (-2 * (p * q / (p + q)) * ((y - P) * Hm k (p * q / (p + q)) P y + ↑k * Hm (k - 1) (p * q / (p + q)) P y)))
    linear_combination e + (2 * √(Real.pi / (p + q)) * ((y - P) * Hm k (p * q / (p + q)) P y + k * Hm (k - 1) (p * q / (p + q)) P y)) * (mul_div_cancel₀ (p * q) s.ne')
lemma conv1 (i j) {p q} (hp : 0 ≤ p) (hq : 0 < q) (P Q) : ∫ x, Hm i p P x * Hm j q Q x = (-1) ^ i * cv (i + j) q Q p P := by
  have b (i j) := (Hm_bc i hp P).bi (Hm_bi j hq Q)
  --> b : ∀ (i j : ℕ), BI fun x => Hm i p P x * Hm j q Q x
  induction i generalizing j with
  --> ⊢ ∫ (x : ℝ), Hm 0 p P x * Hm j q Q x = (-1) ^ 0 * cv (0 + j) q Q p P
  | zero => simp [Hm0, conv0 j hq hp]
  | succ i ih =>
    --> ih : ∀ (j : ℕ), ∫ (x : ℝ), Hm i p P x * Hm j q Q x = (-1) ^ i * cv (i + j) q Q p P
    --> ⊢ ∫ (x : ℝ), Hm (i + 1) p P x * Hm j q Q x = (-1) ^ (i + 1) * cv (i + 1 + j) q Q p P
    have e := Hm_ibp i j hp hq P Q
    --> e : ∫ (x : ℝ), Hm (i + 1) p P x * Hm j q Q x + Hm i p P x * Hm (j + 1) q Q x = 0
    rw [integral_add (b _ _).i (b _ _).i, ih] at e
    --> e : (∫ (a : ℝ), Hm (i + 1) p P a * Hm j q Q a) + (-1) ^ i * cv (i + (j + 1)) q Q p P = 0
    rw [show i + 1 + j = i + (j + 1) by omega]; /-> ⊢ ∫ (x : ℝ), Hm (i + 1) p P x * Hm j q Q x = (-1) ^ (i + 1) * cv (i + (j + 1)) q Q p P -/ linear_combination e
def ERec (a A b B : ℝ) (E : ℕ → ℕ → ℕ → ℝ) : Prop := ∀ i j k, E i j k = if i + j < k then 0 else if i = 0 then
  if j = 0 then gs (a * b / (a + b)) A B else (if k = 0 then 0 else b / (a + b) * E i (j - 1) (k - 1)) - 2 * (a * b / (a + b)) * ((A - B) * E i (j - 1) k + ((j - 1 : ℕ) : ℝ) * E i (j - 2) k)
  else (if k = 0 then 0 else a / (a + b) * E (i - 1) j (k - 1)) - 2 * (a * b / (a + b)) * ((B - A) * E (i - 1) j k + ((i - 1 : ℕ) : ℝ) * E (i - 2) j k - j * E (i - 1) (j - 1) k)
lemma Hm_mul {a A b B E} (s : 0 < a + b) (h : ERec a A b B E) (i j x) : Hm i a A x * Hm j b B x = ∑ k ∈ range (i + j + 1), E i j k * Hm k (a + b) ((a * A + b * B) / (a + b)) x := by
  set P := (a * A + b * B) / (a + b)
  --> ⊢ Hm i a A x * Hm j b B x = ∑ k ∈ range (i + j + 1), E i j k * Hm k (a + b) P x
  have z (i j k) (l : i + j < k) : E i j k = 0 := by rw [h, if_pos l]
  suffices ∀ N i j, i + j ≤ N → ∀ x, ∑ k ∈ range (N + 1), E i j k * Hm k (a + b) P x = Hm i a A x * Hm j b B x from (this _ i j le_rfl x).symm
  --> ⊢ ∀ (N i j : ℕ), i + j ≤ N → ∀ (x : ℝ), ∑ k ∈ range (N + 1), E i j k * Hm k (a + b) P x = Hm i a A x * Hm j b B x
  intro N
  --> N : ℕ
  --> ⊢ ∀ (i j : ℕ), i + j ≤ N → ∀ (x : ℝ), ∑ k ∈ range (N + 1), E i j k * Hm k (a + b) P x = Hm i a A x * Hm j b B x
  induction N with
  | zero =>
    --> ⊢ ∀ (i j : ℕ), i + j ≤ 0 → ∀ (x : ℝ), ∑ k ∈ range (0 + 1), E i j k * Hm k (a + b) P x = Hm i a A x * Hm j b B x
    intro i j l x; obtain ⟨rfl, rfl⟩ : i = 0 ∧ j = 0 := by omega
    --> ⊢ ∑ k ∈ range (0 + 1), E 0 0 k * Hm k (a + b) P x = Hm 0 a A x * Hm 0 b B x
    rw [sum_range_one, h]; simp [Hm0, gs_mul s, P]
  | succ N ih =>
    --> ih : ∀ (i j : ℕ), i + j ≤ N → ∀ (x : ℝ), ∑ k ∈ range (N + 1), E i j k * Hm k (a + b) P x = Hm i a A x * Hm j b B x
    --> ⊢ ∀ (i j : ℕ), i + j ≤ N + 1 → ∀ (x : ℝ), ∑ k ∈ range (N + 1 + 1), E i j k * Hm k (a + b) P x = Hm i a A x * Hm j b B x
    have I (i j) (l : i + j ≤ N) (x) : ∑ k ∈ range (N + 1 + 1), E i j k * Hm k (a + b) P x = Hm i a A x * Hm j b B x := by
      rw [sum_range_succ, ih i j l, z i j _ (by omega)]; /-> ⊢ Hm i a A x * Hm j b B x + 0 * Hm (N + 1) (a + b) P x = Hm i a A x * Hm j b B x -/ simp
    have D (i j) (l : i + j ≤ N) (x c) : ∑ k ∈ range (N + 1 + 1), (if k = 0 then 0 else c * E i j (k - 1)) * Hm k (a + b) P x = c * (Hm (i + 1) a A x * Hm j b B x + Hm i a A x * Hm (j + 1) b B x) := by
      have := HasDerivAt.fun_sum (u := range (N + 1)) fun k _ => (Hm_d k (a + b) P x).const_mul (E i j k)
      --> this : HasDerivAt (fun y => ∑ i_1 ∈ range (N + 1), E i j i_1 * Hm i_1 (a + b) P y) (∑ i_1 ∈ range (N + 1), E i j i_1 * Hm (i_1 + 1) (a + b) P x) x
      simp only [ih i j l] at this
      --> this : HasDerivAt (fun y => Hm i a A y * Hm j b B y) (∑ i_1 ∈ range (N + 1), E i j i_1 * Hm (i_1 + 1) (a + b) P x) x
      rw [← this.unique ((Hm_d ..).fun_mul (Hm_d ..)), sum_range_succ']; /-> ⊢ ∑ k ∈ range (N + 1), (if k + 1 = 0 then 0 else c * E i j (k + 1 - 1)) * Hm (k + 1) (a + b) P x + (if 0 = 0 then 0 else c * E i j (0 - 1)) * Hm 0 (a + b) P x = c * ∑ i_1 ∈ range (N + 1), E i j i_1 * Hm (i_1 + 1) (a + b) P x -/ simp [mul_sum, mul_assoc]
    intro i j l x
    --> l : i + j ≤ N + 1
    by_cases l' : i + j ≤ N
    --> l' : i + j ≤ N
    · exact I i j l' x
    --> l' : ¬i + j ≤ N
    rw [rcg fun k hk => by rw [h, if_neg (by omega)]]
    rcases i with _ | i
    --> l : 0 + j ≤ N + 1;  l' : ¬0 + j ≤ N  ⊢ (long)
    · obtain rfl : j = N + 1 := by omega
      simp only [if_true, Nat.succ_ne_zero, if_false, Nat.add_sub_cancel, show N + 1 - 2 = N - 1 by omega, sub_mul _ _ (Hm ..), add_mul _ _ (Hm ..), mul_assoc, sum_sub_distrib, ← mul_sum, sum_add_distrib]
      --> ⊢ ∑ x_1 ∈ range (N + 1 + 1), (if x_1 = 0 then 0 else b / (a + b) * E 0 N (x_1 - 1)) * Hm x_1 (a + b) P x - 2 * (a * b / (a + b) * ((A - B) * ∑ i ∈ range (N + 1 + 1), E 0 N i * Hm i (a + b) P x + ↑N * ∑ i ∈ range (N + 1 + 1), E 0 (N - 1) i * Hm i (a + b) P x)) = Hm 0 a A x * Hm (N + 1) b B x
      rw [D _ _ (by omega), I _ _ (by omega), I _ _ (by omega), HmS, HmS]; push_cast; field_simp; /-> ⊢ b * Hm 0 a A x * (-(a * (x - A + 0) * Hm N b B x) + -(b * (Hm N b B x * (x - B) + ↑N * Hm (N - 1) b B x)) - a * (Hm N b B x * (A - B) + ↑N * Hm (N - 1) b B x)) = -(b * (a + b) * Hm 0 a A x * (Hm N b B x * (x - B) + ↑N * Hm (N - 1) b B x)) -/ ring
    --> l : i + 1 + j ≤ N + 1;  l' : ¬i + 1 + j ≤ N  ⊢ (long)
    · simp only [if_true, Nat.succ_ne_zero, if_false, Nat.add_sub_cancel, show i + 1 - 2 = i - 1 by omega, sub_mul _ _ (Hm ..), add_mul _ _ (Hm ..), mul_assoc, sum_sub_distrib, ← mul_sum, sum_add_distrib]
      --> ⊢ ∑ x_1 ∈ range (N + 1 + 1), (if x_1 = 0 then 0 else a / (a + b) * E i j (x_1 - 1)) * Hm x_1 (a + b) P x - 2 * (a * b / (a + b) * ((B - A) * ∑ i_1 ∈ range (N + 1 + 1), E i j i_1 * Hm i_1 (a + b) P x + ↑i * ∑ i_1 ∈ range (N + 1 + 1), E (i - 1) j i_1 * Hm i_1 (a + b) P x - ↑j * ∑ i_1 ∈ range (N + 1 + 1), E i (j - 1) i_1 * Hm i_1 (a + b) P x)) = Hm (i + 1) a A x * Hm j b B x
      rw [D _ _ (by omega), I _ _ (by omega), I _ _ (by omega), I _ _ (by omega), HmS, HmS]; field_simp; /-> ⊢ a * (-(a * ((x - A) * Hm i a A x + ↑i * Hm (i - 1) a A x) * Hm j b B x) + -(b * Hm i a A x * (Hm j b B x * (x - B) + ↑j * Hm (j - 1) b B x)) - b * (Hm j b B x * (Hm i a A x * (B - A) + ↑i * Hm (i - 1) a A x) - Hm i a A x * ↑j * Hm (j - 1) b B x)) = -(a * (a + b) * ((x - A) * Hm i a A x + ↑i * Hm (i - 1) a A x) * Hm j b B x) -/ ring
structure Sys where
  ca : ℕ → ℝ
  cx : ℕ → ℝ
  fl : ℕ → ℕ
  fn : ℕ → ℕ
  fc : ℕ → ℕ → ℕ
  fo : T2
  E : ℕ → ℕ → ℕ → ℕ → ℕ → ℝ
  pos : ∀ c, 0 < ca c
  hE : ∀ c e, ERec (ca c) (cx c) (ca e) (cx e) (E c e)
namespace Sys
variable (S : Sys)
def f (u j : ℕ) (x : ℝ) : ℝ := ∑ r ∈ range (S.fn u), S.fo u r * Hm (S.fl u + j) (S.ca (S.fc u r)) (S.cx (S.fc u r)) x
def p (c e : ℕ) := S.ca c + S.ca e
def P (c e : ℕ) := (S.ca c * S.cx c + S.ca e * S.cx e) / (S.ca c + S.ca e)
lemma pp (c e) : 0 < S.p c e := add_pos (S.pos _) (S.pos _)
def ps (u i v j : ℕ) (F : ℕ → ℕ → ℕ → ℝ) : ℝ := ∑ r ∈ range (S.fn u), ∑ s ∈ range (S.fn v), S.fo u r * S.fo v s * ∑ k ∈ range (S.fl u + i + (S.fl v + j) + 1), S.E (S.fc u r) (S.fc v s) (S.fl u + i) (S.fl v + j) k * F (S.fc u r) (S.fc v s) k
lemma bi (u j) : BI (S.f u j) := BI.sum _ fun _ => (Hm_bi _ (S.pos _) _).cm _
lemma der (u j x) : HasDerivAt (S.f u j) (S.f u (j + 1) x) x := HasDerivAt.fun_sum fun _ _ => (Hm_d ..).const_mul _
lemma smooth (u j) : ContDiff ℝ (⊤ : ℕ∞) (S.f u j) := by
  refine contDiff_infty.2 fun n => ?_
  --> n : ℕ  ⊢ ContDiff ℝ (↑n) (S.f u j)
  induction n generalizing j with
  --> ⊢ ContDiff ℝ (↑0) (S.f u j)
  | zero => exact contDiff_zero.2 (S.bi u j).c
  --> ih : ∀ (j : ℕ), ContDiff ℝ (↑n) (S.f u j)  ⊢ ContDiff ℝ (↑(n + 1)) (S.f u j)
  | succ n ih => push_cast; /-> ⊢ ContDiff ℝ (↑n + 1) (S.f u j) -/ exact contDiff_succ_iff_deriv.2 ⟨fun x => (S.der u j x).differentiableAt, by simp, by rw [funext fun x => (S.der u j x).deriv]; /-> ⊢ ContDiff ℝ (↑n) (S.f u (j + 1)) -/ exact ih _⟩
lemma ps_int (u i v j) {F : ℕ → ℕ → ℕ → ℝ → ℝ} (h : ∀ c e k, BI (F c e k)) : ∫ x, S.ps u i v j (fun c e k => F c e k x) = S.ps u i v j fun c e k => ∫ x, F c e k x := by
  unfold ps
  rw [isum _ fun _ => BI.sum _ fun _ => (BI.sum _ fun _ => (h ..).cm _).cm _]; sstep
  --> x✝ : x✝¹ ∈ range (S.fn u)
  --> ⊢ ∫ (x : ℝ), ∑ i_1 ∈ range (S.fn v), S.fo u x✝¹ * S.fo v i_1 * ∑ i_2 ∈ range (S.fl u + i + (S.fl v + j) + 1), S.E (S.fc u x✝¹) (S.fc v i_1) (S.fl u + i) (S.fl v + j) i_2 * F (S.fc u x✝¹) (S.fc v i_1) i_2 x = ∑ s ∈ range (S.fn v), S.fo u x✝¹ * S.fo v s * ∑ k ∈ range (S.fl u + i + (S.fl v + j) + 1), S.E (S.fc u x✝¹) (S.fc v s) (S.fl u + i) (S.fl v + j) k * (fun c e k => ∫ (x : ℝ), F c e k x) (S.fc u x✝¹) (S.fc v s) k
  rw [isum _ fun _ => (BI.sum _ fun _ => (h ..).cm _).cm _]; sstep
  --> x✝² : x✝³ ∈ range (S.fn u);  x✝ : x✝¹ ∈ range (S.fn v)
  --> ⊢ ∫ (x : ℝ), S.fo u x✝³ * S.fo v x✝¹ * ∑ i_1 ∈ …, S.E (S.fc u x✝³) (S.fc v x✝¹) (S.fl u + i) (S.fl v + j) i_1 * F (S.fc u x✝³) (S.fc v x✝¹) i_1 x = S.fo u x✝³ * S.fo v x✝¹ * ∑ k ∈ …, S.E (S.fc u x✝³) (S.fc v x✝¹) (S.fl u + i) (S.fl v + j) k * (fun c e k => ∫ (x : ℝ), F c e k x) (S.fc u x✝³) (S.fc v x✝¹) k
  rw [integral_const_mul, isum _ fun _ => (h ..).cm _]; /-> ⊢ S.fo u x✝³ * S.fo v x✝¹ * ∑ i_1 ∈ …, ∫ (x : ℝ), … = … -/ simp only [integral_const_mul]
lemma int (u i v j) {w : ℝ → ℝ} (h : BC w) : ∫ x, w x * (S.f u i x * S.f v j x) = S.ps u i v j fun c e k => ∫ x, w x * Hm k (S.p c e) (S.P c e) x := by
  rw [← S.ps_int _ _ _ _ fun c e k => h.bi (Hm_bi k (S.pp c e) _)]; refine icg fun x => ?_
  --> x : ℝ  ⊢ w x * (S.f u i x * S.f v j x) = S.ps u i v j fun c e k => w x * Hm k (S.p c e) (S.P c e) x
  rw [f, f, sum_mul_sum, ps, mul_sum]; sstep; rw [mul_sum]; sstep
  --> x✝² : x✝³ ∈ range (S.fn u);  x✝ : x✝¹ ∈ range (S.fn v)
  --> ⊢ w x * (S.fo u x✝³ * Hm (S.fl u + i) (S.ca (S.fc u x✝³)) (S.cx (S.fc u x✝³)) x * (S.fo v x✝¹ * Hm (S.fl v + j) (S.ca (S.fc v x✝¹)) (S.cx (S.fc v x✝¹)) x)) = S.fo u x✝³ * S.fo v x✝¹ * ∑ k ∈ range (S.fl u + i + (S.fl v + j) + 1), S.E (S.fc u x✝³) (S.fc v x✝¹) (S.fl u + i) (S.fl v + j) k * (w x * Hm k (S.p (S.fc u x✝³) (S.fc v x✝¹)) (S.P (S.fc u x✝³) (S.fc v x✝¹)) x)
  rw [mul_mul_mul_comm, Hm_mul (S.pp _ _) (S.hE _ _)]; simp only [p, P]; reorder
def o1 (u i v j : ℕ) (a X : ℝ) : ℝ := ∫ x, gs a X x * (S.f u i x * S.f v j x)
lemma o1_eq (u i v j) {a} (h : 0 ≤ a) (X) : S.o1 u i v j a X = S.ps u i v j fun c e k => cv k (S.p c e) (S.P c e) a X := by
  simp only [o1, S.int _ _ _ _ (gs_bc h X), conv0 _ (S.pp _ _) h]
def e2 (u v w z : ℕ) (a : ℝ) : ℝ := ∫ x, S.o1 u 0 v 0 a x * (S.f w 0 x * S.f z 0 x)
def hh (c e c' e' : ℕ) (a : ℝ) (k : ℕ) : ℝ := √(Real.pi / (S.p c e + a)) * cv k (S.p c' e') (S.P c' e') (S.p c e * a / (S.p c e + a)) (S.P c e)
lemma e2_eq (u v w z) {a} (h : 0 ≤ a) : S.e2 u v w z a = S.ps u 0 v 0 fun c e k => S.ps w 0 z 0 fun c' e' l => (-1) ^ k * S.hh c e c' e' a (k + l) := by
  have r (c e) : 0 ≤ S.p c e * a / (S.p c e + a) := by have := S.pp c e; /-> this : 0 < S.p c e -/ positivity
  have b (c e k) : BC (cv k (S.p c e) (S.P c e) a) := (Hm_bc _ (r c e) _).cm _
  refine (icg fun x => ?_).trans ((S.ps_int u 0 v 0 fun c e k => (b c e k).bi ((S.bi w 0).mul (S.bi z 0))).trans ?_)
  --> x : ℝ
  --> ⊢ S.o1 u 0 v 0 a x * (S.f w 0 x * S.f z 0 x) = S.ps u 0 v 0 fun c e k => cv k (S.p c e) (S.P c e) a x * (S.f w 0 x * S.f z 0 x)
  · rw [S.o1_eq _ _ _ _ h]; simp only [ps]; reorder
  --> ⊢ (S.ps u 0 v 0 fun c e k => ∫ (x : ℝ), cv k (S.p c e) (S.P c e) a x * (S.f w 0 x * S.f z 0 x)) = …
  · congr 1; ext c e k; rw [S.int _ _ _ _ (b c e k)]; congr 1; ext c' e' l
    --> c e k c' e' l : ℕ
    --> ⊢ ∫ (x : ℝ), cv k (S.p c e) (S.P c e) a x * Hm l (S.p c' e') (S.P c' e') x = (-1) ^ k * S.hh c e c' e' a (k + l)
    rw [hh, mul_left_comm, ← conv1 _ _ (r c e) (S.pp _ _)]; /-> ⊢ … = √(Real.pi / (S.p c e + a)) * ∫ (x : ℝ), Hm k (S.p c e * a / (S.p c e + a)) (S.P c e) x * Hm l (S.p c' e') (S.P c' e') x -/ exact int_cm _ fun x => mul_assoc ..
lemma e2_sym (u v w z) {a} (h : 0 ≤ a) : S.e2 u v w z a = S.e2 w z u v a := by
  simp only [e2, o1, ← integral_mul_const]
  --> ⊢ ∫ (x : ℝ) (a_1 : ℝ), gs a x a_1 * (S.f u 0 a_1 * S.f v 0 a_1) * (S.f w 0 x * S.f z 0 x) = ∫ (x : ℝ) (a_1 : ℝ), gs a x a_1 * (S.f w 0 a_1 * S.f z 0 a_1) * (S.f u 0 x * S.f v 0 x)
  rw [integral_integral_swap]
  --> ⊢ ∫ (y : ℝ) (x : ℝ), gs a x y * (S.f u 0 y * S.f v 0 y) * (S.f w 0 x * S.f z 0 x) = …
  · exact icg fun x => icg fun y => by simp only [gs]; /-> x y : ℝ  ⊢ Real.exp (-a * (x - y) ^ 2) * (S.f u 0 x * S.f v 0 x) * (S.f w 0 y * S.f z 0 y) = Real.exp (-a * (y - x) ^ 2) * (S.f w 0 y * S.f z 0 y) * (S.f u 0 x * S.f v 0 x) -/ ring_nf
  --> ⊢ Integrable (uncurry fun x a_1 => …) (volume.prod volume)
  · have b := (gs_bc h 0).comp (g := fun p : ℝ × ℝ => p.2 - p.1) (by fun_prop)
    --> b : BC fun x => gs a 0 (x.2 - x.1)
    refine ((((S.bi w 0).mul (S.bi z 0)).i.mul_prod ((S.bi u 0).mul (S.bi v 0)).i).bdd_mul b.c.aestronglyMeasurable (ae_of_all _ b.b.choose_spec)).congr (ae_of_all _ fun x => ?_)
    --> x : ℝ × ℝ
    --> ⊢ (fun x => gs a 0 (x.2 - x.1) * (S.f w 0 x.1 * S.f z 0 x.1 * (S.f u 0 x.2 * S.f v 0 x.2))) x = uncurry (fun x a_1 => …) x
    simp only [uncurry, gs, sub_zero]; /-> ⊢ Real.exp (-a * (x.2 - x.1) ^ 2) * … = Real.exp (-a * (x.2 - x.1) ^ 2) * (S.f u 0 x.2 * S.f v 0 x.2) * (S.f w 0 x.1 * S.f z 0 x.1) -/ ring
lemma e2_l (u v w z a) : S.e2 u v w z a = S.e2 v u w z a := by simp only [e2, o1, mul_comm (S.f u 0 _)]
lemma e2_r (u v w z a) : S.e2 u v w z a = S.e2 u v z w a := by simp only [e2, mul_comm (S.f w 0 _)]
def Par (u e : ℕ) : Prop := ∀ x, S.f u 0 (-x) = (-1) ^ e * S.f u 0 x
lemma e2_par {u v w z i j k l} (a) (h1 : S.Par u i) (h2 : S.Par v j) (h3 : S.Par w k) (h4 : S.Par z l) (o : (i + j + k + l) % 2 = 1) : S.e2 u v w z a = 0 := by
  have e (x) : S.o1 u 0 v 0 a (-x) = (-1) ^ (i + j) * S.o1 u 0 v 0 a x := by
    rw [o1, ← integral_neg_eq_self]; /-> ⊢ ∫ (x_1 : ℝ), gs a (-x) (-x_1) * (S.f u 0 (-x_1) * S.f v 0 (-x_1)) = (-1) ^ (i + j) * S.o1 u 0 v 0 a x -/ exact int_cm _ fun y => by rw [h1, h2]; simp only [gs]; /-> y : ℝ  ⊢ Real.exp (-a * (-y - -x) ^ 2) * ((-1) ^ i * S.f u 0 y * ((-1) ^ j * S.f v 0 y)) = (-1) ^ (i + j) * (Real.exp (-a * (y - x) ^ 2) * (S.f u 0 y * S.f v 0 y)) -/ ring_nf
  have : S.e2 u v w z a = (-1) ^ (i + j + k + l) * S.e2 u v w z a := by
    nth_rw 1 [e2, ← integral_neg_eq_self]; /-> ⊢ ∫ (x : ℝ), S.o1 u 0 v 0 a (-x) * (S.f w 0 (-x) * S.f z 0 (-x)) = (-1) ^ (i + j + k + l) * S.e2 u v w z a -/ exact int_cm _ fun y => by rw [e, h3, h4]; /-> y : ℝ  ⊢ (-1) ^ (i + j) * S.o1 u 0 v 0 a y * ((-1) ^ k * S.f w 0 y * ((-1) ^ l * S.f z 0 y)) = (-1) ^ (i + j + k + l) * (S.o1 u 0 v 0 a y * (S.f w 0 y * S.f z 0 y)) -/ ring
  rw [(Nat.odd_iff.2 o).neg_one_pow] at this; /-> this : S.e2 u v w z a = -1 * S.e2 u v w z a -/ linarith
end Sys
lemma Hm_neg (k a X x) : Hm k a X (-x) = (-1) ^ k * Hm k a (-X) x := by
  induction k using ind2 with
  --> ⊢ Hm 0 a X (-x) = (-1) ^ 0 * Hm 0 a (-X) x
  | z => simp only [Hm0, gs]; /-> ⊢ Real.exp (-a * (-x - X) ^ 2) = (-1) ^ 0 * Real.exp (-a * (x - -X) ^ 2) -/ ring_nf
  --> h1 : Hm k a X (-x) = (-1) ^ k * Hm k a (-X) x
  --> h2 : Hm (k - 1) a X (-x) = (-1) ^ (k - 1) * Hm (k - 1) a (-X) x
  --> ⊢ Hm (k + 1) a X (-x) = (-1) ^ (k + 1) * Hm (k + 1) a (-X) x
  | s k h1 h2 => rw [HmS, HmS, h1, h2]; /-> ⊢ -2 * a * ((-x - X) * ((-1) ^ k * Hm k a (-X) x) + ↑k * ((-1) ^ (k - 1) * Hm (k - 1) a (-X) x)) = (-1) ^ (k + 1) * (-2 * a * ((x - -X) * Hm k a (-X) x + ↑k * Hm (k - 1) a (-X) x)) -/ cases k <;> (try simp only [Nat.add_sub_cancel]) <;> push_cast <;> ring
end BH
end

/-! ## Ana -/
noncomputable section
open Finset MeasureTheory Function
namespace BH
lemma cm_ip {α : Type} [MeasureSpace α] (f g : α → ℝ) (c : ℝ) : ip (fun x => c * f x) g = c * ip f g := int_cm _ fun _ => by ring
def ed (d : Fin 3) : Space := EuclideanSpace.single d 1
def LD (d : Fin 3) (f f' : Space → ℝ) : Prop := ∀ x, HasDerivAt (fun t : ℝ => f (x + t • ed d)) (f' x) 0
section
variable {d : Fin 3} {f f' g g' : Space → ℝ}
lemma LD.cg (h : LD d f f') (e : ∀ x, f' x = g' x) : LD d f g' := funext e ▸ h
lemma LD.mul (h : LD d f f') (k : LD d g g') : LD d (fun x => f x * g x) fun x => f' x * g x + f x * g' x := fun x => by simpa using (h x).fun_mul (k x)
lemma LD.int (h : LD d f f') (a : Integrable f) (b : Integrable f') : ∫ x, f' x = 0 := …  -- left out, as it's much like another proof
lemma LD.at (h : LD d f f') (x : Space) (t : ℝ) : HasDerivAt (fun t : ℝ => f (x + t • ed d)) (f' (x + t • ed d)) t := by
  have := HasDerivAt.comp_sub_const t t ((sub_self t).symm ▸ h (x + t • ed d))
  simpa [sub_smul] using this
end
structure H1 (f : Space → ℝ) (f' : Fin 3 → Space → ℝ) : Prop where
  b : BI f
  d : ∀ d, BI (f' d)
  l : ∀ d, LD d f (f' d)
lemma H1.sub {f f' g g'} (h : H1 f f') (k : H1 g g') : H1 (fun x => f x - g x) fun d x => f' d x - g' d x :=
  ⟨h.b.sub k.b, fun d => (h.d d).sub (k.d d), fun d x => (h.l d x).fun_sub (k.l d x)⟩
lemma LD.lin {d} {f f' : ℕ → Space → ℝ} (h : ∀ a, LD d (f a) (f' a)) (s c) : LD d (lin s c f) (lin s c f') := fun x => HasDerivAt.fun_sum fun a _ => (h a x).const_mul _
def gr (f' : Fin 3 → Space → ℝ) (x : Space) : ℝ := ∑ d, f' d x * f' d x
lemma gr_pos (f x) : 0 ≤ gr f x := sum_nonneg fun _ _ => mul_self_nonneg _
lemma H1.g {f f'} (h : H1 f f') : BI (gr f') := BI.sum _ fun d => (h.d d).mul (h.d d)
def ds (c x : Space) : ℝ := ∑ d, (x d - c d) ^ 2
lemma ds_eq (c x) : ds c x = ‖x - c‖ ^ 2 := by simp [EuclideanSpace.norm_sq_eq, ds]
lemma ds_pos (c x) : 0 ≤ ds c x := by rw [ds_eq]; positivity
def ga (a : ℝ) (c x : Space) : ℝ := Real.exp (-a * ds c x)
def sep (f : Fin 3 → ℝ → ℝ) (x : Space) : ℝ := ∏ d, f d (x d)
lemma ga_sep (a c) : ga a c = sep fun d => gs a (c d) := by ext x; /-> x : Space  ⊢ ga a c x = sep (fun d => gs a (c.ofLp d)) x -/ simp only [ga, ds, mul_sum, Real.exp_sum, sep, gs]
lemma sep_int (f) : ∫ x, sep f x = ∏ d, ∫ t, f d t := by
  rw [← integral_fintype_prod_volume_eq_prod, ← (PiLp.volume_preserving_toLp (Fin 3)).integral_comp (MeasurableEquiv.toLp 2 _).measurableEmbedding]; rfl
lemma sep_bc {f} (h : ∀ d, BC (f d)) : BC (sep f) :=
  have k (d) := (h d).comp (g := fun x : Space => x d) (by fun_prop)
  (((k 0).mul (k 1)).mul (k 2)).cg fun x => by simp [sep, Fin.prod_univ_three]
lemma sep_bi {f} (h : ∀ d, BI (f d)) : BI (sep f) := by
  have := sep_bc fun d => (h d).bc
  --> this : BC (sep f)
  refine ⟨this.c, this.b, ?_⟩
  --> ⊢ Integrable (sep f) volume
  rw [← (PiLp.volume_preserving_toLp (Fin 3)).integrable_comp_emb (MeasurableEquiv.toLp 2 _).measurableEmbedding]
  --> ⊢ Integrable (sep f ∘ WithLp.toLp 2) volume
  exact Integrable.fintype_prod fun d => (h d).i
lemma sep_ld {f g : Fin 3 → ℝ → ℝ} {d} (h : ∀ t, HasDerivAt (f d) (g d t) t) (k : ∀ e ≠ d, g e = f e) : LD d (sep f) (sep g) := fun x => by
  --> ⊢ HasDerivAt (fun t => sep f (x + t • ed d)) (sep g x) 0
  simp only [sep, ← mul_prod_erase univ _ (mem_univ d)]
  --> ⊢ HasDerivAt (fun t => f d ((x + t • ed d).ofLp d) * ∏ x_1 ∈ univ.erase d, f x_1 ((x + t • ed d).ofLp x_1)) (g d (x.ofLp d) * ∏ x_1 ∈ univ.erase d, g x_1 (x.ofLp x_1)) 0
  have e (t : ℝ) : ∏ e ∈ univ.erase d, f e ((x + t • ed d) e) = ∏ e ∈ univ.erase d, g e (x e) := prod_congr rfl fun e he => by
    --> t : ℝ;  e : Fin 3;  he : e ∈ univ.erase d  ⊢ f e ((x + t • ed d).ofLp e) = g e (x.ofLp e)
    have := ne_of_mem_erase he; /-> this : e ≠ d -/ simp [k e this, ed, this]
  simp only [e]; refine HasDerivAt.mul_const ?_ _
  --> ⊢ HasDerivAt (fun t => f d ((x + t • ed d).ofLp d)) (g d (x.ofLp d)) 0
  simpa [ed] using (h (x d + 0)).comp_const_add (x d) 0
lemma ga_bc {a} (h : 0 ≤ a) (c) : BC (ga a c) := ga_sep a c ▸ sep_bc fun _ => gs_bc h _
lemma ga_bi {a} (h : 0 < a) (c) : BI (ga a c) := ga_sep a c ▸ sep_bi fun _ => gs_bi h _
lemma ga_pos (a c x) : 0 < ga a c x := Real.exp_pos _
lemma ga_int (a c) : ∫ x, ga a c x = √(Real.pi / a) ^ 3 := by simp only [ga_sep, sep_int, gs_int, Fin.prod_const]
def mid (p q : ℝ) (P Q : Space) : Space := WithLp.toLp 2 fun d => (p * P d + q * Q d) / (p + q)
lemma ga_mul {p q : ℝ} (h : 0 < p + q) (P Q x) : ga p P x * ga q Q x = ga (p * q / (p + q)) P Q * ga (p + q) (mid p q P Q) x := by
  simp only [ga_sep, sep, ← prod_mul_distrib, gs_mul h, mid]
lemma ga_comm (a x y) : ga a x y = ga a y x := by simp only [ga, ds_eq, norm_sub_rev]
lemma co_ld (c : Space) (d) : LD d (fun x => x d - c d) fun _ => 1 := fun x => by simpa [ed] using (hasDerivAt_id' (0:ℝ)).const_add (x d)
lemma ds_ld (c d) : LD d (ds c) fun x => 2 * (x d - c d) := fun x => by
  --> ⊢ HasDerivAt (fun t => ds c (x + t • ed d)) ((fun x => 2 * (x.ofLp d - c.ofLp d)) x) 0
  have e (t : ℝ) : ds c (x + t • ed d) = ds c x + t * (2 * (x d - c d) + t) := by
    fin_cases d <;> simp [ds, ed, Fin.sum_univ_three] <;> ring
  simp only [e]; /-> ⊢ HasDerivAt (fun t => ds c x + t * (2 * (x.ofLp d - c.ofLp d) + t)) (2 * (x.ofLp d - c.ofLp d)) 0 -/ exact (((hasDerivAt_id' (0:ℝ)).fun_mul ((hasDerivAt_id' (0:ℝ)).const_add _)).const_add _).congr_deriv (by simp)
lemma field {w w'} (h : H1 w w') {J J' : Fin 3 → Space → ℝ} (l : ∀ d, LD d (J d) (J' d)) (a : ∀ d, BI fun x => J d x * w x) (b : ∀ d, BI fun x => J' d x * w x)
    {F : Space → ℝ} (i : Integrable F) (κ : ℝ) (le : ∀ x, κ * ∑ d, (J' d x * w x * w x + 2 * (J d x * w x * w' d x)) ≤ F x) : 0 ≤ ∫ x, F x := by
  have k (d) := ((b d).mul h.b).add (((a d).mul (h.d d)).cm 2)
  --> k : ∀ (d : Fin 3), BI fun x => J' d x * w x * w x + 2 * (J d x * w x * w' d x)
  refine le_of_eq_of_le ?_ (integral_mono ((BI.sum _ k).cm κ).i i le)
  --> ⊢ 0 = ∫ (x : Space), κ * ∑ i, (J' i x * w x * w x + 2 * (J i x * w x * w' i x))
  rw [integral_const_mul, isum _ k]; /-> ⊢ 0 = κ * ∑ i, ∫ (x : Space), J' i x * w x * w x + 2 * (J i x * w x * w' i x) -/ exact (mul_eq_zero_of_right _ <| sum_eq_zero fun d _ => ((((l d).mul (h.l d)).mul (h.l d)).cg fun x => by ring).int ((a d).mul h.b).i (k d).i).symm
lemma hardy3 {w w'} (h : H1 w w') (cs : HasCompactSupport w) (c) {e : ℝ} (e0 : 0 < e) : ∫ x, (ds c x + e)⁻¹ * w x * w x ≤ ∫ x, 4 * gr w' x := by
  have p (x) : 0 < ds c x + e := by linarith [ds_pos c x]
  let v x := (ds c x + e)⁻¹
  have vc : Continuous v := Continuous.inv₀ (by unfold ds; fun_prop) fun x => (p x).ne'
  have l (d) : LD d v fun x => -2 * (x d - c d) * v x ^ 2 := fun x => (((ds_ld c d x).add_const e).fun_inv (p _).ne').congr_deriv (by simp [v, div_eq_mul_inv])
  have i := (BI.cs (vc.mul h.b.c) cs.mul_left).mul h.b
  --> i : BI fun x => (v * w) x * w x
  rw [← sub_nonneg, ← integral_sub (h.g.cm 4).i (by exact i.i)]
  --> ⊢ 0 ≤ ∫ (a : Space), 4 * gr w' a - (ds c a + e)⁻¹ * w a * w a
  refine field h (fun d => (co_ld c d).mul (l d))
    (fun d => BI.cs (Continuous.mul (by fun_prop) h.b.c) cs.mul_left) (fun d => BI.cs (Continuous.mul (by fun_prop) h.b.c) cs.mul_left) ((h.g.cm 4).sub i).i (-2) fun x => ?_
  --> x : Space
  --> ⊢ -2 * ∑ d, ((1 * v x + (x.ofLp d - c.ofLp d) * (-2 * (x.ofLp d - c.ofLp d) * v x ^ 2)) * w x * w x + 2 * ((x.ofLp d - c.ofLp d) * v x * w x * w' d x)) ≤ 4 * gr w' x - (ds c x + e)⁻¹ * w x * w x
  have a : 0 ≤ ∑ d, (2 * w' d x + (x d - c d) * v x * w x) ^ 2 + 5 * e * (v x * w x) ^ 2 := by positivity
  have b : v x * (ds c x + e) = 1 := inv_mul_cancel₀ (p x).ne'
  change _ ≤ _ - v x * _ * _
  --> ⊢ … ≤ 4 * gr w' x - v x * w x * w x
  simp only [ds, gr, Fin.sum_univ_three] at a b ⊢
  --> a : 0 ≤ (2 * w' 0 x + (x.ofLp 0 - c.ofLp 0) * v x * w x) ^ 2 + (2 * w' 1 x + (x.ofLp 1 - c.ofLp 1) * v x * w x) ^ 2 + (2 * w' 2 x + (x.ofLp 2 - c.ofLp 2) * v x * w x) ^ 2 + 5 * e * (v x * w x) ^ 2
  --> b : v x * ((x.ofLp 0 - c.ofLp 0) ^ 2 + (x.ofLp 1 - c.ofLp 1) ^ 2 + (x.ofLp 2 - c.ofLp 2) ^ 2 + e) = 1
  --> ⊢ (long)
  linear_combination a + 5 * v x * w x ^ 2 * b
lemma pw_bi (n : ℕ) {a} (h : 0 < a) (c : Space) (d) : BI fun x : Space => (x d - c d) ^ n * ga a c x :=
  (sep_bi fun e => pow_bi (if e = d then n else 0) h (c e)).cg fun x => by simp only [ga_sep, sep, prod_mul_distrib]; /-> ⊢ (∏ x_1, (x.ofLp x_1 - c.ofLp x_1) ^ if x_1 = d then n else 0) * ∏ x_1, gs a (c.ofLp x_1) (x.ofLp x_1) = (x.ofLp d - c.ofLp d) ^ n * ∏ x_1, gs a (c.ofLp x_1) (x.ofLp x_1) -/ simp
lemma dsg_bi {a} (h : 0 < a) (c) : BI fun x => ds c x * ga a c x := (BI.sum univ (pw_bi 2 h c)).cg fun x => (sum_mul ..).symm
/-- The weighted form `∫ p |∇w|²/2 - q w²`. -/
def WF (w : Space → ℝ) (w' : Fin 3 → Space → ℝ) (p q : Space → ℝ) : ℝ := ip p (gr w') / 2 - ip q fun x => w x * w x
lemma cusp {w w'} (h : H1 w w') {a al : ℝ} (a0 : 0 < a) (l0 : 0 ≤ al) (c) {s : Space → ℝ} (bs : BC s) (hs : ∀ x, ds c x * ga a c x ≤ s x) :
    0 ≤ WF w w' s fun x => (3 * al - al * al) / 2 * ga a c x - a * al * s x := by
  have i1 := (bs.bi h.g).i.div_const 2
  --> i1 : Integrable (fun x => s x * gr w' x / 2) volume
  have i2 := ((((ga_bc a0.le c).cm ((3 * al - al * al) / 2)).sub (bs.cm (a * al))).bi (h.b.mul h.b)).i
  --> i2 : Integrable (fun x => ((3 * al - al * al) / 2 * ga a c x - a * al * s x) * (w x * w x)) volume
  rw [WF, ip, ip, ← integral_div, ← integral_sub i1 i2]
  --> ⊢ 0 ≤ ∫ (a_1 : Space), s a_1 * gr w' a_1 / 2 - ((3 * al - al * al) / 2 * ga a c a_1 - a * al * s a_1) * (w a_1 * w a_1)
  have l (d) : LD d (ga a c) fun x => -2 * a * (x d - c d) * ga a c x := fun x => ((ds_ld c d x).const_mul (-a)).exp.congr_deriv (by simp [ga]; /-> d : Fin 3;  x : Space  ⊢ Real.exp (-(a * ds c x)) * (a * (2 * (x.ofLp d - c.ofLp d))) = 2 * a * (x.ofLp d - c.ofLp d) * Real.exp (-(a * ds c x)) -/ ring)
  refine field h (fun d => (co_ld c d).mul (l d)) (fun d => ((pw_bi 1 a0 c d).mul h.b).cg fun x => by ring)
    (fun d => (((ga_bi a0 c).sub ((pw_bi 2 a0 c d).cm (2 * a))).mul h.b).cg fun x => by ring) (i1.sub i2) (-al / 2) fun x => ?_
  --> x : Space
  --> ⊢ -al / 2 * ∑ d, ((1 * ga a c x + (x.ofLp d - c.ofLp d) * (-2 * a * (x.ofLp d - c.ofLp d) * ga a c x)) * w x * w x + 2 * ((x.ofLp d - c.ofLp d) * ga a c x * w x * w' d x)) ≤ s x * gr w' x / 2 - ((3 * al - al * al) / 2 * ga a c x - a * al * s x) * (w x * w x)
  have g := ga_pos a c x; have g' := gr_pos w' x
  --> g : 0 < ga a c x;  g' : 0 ≤ gr w' x
  have A := mul_le_mul_of_nonneg_right (hs x) (show 0 ≤ gr w' x / 2 + a * al * w x ^ 2 by positivity)
  --> A : ds c x * ga a c x * (gr w' x / 2 + a * al * w x ^ 2) ≤ s x * (gr w' x / 2 + a * al * w x ^ 2)
  have B : 0 ≤ ga a c x / 2 * ((∑ d, (x d - c d) * w' d x + al * w x) ^ 2 + (∑ d, ∑ e, ((x d - c d) * w' e x - (x e - c e) * w' d x) ^ 2) / 2) := by positivity
  simp only [ds, gr, Fin.sum_univ_three] at A B ⊢
  --> A : ((x.ofLp 0 - c.ofLp 0) ^ 2 + (x.ofLp 1 - c.ofLp 1) ^ 2 + (x.ofLp 2 - c.ofLp 2) ^ 2) * ga a c x * ((w' 0 x * w' 0 x + w' 1 x * w' 1 x + w' 2 x * w' 2 x) / 2 + a * al * w x ^ 2) ≤ s x * ((w' 0 x * w' 0 x + w' 1 x * w' 1 x + w' 2 x * w' 2 x) / 2 + a * al * w x ^ 2)
  --> ⊢ (long)
  linear_combination A + B
section
variable {α β : Type} [MetricSpace α] [SecondCountableTopology α] [MeasureSpace α] [BorelSpace α] [SFinite (volume : Measure α)]
  [MetricSpace β] [SecondCountableTopology β] [MeasureSpace β] [BorelSpace β] [SFinite (volume : Measure β)]
lemma ip_add {r f g : α → ℝ} (h : BI r) (a : BC f) (b : BC g) : ip r (fun x => f x + g x) = ip r f + ip r g := by
  simp only [ip_comm r]; simp only [ip, add_mul]; /-> ⊢ ∫ (x : α), f x * r x + g x * r x = (∫ (x : α), f x * r x) + ∫ (x : α), g x * r x -/ exact integral_add (a.bi h).i (b.bi h).i
lemma ip_sub {r f g : α → ℝ} (h : BI r) (a : BC f) (b : BC g) : ip r (fun x => f x - g x) = ip r f - ip r g := by
  simp only [ip_comm r]; simp only [ip, sub_mul]; /-> ⊢ ∫ (x : α), f x * r x - g x * r x = (∫ (x : α), f x * r x) - ∫ (x : α), g x * r x -/ exact integral_sub (a.bi h).i (b.bi h).i
lemma ip_mono {r f g : α → ℝ} (h : BI r) (p : ∀ x, 0 ≤ r x) (a : BC f) (b : BC g) (l : ∀ x, f x ≤ g x) : ip r f ≤ ip r g := by
  simp only [ip_comm r]; /-> ⊢ ip f r ≤ ip g r -/ exact integral_mono (a.bi h).i (b.bi h).i fun x => mul_le_mul_of_nonneg_right (l x) (p x)
lemma ip_sum {r : α → ℝ} {ι : Type} {f : ι → α → ℝ} (h : BI r) (a : ∀ i, BC (f i)) (s : Finset ι) : ip r (fun x => ∑ i ∈ s, f i x) = ∑ i ∈ s, ip r (f i) := by
  simp only [ip_comm r]; simp only [ip, sum_mul]; /-> ⊢ ∫ (x : α), ∑ i ∈ s, f i x * r x = ∑ x ∈ s, ∫ (x_1 : α), f x x_1 * r x_1 -/ exact isum _ fun i => (a i).bi h
structure Dens (r : α → ℝ) : Prop where
  b : BI r
  p : ∀ x, 0 ≤ r x
  o : ∫ x, r x = 1
lemma Dens.var {r f : α → ℝ} (h : Dens r) (a : BC f) (m : ℝ) : ip r (fun x => (f x - m) * (f x - m)) = ip r (fun x => f x * f x) - 2 * m * ip r f + m * m := by
  rw [show (fun x => (f x - m) * (f x - m)) = fun x => (f x * f x - 2 * m * f x) + m * m by ext; ring, ip_add h.b ((a.mul a).sub (a.cm _)) (BC.const _), ip_sub h.b (a.mul a) (a.cm _), ip_cm]
  --> ⊢ (… + ip r fun x => m * m) = (ip r fun x => f x * f x) - 2 * m * ip r f + m * m
  congr 1; /-> ⊢ (ip r fun x => m * m) = m * m -/ rw [ip, integral_mul_const, h.o, one_mul]
lemma Dens.jen {r f : α → ℝ} (h : Dens r) (a : BC f) : ip r f * ip r f ≤ ip r fun x => f x * f x := by
  have : 0 ≤ ip r fun x => (f x - ip r f) * (f x - ip r f) := integral_nonneg fun x => mul_nonneg (h.p x) (mul_self_nonneg _)
  rw [h.var a] at this; /-> this : 0 ≤ (ip r fun x => f x * f x) - 2 * ip r f * ip r f + ip r f * ip r f -/ linarith
lemma Dens.prod {r : α → ℝ} {s : β → ℝ} (h : Dens r) (k : Dens s) : Dens fun z : α × β => r z.1 * s z.2 :=
  have := (h.b.bc.comp continuous_fst).mul (k.b.bc.comp (continuous_snd (X := α)))
  ⟨⟨this.c, this.b, h.b.i.mul_prod k.b.i⟩, fun _ => mul_nonneg (h.p _) (k.p _), (integral_prod_mul r s).trans (by rw [h.o, k.o, one_mul])⟩
lemma Dens.par {s : β → ℝ} (k : Dens s) {F : α × β → ℝ} (a : BC F) : BC fun x => ip s fun y => F (x, y) := by
  obtain ⟨C, hC⟩ := a.b
  --> C : ℝ;  hC : ∀ (x : α × β), |F x| ≤ C
  have l (x y) : ‖s y * F (x, y)‖ ≤ C * |s y| := by rw [norm_mul, mul_comm]; /-> ⊢ ‖F (x, y)‖ * ‖s y‖ ≤ C * |s y| -/ exact mul_le_mul_of_nonneg_right (hC _) (abs_nonneg _)
  have := a.c; have := k.b.c
  --> this✝ : Continuous F;  this : Continuous s
  exact ⟨continuous_of_dominated (fun x => Continuous.aestronglyMeasurable (by fun_prop)) (fun x => ae_of_all _ (l x)) (k.b.abs.cm C).i (ae_of_all _ fun y => by fun_prop), _,
    fun x => norm_integral_le_of_norm_le (k.b.abs.cm C).i (ae_of_all _ (l x))⟩
def PI (r F G : α → ℝ) : Prop := ip r (fun x => F x * F x) - ip r F * ip r F ≤ ip r G
lemma PI.prod {r : α → ℝ} {s : β → ℝ} (h : Dens r) (k : Dens s) {F G H : α × β → ℝ} (f : BC F) (g : BC G) (hh : BC H)
    (p1 : ∀ y, PI r (fun x => F (x, y)) fun x => G (x, y)) (p2 : ∀ x, PI s (fun y => F (x, y)) fun y => H (x, y)) :
    PI (fun z : α × β => r z.1 * s z.2) F fun z => G z + H z := by
  have i {F : α × β → ℝ} (f : BC F) : Integrable fun z : α × β => r z.1 * s z.2 * F z := ((f.bi (h.prod k).b).cg fun _ => mul_comm _ _).i
  have f1 {F : α × β → ℝ} (f : BC F) : ip (fun z : α × β => r z.1 * s z.2) F = ip r fun x => ip s fun y => F (x, y) :=
    (integral_prod _ (i f)).trans (icg fun x => int_cm _ fun y => mul_assoc _ _ _)
  have f2 {F : α × β → ℝ} (f : BC F) : ip (fun z : α × β => r z.1 * s z.2) F = ip s fun y => ip r fun x => F (x, y) :=
    (integral_prod_symm _ (i f)).trans (icg fun x => int_cm _ fun y => by dsimp only; /-> f✝ : BC F✝;  p1 : ∀ (y : β), PI r (fun x => F✝ (x, y)) fun x => G (x, y);  p2 : ∀ (x : α), PI s (fun y => F✝ (x, y)) fun y => H (x, y);  x : β;  y : α  ⊢ r y * s x * F (y, x) = s x * (r y * F (y, x)) -/ ring)
  have pr {F : α × β → ℝ} (f : BC F) : BC fun y => ip r fun x => F (x, y) := h.par (f.comp continuous_swap)
  have A := k.par f; have B := pr f
  --> A : BC fun x => ip s fun y => F (x, y);  B : BC fun y => ip r fun x => F (x, y)
  have D := f.sub (B.comp continuous_snd)
  --> D : BC fun x => F x - ip r fun x_1 => F (x_1, x.2)
  have e1 := ip_mono h.b h.p ((k.par (f.mul f)).sub (A.mul A)) (k.par hh) p2
  --> e1 : (ip r fun x => (ip s fun y => F (x, y) * F (x, y)) - (ip s fun y => F (x, y)) * ip s fun y => F (x, y)) ≤ ip r fun x => ip s fun y => H (x, y)
  rw [ip_sub h.b (k.par (f.mul f)) (A.mul A), ← f1 hh, ← f1 (f.mul f)] at e1
  --> e1 : ((ip (fun z => r z.1 * s z.2) fun x => F x * F x) - ip r fun x => …) ≤ ip (fun z => r z.1 * s z.2) H
  have A' := A.sub (BC.const (ip (fun z : α × β => r z.1 * s z.2) F))
  --> A' : BC fun x => (ip s fun y => F (x, y)) - ip (fun z => r z.1 * s z.2) F
  have e2 := ip_mono h.b h.p (A'.mul A') (k.par (D.mul D)) fun x => by
    --> x : α
    --> ⊢ ((ip s fun y => F (x, y)) - ip (fun z => r z.1 * s z.2) F) * ((ip s fun y => F (x, y)) - ip (fun z => r z.1 * s z.2) F) ≤ ip s fun y => (F (x, y) - ip r fun x_1 => F (x_1, (x, y).2)) * (F (x, y) - ip r fun x_1 => F (x_1, (x, y).2))
    have c := f.comp (Continuous.prodMk_right x)
    --> c : BC fun x_1 => F (x, x_1)
    have := k.jen (c.sub B); /-> this : ((ip s fun x_1 => F (x, x_1) - ip r fun x => F (x, x_1)) * ip s fun x_1 => F (x, x_1) - ip r fun x => F (x, x_1)) ≤ ip s fun x_1 => (F (x, x_1) - ip r fun x => F (x, x_1)) * (F (x, x_1) - ip r fun x => F (x, x_1)) -/ rwa [ip_sub k.b c B, ← f2 f] at this
  --> e2 : (ip r fun x => ((ip s fun y => F (x, y)) - ip (fun z => r z.1 * s z.2) F) * ((ip s fun y => F (x, y)) - ip (fun z => r z.1 * s z.2) F)) ≤ ip r fun x => ip s fun y => (F (x, y) - ip r fun x_1 => F (x_1, (x, y).2)) * (F (x, y) - ip r fun x_1 => F (x_1, (x, y).2))
  rw [h.var A, ← f1 f, ← f1 (D.mul D), f2 (D.mul D)] at e2
  --> e2 : (ip r fun x => (ip s fun y => F (x, y)) * ip s fun y => F (x, y)) - 2 * ip (fun z => r z.1 * s z.2) F * ip (fun z => r z.1 * s z.2) F + ip (fun z => r z.1 * s z.2) F * ip (fun z => r z.1 * s z.2) F ≤ ip s fun y => ip r fun x => …
  have e3 := ip_mono k.b k.p (pr (D.mul D)) (pr g) fun y => by
    --> y : β
    --> ⊢ (ip r fun x => (F (x, y) - ip r fun x_1 => F (x_1, (x, y).2)) * (F (x, y) - ip r fun x_1 => F (x_1, (x, y).2))) ≤ ip r fun x => G (x, y)
    have := p1 y; unfold PI at this; dsimp only at this ⊢; rw [h.var (f.comp (Continuous.prodMk_left y))]; /-> this : ((ip r fun x => F (x, y) * F (x, y)) - (ip r fun x => F (x, y)) * ip r fun x => F (x, y)) ≤ ip r fun x => G (x, y)  ⊢ (((ip r fun x => F (x, y) * F (x, y)) - (2 * ip r fun x => F (x, y)) * ip r fun x => F (x, y)) + (ip r fun x => F (x, y)) * ip r fun x => F (x, y)) ≤ ip r fun x => G (x, y) -/ linarith
  --> e3 : (ip s fun y => ip r fun x => (F (x, y) - ip r fun x_1 => F (x_1, (x, y).2)) * (F (x, y) - ip r fun x_1 => F (x_1, (x, y).2))) ≤ ip s fun y => ip r fun x => G (x, y)
  rw [← f2 g] at e3
  --> e3 : … ≤ ip (fun z => r z.1 * s z.2) G
  rw [PI, ip_add (h.prod k).b g hh]; /-> ⊢ (ip (fun z => r z.1 * s z.2) fun x => F x * F x) - ip (fun z => r z.1 * s z.2) F * ip (fun z => r z.1 * s z.2) F ≤ ip (fun z => r z.1 * s z.2) G + ip (fun z => r z.1 * s z.2) H -/ linarith
end
def gn (a X x : ℝ) : ℝ := (√(Real.pi / a))⁻¹ * gs a X x
lemma gn_dens {a} (h : 0 < a) (X) : Dens (gn a X) :=
  ⟨(gs_bi h X).cm _, fun x => mul_nonneg (by positivity) (gs_pos ..).le, by simp only [gn]; /-> ⊢ ∫ (x : ℝ), (√(Real.pi / a))⁻¹ * gs a X x = 1 -/ rw [integral_const_mul, gs_int, inv_mul_cancel₀ (by positivity)]⟩
lemma poin1 {a} (h : 0 < a) (X) {f f' : ℝ → ℝ} (b : BC f) (b' : BC f') (d : ∀ x, HasDerivAt f (f' x) x) : PI (gn a X) f fun x => (2 * a)⁻¹ * (f' x * f' x) := by
  have q := b'.mul b'
  --> q : BC fun x => f' x * f' x
  let H x := ∫ t in X..x, f' t * f' t
  have dH (x) : HasDerivAt H (f' x * f' x) x := (q.c.integral_hasStrictDerivAt X x).hasDerivAt
  have cH : Continuous H := continuous_iff_continuousAt.2 fun x => (dH x).continuousAt
  obtain ⟨C, hC⟩ := q.b
  --> C : ℝ;  hC : ∀ (x : ℝ), |f' x * f' x| ≤ C
  have bH (x) : ‖H x‖ ≤ C * |x - X| := intervalIntegral.norm_integral_le_of_norm_le_const fun t _ => hC t
  have iH (n : ℕ) : Integrable fun x => (x - X) ^ n * gs a X x * H x :=
    ((pow_bi (n + 1) h X).abs.cm C).i.mono' ((pow_bi n h X).c.mul cH).aestronglyMeasurable (ae_of_all _ fun x => by
      --> n : ℕ;  x : ℝ  ⊢ ‖(x - X) ^ n * gs a X x * H x‖ ≤ C * |(x - X) ^ (n + 1) * gs a X x|
      rw [norm_mul]; refine (mul_le_mul_of_nonneg_left (bH x) (norm_nonneg _)).trans_eq ?_
      --> ⊢ ‖(x - X) ^ n * gs a X x‖ * (C * |x - X|) = C * |(x - X) ^ (n + 1) * gs a X x|
      simp only [Real.norm_eq_abs, abs_mul, abs_pow]; /-> ⊢ |x - X| ^ n * |gs a X x| * (C * |x - X|) = C * (|x - X| ^ (n + 1) * |gs a X x|) -/ ring)
  have cs (x) : (f x - f X) * (f x - f X) ≤ (x - X) * H x := by
    rcases eq_or_ne x X with rfl | n
    --> bH : ∀ (x_1 : ℝ), ‖H x_1‖ ≤ C * |x_1 - x|
    --> iH : ∀ (n : ℕ), Integrable (fun x_1 => (x_1 - x) ^ n * gs a x x_1 * H x_1) volume
    --> ⊢ (f x - f x) * (f x - f x) ≤ (x - x) * H x
    · simp
    --> n : x ≠ X
    obtain ⟨k, hk⟩ : ∃ k, f x = f X + k * (x - X) := ⟨(f x - f X) / (x - X), by field_simp [sub_ne_zero.2 n]; /-> ⊢ f x = f X + (f x - f X) -/ ring⟩
    have m := monotone_of_hasDerivAt_nonneg (fun x => ((dH x).fun_sub ((d x).const_mul (2 * k))).fun_add ((hasDerivAt_id' x).const_mul (k * k))) fun x => by dsimp; /-> n : x✝ ≠ X;  hk : f x✝ = f X + k * (x✝ - X)  ⊢ 0 ≤ f' x * f' x - 2 * k * f' x + k * k * 1 -/ nlinarith [sq_nonneg (f' x - k)]
    --> m : Monotone fun i => H i - 2 * k * f i + k * k * i
    have z : H X = 0 := intervalIntegral.integral_same
    rcases le_total x X with l | l <;> have t := mul_le_mul_of_nonneg_left (m l) (sub_nonneg.2 l) <;> simp only [z, hk] at t ⊢ <;> linarith
  have i0 := ((q.bi (gs_bi h X)).cg fun _ => mul_comm _ _).i
  --> i0 : Integrable (fun x => gs a X x * (f' x * f' x)) volume
  have e := integral_eq_zero_of_hasDerivAt_of_integrable (f' := fun x => gs a X x * (f' x * f' x) - 2 * a * ((x - X) ^ 1 * gs a X x * H x)) (fun x => ((gs_d a X x).fun_mul (dH x)).congr_deriv (by ring)) (i0.sub ((iH 1).const_mul _)) (by simpa using iH 0)
  --> e : ∫ (x : ℝ), gs a X x * (f' x * f' x) - 2 * a * ((x - X) ^ 1 * gs a X x * H x) = 0
  rw [integral_sub i0 ((iH 1).const_mul _), integral_const_mul, sub_eq_zero] at e
  --> e : ∫ (a_1 : ℝ), gs a X a_1 * (f' a_1 * f' a_1) = 2 * a * ∫ (a_1 : ℝ), (a_1 - X) ^ 1 * gs a X a_1 * H a_1
  have c := b.sub (BC.const (f X))
  --> c : BC fun x => f x - f X
  have l : ip (gs a X) (fun x => (f x - f X) * (f x - f X)) ≤ (2 * a)⁻¹ * ip (gs a X) fun x => f' x * f' x := by
    rw [ip, ip, e, inv_mul_cancel_left₀ (by positivity)]
    --> ⊢ ∫ (x : ℝ), gs a X x * ((f x - f X) * (f x - f X)) ≤ ∫ (a_1 : ℝ), (a_1 - X) ^ 1 * gs a X a_1 * H a_1
    exact integral_mono (((c.mul c).bi (gs_bi h X)).cg fun _ => mul_comm _ _).i (iH 1) fun x => by have := mul_le_mul_of_nonneg_left (cs x) (gs_pos a X x).le; dsimp only; /-> x : ℝ;  this : gs a X x * ((f x - f X) * (f x - f X)) ≤ gs a X x * ((x - X) * H x)  ⊢ gs a X x * ((f x - f X) * (f x - f X)) ≤ (x - X) ^ 1 * gs a X x * H x -/ linarith
  have s (F) : ip (gn a X) F = (√(Real.pi / a))⁻¹ * ip (gs a X) F := int_cm _ fun _ => mul_assoc _ _ _
  have l := mul_le_mul_of_nonneg_left l (show 0 ≤ (√(Real.pi / a))⁻¹ by positivity)
  --> l : ((√(Real.pi / a))⁻¹ * ip (gs a X) fun x => (f x - f X) * (f x - f X)) ≤ (√(Real.pi / a))⁻¹ * ((2 * a)⁻¹ * ip (gs a X) fun x => f' x * f' x)
  rw [mul_left_comm, ← s, ← s, (gn_dens h X).var b] at l
  --> l : (ip (gn a X) fun x => f x * f x) - 2 * f X * ip (gn a X) f + f X * f X ≤ (2 * a)⁻¹ * ip (gn a X) fun x => f' x * f' x
  rw [PI, ip_cm]; /-> ⊢ (ip (gn a X) fun x => f x * f x) - ip (gn a X) f * ip (gn a X) f ≤ (2 * a)⁻¹ * ip (gn a X) fun x => f' x * f' x -/ nlinarith [sq_nonneg (f X - ip (gn a X) f)]
def mk3 (z : ℝ × ℝ × ℝ) : Space := !₂[z.1, z.2.1, z.2.2]
lemma mk3_int (F : Space → ℝ) : ∫ z, F (mk3 z) = ∫ x, F x := …  -- left out, as it's proved elsewhere
lemma poin {w w'} (h : H1 w w') {a} (a0 : 0 < a) (c) : 0 ≤ WF w w' (ga a c) (fun x => a * ga a c x) + a / √(Real.pi / a) ^ 3 * ip (ga a c) w ^ 2 := by
  have cm : Continuous mk3 := by unfold mk3; /-> ⊢ Continuous fun z => !₂[z.1, z.2.1, z.2.2] -/ fun_prop
  have D (d) := gn_dens a0 (c d)
  --> D : ∀ (d : Fin 3), Dens (gn a (c.ofLp d))
  have b := h.b.bc.comp cm
  --> b : BC fun x => w (mk3 x)
  have b' (d) := (h.d d).bc.comp cm
  --> b' : ∀ (d : Fin 3), BC fun x => w' d (mk3 x)
  have q (d) := ((b' d).mul (b' d)).cm (2 * a)⁻¹
  --> q : ∀ (d : Fin 3), BC fun x => (2 * a)⁻¹ * (w' d (mk3 x) * w' d (mk3 x))
  have P (d) (v : ℝ → Space) (e : ∀ t, v 0 + t • ed d = v t) : PI (gn a (c d)) (fun t => w (v t)) fun t => (2 * a)⁻¹ * (w' d (v t) * w' d (v t)) := by
    have cv : Continuous v := by rw [← funext e]; /-> ⊢ Continuous fun x => v 0 + x • ed d -/ fun_prop
    exact poin1 a0 _ (h.b.bc.comp cv) ((h.d d).bc.comp cv) fun t => by simpa only [e] using (h.l d).at (v 0) t
  have := PI.prod (D 0) ((D 1).prod (D 2)) b (q 0) ((q 1).add (q 2)) (fun y => P 0 _ fun t => by ext d; fin_cases d <;> simp [mk3, ed]) fun x =>
    have k := Continuous.prodMk_right (Y := ℝ × ℝ) x
    PI.prod (D 1) (D 2) (b.comp k) ((q 1).comp k) ((q 2).comp k) (fun y => P 1 _ fun t => by ext d; fin_cases d <;> simp [mk3, ed]) fun y => P 2 _ fun t => by ext d; /-> x : ℝ;  k : Continuous fun y => (x, y);  y t : ℝ;  d : Fin 3  ⊢ (mk3 (x, y, 0) + t • ed 2).ofLp d = (mk3 (x, y, t)).ofLp d -/ fin_cases d <;> simp [mk3, ed]
  --> this : PI (fun z => gn a (c.ofLp 0) z.1 * (gn a (c.ofLp 1) z.2.1 * gn a (c.ofLp 2) z.2.2)) (fun x => w (mk3 x)) fun z => (2 * a)⁻¹ * (w' 0 (mk3 z) * w' 0 (mk3 z)) + ((2 * a)⁻¹ * (w' 1 (mk3 z) * w' 1 (mk3 z)) + (2 * a)⁻¹ * (w' 2 (mk3 z) * w' 2 (mk3 z)))
  have s (F : Space → ℝ) : ip (fun z : ℝ × ℝ × ℝ => gn a (c 0) z.1 * (gn a (c 1) z.2.1 * gn a (c 2) z.2.2)) (fun z => F (mk3 z)) = (√(Real.pi / a) ^ 3)⁻¹ * ip (ga a c) F := by
    rw [ip, ip, ← mk3_int]; /-> ⊢ ∫ (x : ℝ × ℝ × ℝ), gn a (c.ofLp 0) x.1 * (gn a (c.ofLp 1) x.2.1 * gn a (c.ofLp 2) x.2.2) * F (mk3 x) = (√(Real.pi / a) ^ 3)⁻¹ * ∫ (z : ℝ × ℝ × ℝ), ga a c (mk3 z) * F (mk3 z) -/ exact int_cm _ fun z => by simp only [gn, ga_sep, sep, Fin.prod_univ_three]; generalize √(Real.pi / a) = u; simp [mk3]; /-> z : ℝ × ℝ × ℝ;  u : ℝ  ⊢ u⁻¹ * gs a (c.ofLp 0) z.1 * (u⁻¹ * gs a (c.ofLp 1) z.2.1 * (u⁻¹ * gs a (c.ofLp 2) z.2.2)) * F !₂[z.1, z.2.1, z.2.2] = (u ^ 3)⁻¹ * (gs a (c.ofLp 0) z.1 * gs a (c.ofLp 1) z.2.1 * gs a (c.ofLp 2) z.2.2 * F !₂[z.1, z.2.1, z.2.2]) -/ ring
  rw [PI, s w, s fun x => w x * w x, s fun x => (2 * a)⁻¹ * (w' 0 x * w' 0 x) + ((2 * a)⁻¹ * (w' 1 x * w' 1 x) + (2 * a)⁻¹ * (w' 2 x * w' 2 x))] at this
  --> this : ((√(Real.pi / a) ^ 3)⁻¹ * ip (ga a c) fun x => w x * w x) - (√(Real.pi / a) ^ 3)⁻¹ * ip (ga a c) w * ((√(Real.pi / a) ^ 3)⁻¹ * ip (ga a c) w) ≤ (√(Real.pi / a) ^ 3)⁻¹ * ip (ga a c) fun x => (2 * a)⁻¹ * (w' 0 x * w' 0 x) + ((2 * a)⁻¹ * (w' 1 x * w' 1 x) + (2 * a)⁻¹ * (w' 2 x * w' 2 x))
  simp only [← mul_add, ← add_assoc, ip_cm] at this
  --> this : … ≤ (√(Real.pi / a) ^ 3)⁻¹ * ((2 * a)⁻¹ * ip (ga a c) fun x => w' 0 x * w' 0 x + w' 1 x * w' 1 x + w' 2 x * w' 2 x)
  rw [WF, cm_ip]; unfold gr; simp only [Fin.sum_univ_three]
  --> ⊢ 0 ≤ ((ip (ga a c) fun x => w' 0 x * w' 0 x + w' 1 x * w' 1 x + w' 2 x * w' 2 x) / 2 - a * ip (ga a c) fun x => w x * w x) + …
  have z : 0 < √(Real.pi / a) ^ 3 := by positivity
  generalize √(Real.pi / a) ^ 3 = u at *
  --> u : ℝ;  s : ∀ (F : Space → ℝ), … = u⁻¹ * ip (ga a c) F
  --> this : (u⁻¹ * ip (ga a c) fun x => w x * w x) - u⁻¹ * ip (ga a c) w * (u⁻¹ * ip (ga a c) w) ≤ u⁻¹ * …
  --> z : 0 < u  ⊢ 0 ≤ … + a / u * ip (ga a c) w ^ 2
  refine (mul_nonneg (mul_pos a0 z).le (sub_nonneg.2 this)).trans_eq ?_
  --> ⊢ a * u * (u⁻¹ * ((2 * a)⁻¹ * ip (ga a c) …) - ((u⁻¹ * ip (ga a c) fun x => w x * w x) - u⁻¹ * ip (ga a c) w * (u⁻¹ * ip (ga a c) w))) = ((ip (ga a c) fun x => w' 0 x * w' 0 x + w' 1 x * w' 1 x + w' 2 x * w' 2 x) / 2 - a * ip (ga a c) fun x => w x * w x) + a / u * ip (ga a c) w ^ 2
  generalize ip (ga a c) (fun x => w x * w x) = A
  --> A : ℝ  ⊢ a * u * (… - (u⁻¹ * A - …)) = … - a * A + a / u * ip (ga a c) w ^ 2
  generalize ip (ga a c) (fun x => w' 0 x * w' 0 x + w' 1 x * w' 1 x + w' 2 x * w' 2 x) = B
  --> B : ℝ  ⊢ a * u * (u⁻¹ * ((2 * a)⁻¹ * B) - …) = B / 2 - a * A + a / u * ip (ga a c) w ^ 2
  field_simp; /-> ⊢ u * B - a * 2 * (u * A - ip (ga a c) w ^ 2) = u * (B - a * 2 * A) + a * 2 * ip (ga a c) w ^ 2 -/ ring
end BH
end

/-! ## Cont -/
noncomputable section
open Finset MeasureTheory Function Filter Topology
namespace BH
def pd (F : Conf → ℝ) (i : Fin 10) (d : Fin 3) (x : Conf) : ℝ := fderiv ℝ F x (Pi.single i (ed d))
def kin (F : Conf → ℝ) (i : Fin 10) (x : Conf) : ℝ := ∑ d, pd F i d x * pd F i d x
lemma pd_ld {F : Conf → ℝ} (h : ContDiff ℝ (⊤ : ℕ∞) F) (x i d) : LD d (fun y => F (update x i y)) fun y => pd F i d (update x i y) := fun y => by
  --> ⊢ HasDerivAt (fun t => (fun y => F (update x i y)) (y + t • ed d)) ((fun y => pd F i d (update x i y)) y) 0
  have := ((h.differentiable (by simp) (update x i y)).hasFDerivAt.hasLineDerivAt (Pi.single i (ed d)))
  --> this : HasLineDerivAt ℝ F ((fderiv ℝ F (update x i y)) (Pi.single i (ed d))) (update x i y) (Pi.single i (ed d))
  have e (t : ℝ) : update x i (y + t • ed d) = update x i y + t • (Pi.single i (ed d) : Conf) := by
    funext k; /-> k : Fin 10  ⊢ update x i (y + t • ed d) k = (update x i y + t • Pi.single i (ed d)) k -/ by_cases e : k = i <;> simp [e]
  simp only [e]; /-> ⊢ HasDerivAt (fun t => F (update x i y + t • Pi.single i (ed d))) (pd F i d (update x i y)) 0 -/ exact this
lemma pd_c {F : Conf → ℝ} (h : ContDiff ℝ (⊤ : ℕ∞) F) (i d) : Continuous (pd F i d) := (h.continuous_fderiv (by simp)).clm_apply continuous_const
structure Test (F : Conf → ℝ) : Prop where
  s : ContDiff ℝ (⊤ : ℕ∞) F
  c : HasCompactSupport F
section
variable {F G : Conf → ℝ}
lemma Test.n (h : Test F) : NI F := NI.cs h.s.continuous h.c
lemma Test.d (h : Test F) (i d) : NI (pd F i d) := NI.cs (pd_c h.s i d) (h.c.fderiv_apply ℝ _)
lemma Test.k (h : Test F) (i) : NI (kin F i) := NI.sum _ fun d => (h.d i d).mul (h.d i d)
lemma Test.h1 (h : Test F) (x i) : H1 (fun y => F (update x i y)) fun d y => pd F i d (update x i y) := ⟨h.n.sl x i, fun d => (h.d i d).sl x i, pd_ld h.s x i⟩
lemma Test.hardy (h : Test F) (i) {c : Conf → Space} (cc : Continuous c) (ci : ∀ x y, c (update x i y) = c x) :
    Integrable (fun x => (ds (c x) (x i))⁻¹ * (F x * F x)) ∧ ∫ x, (ds (c x) (x i))⁻¹ * (F x * F x) ≤ 4 * ∫ x, kin F i x := by
  have dc : Continuous fun x : Conf => ds (c x) (x i) := by unfold ds; /-> ⊢ Continuous fun x => ∑ d, ((x i).ofLp d - (c x).ofLp d) ^ 2 -/ fun_prop
  have p (n : ℕ) (x : Conf) : 0 < ds (c x) (x i) + 1 / (n + 1) := by have := ds_pos (c x) (x i); /-> this : 0 ≤ ds (c x) (x i) -/ positivity
  let f (n : ℕ) (x : Conf) := (ds (c x) (x i) + 1 / (n + 1))⁻¹ * F x * F x
  have b (n) : BI (f n) := BI.cs ((((dc.add continuous_const).inv₀ fun x => (p n x).ne').mul h.n.c).mul h.n.c) h.c.mul_left
  have l (n) : ∫ x, f n x ≤ 4 * ∫ x, kin F i x := by
    rw [← integral_const_mul]; refine sl_le i (b n).i ((h.k i).cm 4).i fun x => ?_
    --> x : Fin 10 → Space  ⊢ ∫ (y : Space), f n (update x i y) ≤ ∫ (y : Space), 4 * kin F i (update x i y)
    simp only [f, ci, update_self]
    --> ⊢ ∫ (y : Space), (ds (c x) y + 1 / (↑n + 1))⁻¹ * F (update x i y) * F (update x i y) ≤ …
    exact hardy3 (h.h1 x i) (h.c.comp_isClosedEmbedding (isClosedEmbedding_update x i)) _ (by positivity)
  have z (x : Conf) : 0 ≤ (ds (c x) (x i))⁻¹ * (F x * F x) := mul_nonneg (inv_nonneg.2 (ds_pos ..)) (mul_self_nonneg _)
  have m : AEStronglyMeasurable (fun x => (ds (c x) (x i))⁻¹ * (F x * F x)) volume := (dc.measurable.inv.mul (h.n.mul h.n).c.measurable).aestronglyMeasurable
  have key : ∫⁻ x, ENNReal.ofReal ((ds (c x) (x i))⁻¹ * (F x * F x)) ≤ ENNReal.ofReal (4 * ∫ x, kin F i x) := by
    refine (lintegral_mono fun x => ?_).trans ((lintegral_liminf_le (u := atTop) fun n => (b n).c.measurable.ennreal_ofReal).trans (liminf_le_of_frequently_le' (Frequently.of_forall fun n => ?_)))
    --> x : Conf
    --> ⊢ ENNReal.ofReal ((ds (c x) (x i))⁻¹ * (F x * F x)) ≤ liminf (fun i => ENNReal.ofReal (f i x)) atTop
    · by_cases e : ds (c x) (x i) = 0
      --> e : ds (c x) (x i) = 0
      · simp [e]
      --> e : ¬ds (c x) (x i) = 0
      have := ENNReal.tendsto_ofReal (((((tendsto_one_div_add_atTop_nhds_zero_nat (𝕜 := ℝ)).const_add (ds (c x) (x i))).inv₀ (by simpa)).mul_const (F x)).mul_const (F x))
      --> this : Tendsto (fun a => ENNReal.ofReal ((ds (c x) (x i) + 1 / (↑a + 1))⁻¹ * F x * F x)) atTop (𝓝 (ENNReal.ofReal ((ds (c x) (x i) + 0)⁻¹ * F x * F x)))
      rw [add_zero, mul_assoc] at this; /-> this : Tendsto … atTop (𝓝 (ENNReal.ofReal ((ds (c x) (x i))⁻¹ * (F x * F x)))) -/ exact this.liminf_eq.ge
    --> n : ℕ  ⊢ ∫⁻ (a : Conf), ENNReal.ofReal (f n a) ∂volume ≤ ENNReal.ofReal (4 * ∫ (x : Conf), kin F i x)
    · rw [← ofReal_integral_eq_lintegral_ofReal (b n).i (ae_of_all _ fun x => by simp only [f, mul_assoc]; /-> x : Conf  ⊢ 0 x ≤ (ds (c x) (x i) + 1 / (↑n + 1))⁻¹ * (F x * F x) -/ exact mul_nonneg (inv_nonneg.2 (p n x).le) (mul_self_nonneg _))]
      --> ⊢ ENNReal.ofReal (∫ (x : Conf), f n x) ≤ ENNReal.ofReal (4 * ∫ (x : Conf), kin F i x)
      exact ENNReal.ofReal_le_ofReal (l n)
  refine ⟨⟨m, (hasFiniteIntegral_iff_ofReal (ae_of_all _ z)).2 (key.trans_lt ENNReal.ofReal_lt_top)⟩, ?_⟩
  --> ⊢ ∫ (x : Conf), (ds (c x) (x i))⁻¹ * (F x * F x) ≤ 4 * ∫ (x : Conf), kin F i x
  rw [integral_eq_lintegral_of_nonneg_ae (ae_of_all _ z) m]
  --> ⊢ (∫⁻ (a : Conf), ENNReal.ofReal ((ds (c a) (a i))⁻¹ * (F a * F a)) ∂volume).toReal ≤ 4 * ∫ (x : Conf), kin F i x
  exact ENNReal.toReal_le_of_le_ofReal (mul_nonneg (by norm_num) (integral_nonneg fun x => sum_nonneg fun _ _ => mul_self_nonneg _)) key
def ev (F V : Conf → ℝ) : ℝ := ip (fun x => F x * F x) V
lemma Test.ci (h : Test F) (i) {c : Conf → Space} (cc : Continuous c) (ci : ∀ x y, c (update x i y) = c x) : Integrable fun x => F x * F x * (1 / ‖x i - c x‖) := by
  have := h.n.c
  --> this : Continuous F
  refine ((h.n.mul h.n).i.add (h.hardy i cc ci).1).mono' (Measurable.aestronglyMeasurable (by fun_prop)) (ae_of_all _ fun x => ?_)
  --> x : Conf
  --> ⊢ ‖F x * F x * (1 / ‖x i - c x‖)‖ ≤ ((fun x => F x * F x) + fun x => (ds (c x) (x i))⁻¹ * (F x * F x)) x
  rw [Real.norm_of_nonneg (mul_nonneg (mul_self_nonneg _) (by positivity))]; simp only [Pi.add_apply, ds_eq, one_div, ← inv_pow]
  --> ⊢ F x * F x * ‖x i - c x‖⁻¹ ≤ F x * F x + ‖x i - c x‖⁻¹ ^ 2 * (F x * F x)
  nlinarith [sq_nonneg (F x * (‖x i - c x‖⁻¹ - 1 / 2)), sq_nonneg (F x)]
lemma Test.up (h : Test F) (i) {c : Conf → Space} (cc : Continuous c) (ci : ∀ x y, c (update x i y) = c x) {V} (b : BC V) {η : ℝ} (e0 : 0 ≤ η)
    (l : ∀ x, 1 / ‖x i - c x‖ ≤ V x + η * (ds (c x) (x i))⁻¹) : ev F (fun x => 1 / ‖x i - c x‖) ≤ ev F V + 4 * η * ∫ x, kin F i x := by
  obtain ⟨a, k⟩ := h.hardy i cc ci
  --> a : Integrable (fun x => (ds (c x) (x i))⁻¹ * (F x * F x)) volume
  --> k : ∫ (x : Conf), (ds (c x) (x i))⁻¹ * (F x * F x) ≤ 4 * ∫ (x : Conf), kin F i x
  have v := ((b.bi (h.n.mul h.n).bi).cg fun _ => mul_comm _ _).i
  --> v : Integrable (fun x => F x * F x * V x) volume
  refine (integral_mono (h.ci i cc ci) (v.add (a.const_mul η)) fun x => ?_).trans ?_
  --> x : Conf
  --> ⊢ F x * F x * (1 / ‖x i - c x‖) ≤ ((fun x => F x * F x * V x) + fun x => η * ((ds (c x) (x i))⁻¹ * (F x * F x))) x
  · have := mul_le_mul_of_nonneg_left (l x) (mul_self_nonneg (F x)); simp only [Pi.add_apply]; /-> this : F x * F x * (1 / ‖x i - c x‖) ≤ F x * F x * (V x + η * (ds (c x) (x i))⁻¹)  ⊢ F x * F x * (1 / ‖x i - c x‖) ≤ F x * F x * V x + η * ((ds (c x) (x i))⁻¹ * (F x * F x)) -/ linarith
  --> ⊢ ∫ (x : Conf), ((fun x => F x * F x * V x) + fun x => η * ((ds (c x) (x i))⁻¹ * (F x * F x))) x ≤ …
  · rw [integral_add' v (a.const_mul η), integral_const_mul, ev, ip]; /-> ⊢ (∫ (a : Conf), F a * F a * V a) + η * ∫ (a : Conf), (ds (c a) (a i))⁻¹ * (F a * F a) ≤ (∫ (x : Conf), F x * F x * V x) + 4 * η * ∫ (x : Conf), kin F i x -/ nlinarith
lemma Test.lo (h : Test F) (i) {c : Conf → Space} (cc : Continuous c) (ci : ∀ x y, c (update x i y) = c x) {V} (b : BC V)
    (l : ∀ x, x i ≠ c x → V x ≤ F x * F x * (1 / ‖x i - c x‖)) (iv : Integrable V) : ∫ x, V x ≤ ev F (fun x => 1 / ‖x i - c x‖) := by
  refine integral_mono_ae iv (h.ci i cc ci) (Eventually.mono ?_ l)
  --> ⊢ ∀ᵐ (x : Conf), x i ≠ c x
  have m : MeasurableSet {x : Conf | x i = c x} := (isClosed_eq (continuous_apply i) cc).measurableSet
  simp only [ae_iff, not_not]
  --> ⊢ volume {a | a i = c a} = 0
  rw [← lintegral_indicator_one m]
  --> ⊢ ∫⁻ (a : Conf), {x | x i = c x}.indicator 1 a ∂volume = 0
  refine (lintegral_eq_of_lmarginal_eq {i} (measurable_one.indicator m) (measurable_const (a := 0)) ?_).trans lintegral_zero
  --> ⊢ (∫⋯∫⁻_{i}, {x | x i = c x}.indicator 1) = ∫⋯∫⁻_{i}, fun x => 0
  simp only [lmarginal_singleton]; ext x
  --> x : Fin 10 → Space
  --> ⊢ ∫⁻ (xᵢ : Space), {x | x i = c x}.indicator 1 (update x i xᵢ) ∂volume = ∫⁻ (xᵢ : Space), 0 ∂volume
  exact lintegral_congr_ae ((Measure.ae_ne volume (c x)).mono fun y hy => by simp [ci, hy])
def Zn (A : ℕ) : ℝ := (nuclei.getD A (0, 0)).1
def Rn (A : ℕ) : Space := (nuclei.getD A (0, 0)).2
lemma half_sum (f : Fin 10 → Fin 10 → ℝ) (s : ∀ i j, f i j = f j i) : ∑ i, ∑ j ∈ Iio i, f i j = (∑ j, ∑ i ∈ univ.erase j, f i j) / 2 := by
  have e (j : Fin 10) : univ.erase j = Iio j ∪ Ioi j := by ext; /-> ⊢ a✝ ∈ univ.erase j ↔ a✝ ∈ Iio j ∪ Ioi j -/ simp
  simp only [e, sum_union (disjoint_Ioi_Iio _).symm, sum_add_distrib]
  --> ⊢ ∑ i, ∑ j < i, f i j = (∑ x, ∑ x_1 < x, f x_1 x + ∑ x, ∑ x_1 > x, f x_1 x) / 2
  rw [sum_comm' (s := univ) (t := Ioi) (s' := Iio) (t' := univ) (by simp), scg (f := fun j => ∑ i ∈ Iio j, f i j) fun j _ => scg fun i _ => s i j]; /-> ⊢ ∑ i, ∑ j < i, f i j = (∑ a, ∑ a_1 < a, f a a_1 + ∑ y, ∑ x < y, f y x) / 2 -/ ring
lemma Test.energy (h : Test F) : (molecule 10 5 nuclei).energy F = (∑ i, ∫ x, kin F i x) / 2 + (∑ j, ∑ i ∈ univ.erase j, ev F fun x => 1 / ‖x i - x j‖) / 2
    - ∑ i, ∑ A ∈ range 7, Zn A * ev F (fun x => 1 / ‖x i - Rn A‖) + nuclearRepulsion nuclei * ip F F := by
  have a (j i) (hi : i ∈ univ.erase j) := h.ci i (continuous_apply j) fun _ _ => update_of_ne (ne_of_mem_erase hi).symm ..
  --> a : ∀ (j i : Fin 10), i ∈ univ.erase j → Integrable (fun x => F x * F x * (1 / ‖x i - x j‖)) volume
  have b (i A) (_ : A ∈ range 7) := (h.ci i (continuous_const (y := Rn A)) fun _ _ => rfl).const_mul (Zn A)
  --> b : ∀ (i : Fin 10), ∀ A ∈ range 7, Integrable (fun x => Zn A * (F x * F x * (1 / ‖x i - Rn A‖))) volume
  have a1 (j) (_ : j ∈ univ) := integrable_finsetSum _ (a j)
  --> a1 : ∀ j ∈ univ, Integrable (fun a => ∑ i ∈ univ.erase j, F a * F a * (1 / ‖a i - a j‖)) volume
  have b1 (j) (_ : j ∈ univ) := integrable_finsetSum _ (b j)
  --> b1 : ∀ j ∈ univ, Integrable (fun a => ∑ i ∈ range 7, Zn i * (F a * F a * (1 / ‖a j - Rn i‖))) volume
  have a2 := (integrable_finsetSum _ a1).div_const 2
  --> a2 : Integrable (fun x => (∑ i, ∑ i_1 ∈ univ.erase i, F x * F x * (1 / ‖x i_1 - x i‖)) / 2) volume
  have b2 := integrable_finsetSum _ b1
  --> b2 : Integrable (fun a => ∑ i, ∑ i_1 ∈ range 7, Zn i_1 * (F a * F a * (1 / ‖a i - Rn i_1‖))) volume
  have k := (NI.sum univ h.k).i.div_const 2
  --> k : Integrable (fun x => (∑ i, kin F i x) / 2) volume
  have n := ((h.n.mul h.n).cm (nuclearRepulsion nuclei)).i
  --> n : Integrable (fun x => nuclearRepulsion nuclei * (F x * F x)) volume
  have := integral_add' ((k.add a2).sub b2) n
  rw [integral_sub' (k.add a2) b2, integral_add' k a2, integral_div, integral_div, integral_finsetSum _ a1, integral_finsetSum _ b1, isum _ fun i => (h.k i).bi] at this
  simp only [integral_finsetSum _ (a _), integral_finsetSum _ (b _), integral_const_mul] at this
  refine (icg fun x => ?_).trans this
  --> x : Fin 10 → Space
  --> ⊢ kinetic (molecule 10 5 nuclei).mass F x + (molecule 10 5 nuclei).potential x * F x ^ 2 = ((((fun x => (∑ i, kin F i x) / 2) + fun x => (∑ i, ∑ i_1 ∈ univ.erase i, F x * F x * (1 / ‖x i_1 - x i‖)) / 2) - fun a => ∑ i, ∑ i_1 ∈ range 7, Zn i_1 * (F a * F a * (1 / ‖a i - Rn i_1‖))) + fun x => nuclearRepulsion nuclei * (F x * F x)) x
  have e (i) : (nuclei.map fun n => n.1 / ‖x i - n.2‖).sum = ∑ A ∈ range 7, Zn A / ‖x i - Rn A‖ := rfl
  simp only [molecule, kinetic, coulomb, e, sum_sub_distrib, Pi.add_apply, Pi.sub_apply]
  --> ⊢ ∑ x_1, ∑ x_2, (fderiv ℝ F x) (Pi.single x_1 (EuclideanSpace.single x_2 1)) ^ 2 / (2 * 1) + (∑ x_1, ∑ j < x_1, 1 / ‖x x_1 - x j‖ - ∑ x_1, ∑ A ∈ range 7, Zn A / ‖x x_1 - Rn A‖ + nuclearRepulsion nuclei) * F x ^ 2 = (∑ i, kin F i x) / 2 + … - ∑ i, ∑ i_1 ∈ range 7, Zn i_1 * (F x * F x * (1 / ‖x i - Rn i_1‖)) + …
  rw [half_sum _ fun i j => by rw [norm_sub_rev], add_mul, sub_mul, ← add_assoc, ← add_sub_assoc]
  --> ⊢ … + (∑ j, ∑ i ∈ univ.erase j, 1 / ‖x i - x j‖) / 2 * F x ^ 2 - (∑ x_1, …) * F x ^ 2 + nuclearRepulsion nuclei * F x ^ 2 = …
  simp only [kin, pd, ed]
  --> ⊢ … = (∑ i, ∑ d, (fderiv ℝ F x) (Pi.single i (EuclideanSpace.single d 1)) * (fderiv ℝ F x) (Pi.single i (EuclideanSpace.single d 1))) / 2 + … - … + …
  refine congrArg₂ _ (congrArg₂ _ (congrArg₂ _ ?_ ?_) ?_) ?_ <;> reorder
variable {f g u v V : Space → ℝ} {e : ℕ → Space → ℝ}
lemma PVP (h : NI F) (i) (b : BC V) (hf : BI f) (hg : BI g) (hu : BI u) (hv : BI v) :
    ∫ x, V (x i) * (PP i f u F x * PP i g v F x) = (∫ y, V y * (f y * g y)) * ip F (PP i u v F) := by
  rw [ip, ← integral_const_mul]
  --> ⊢ … = ∫ (a : Conf), (∫ (y : Space), V y * (f y * g y)) * (F a * PP i u v F a)
  refine sl_eq i ((b.comp (continuous_apply i)).ni ((h.P i hf hu).mul (h.P i hg hv))).i ((h.mul (h.P i hu hv)).cm _).i fun x => ?_
  --> x : Fin 10 → Space
  --> ⊢ ∫ (y : Space), V (update x i y i) * (PP i f u F (update x i y) * PP i g v F (update x i y)) = ∫ (y : Space), (∫ (y : Space), V y * (f y * g y)) * (F (update x i y) * PP i u v F (update x i y))
  rw [integral_const_mul, sl_P, mul_comm]; /-> ⊢ … = con i v F x * con i u F x * ∫ (y : Space), V y * (f y * g y) -/ exact int_cm _ fun y => by simp [PP]; /-> y : Space  ⊢ V y * (f y * con i u F x * (g y * con i v F x)) = con i v F x * con i u F x * (V y * (f y * g y)) -/ ring
def eri (R : Space → Space → ℝ) (f g u v : Space → ℝ) : ℝ := ∫ y, (∫ z, R y z * (f z * g z)) * (u y * v y)
lemma PP2 {i j} (n : i ≠ j) (f g u v F x y z) : PP i f u (PP j g v F) (update (update x j y) i z) = f z * g y * con i u (con j v F) x := by
  simp only [PP, update_self, con_upd, mul_assoc]; congr 1
  --> ⊢ con i u (PP j g v F) (update x j y) = g y * con i u (con j v F) x
  refine int_cm _ fun t => ?_
  --> t : Space  ⊢ u t * PP j g v F (update (update x j y) i t) = g y * (u t * con j v F (update x i t))
  rw [update_comm n.symm]; simp [PP]; /-> ⊢ u t * (g y * con j v F (update x i t)) = g y * (u t * con j v F (update x i t)) -/ ring
lemma con_sw (h : NI F) {i j} (n : i ≠ j) (hu : BI u) (hv : BI v) (x) : con j v (con i u F) x = con i u (con j v F) x := by
  simp only [con, ← integral_const_mul]; rw [integral_integral_swap]
  --> ⊢ ∫ (y : Space) (x_1 : Space), v x_1 * (u y * F (update (update x j x_1) i y)) = ∫ (y : Space) (a : Space), u y * (v a * F (update (update x i y) j a))
  · exact icg fun _ => icg fun _ => by rw [update_comm n]; /-> x✝¹ x✝ : Space  ⊢ v x✝ * (u x✝¹ * F (update (update x j x✝) i x✝¹)) = u x✝¹ * (v x✝ * F (update (update x j x✝) i x✝¹)) -/ ring
  --> ⊢ Integrable (uncurry fun y a => v y * (u a * F (update (update x j y) i a))) (volume.prod volume)
  · have b := h.bc.comp (g := fun p : Space × Space => update (update x j p.1) i p.2) (by fun_prop)
    --> b : BC fun x_1 => F (update (update x j x_1.1) i x_1.2)
    exact ((hv.i.mul_prod hu.i).bdd_mul b.c.aestronglyMeasurable (ae_of_all _ b.b.choose_spec)).congr (ae_of_all _ fun x => by simp only [uncurry]; /-> b : BC fun x => F (update (update x✝ j x.1) i x.2);  x : Space × Space  ⊢ F (update (update x✝ j x.1) i x.2) * (v x.1 * u x.2) = v x.1 * (u x.2 * F (update (update x✝ j x.1) i x.2)) -/ ring)
lemma PRP (h : NI F) {i j} (n : i ≠ j) {R : Space → Space → ℝ} (b : BC fun x : Conf => R (x j) (x i)) (he : ∀ p, BI (e p)) (p q r s p' q' r' s') :
    ∫ x, R (x j) (x i) * (PP i (e p) (e r) (PP j (e q) (e s) F) x * PP i (e p') (e r') (PP j (e q') (e s') F) x) = eri R (e p) (e p') (e q) (e q') * ip F (PP i (e r) (e r') (PP j (e s) (e s') F)) := by
  have k (p q r s) := (h.P j (he q) (he s)).P i (he p) (he r)
  --> k : ∀ (p q r s : ℕ), NI (PP i (e p) (e r) (PP j (e q) (e s) F))
  rw [ip, ← integral_const_mul]
  --> ⊢ … = ∫ (a : Conf), eri R (e p) (e p') (e q) (e q') * (F a * PP i (e r) (e r') (PP j (e s) (e s') F) a)
  refine sl_eq2 n (b.ni ((k ..).mul (k ..))).i ((h.mul (k ..)).cm _).i fun x => ?_
  --> x : Fin 10 → Space
  --> ⊢ ∫ (y : Space) (z : Space), R (update (update x j y) i z j) (update (update x j y) i z i) * (PP i (e p) (e r) (PP j (e q) (e s) F) (update (update x j y) i z) * PP i (e p') (e r') (PP j (e q') (e s') F) (update (update x j y) i z)) = ∫ (y : Space) (z : Space), eri R (e p) (e p') (e q) (e q') * (F (update (update x j y) i z) * PP i (e r) (e r') (PP j (e s) (e s') F) (update (update x j y) i z))
  simp only [PP2 n, update_self, update_of_ne n.symm, integral_const_mul]
  --> ⊢ ∫ (y : Space) (z : Space), R y z * (e p z * e q y * con i (e r) (con j (e s) F) x * (e p' z * e q' y * con i (e r') (con j (e s') F) x)) = eri R (e p) (e p') (e q) (e q') * ∫ (a : Space) (a_1 : Space), F (update (update x j a) i a_1) * (e r a_1 * e s a * con i (e r') (con j (e s') F) x)
  rw [← con_sw h n (he r) (he s)]
  --> ⊢ ∫ (y : Space) (z : Space), R y z * (e p z * e q y * con j (e s) (con i (e r) F) x * …) = …
  generalize con i (e r') _ x = B
  --> B : ℝ
  --> ⊢ ∫ (y : Space) (z : Space), R y z * (… * (e p' z * e q' y * B)) = eri R (e p) (e p') (e q) (e q') * ∫ (a : Space) (a_1 : Space), F (update (update x j a) i a_1) * (e r a_1 * e s a * B)
  have : ∫ y, ∫ z, F (update (update x j y) i z) * (e r z * e s y * B) = B * con j (e s) (con i (e r) F) x := by
    simp only [con, ← integral_const_mul]; /-> ⊢ … = ∫ (a : Space) (a_1 : Space), B * (e s a * (e r a_1 * F (update (update x j a) i a_1))) -/ exact icg fun _ => icg fun _ => by ring
  rw [this]; simp only [eri, ← integral_mul_const]; /-> ⊢ … = ∫ (a : Space) (a_1 : Space), R a a_1 * (e p a_1 * e p' a_1) * (e q a * e q' a) * (B * con j (e s) (con i (e r) F) x) -/ exact icg fun _ => icg fun _ => by ring
lemma quad {α ι κ : Type} [TopologicalSpace α] [MeasureSpace α] [OpensMeasurableSpace α] {V : α → ℝ} (b : BC V) {u : ι → α → ℝ} {v : κ → α → ℝ} (hu : ∀ a, BI (u a)) (hv : ∀ a, BI (v a)) (s t c d) :
    ∫ x, V x * (lin s c u x * lin t d v x) = ∑ a ∈ s, ∑ b ∈ t, c a * d b * ∫ x, V x * (u a x * v b x) := by
  have k (a a') := (b.bi ((hu a).mul (hv a'))).cm (c a * d a')
  --> k : ∀ (a : ι) (a' : κ), BI fun x => c a * d a' * (V x * (u a x * v a' x))
  simp only [← integral_const_mul, ← isum _ (k _)]; rw [← isum _ fun a => BI.sum _ (k a)]
  --> ⊢ … = ∫ (x : α), ∑ i ∈ s, ∑ i_1 ∈ t, c i * d i_1 * (V x * (u i x * v i_1 x))
  exact icg fun x => by simp only [lin]; /-> x : α  ⊢ V x * ((∑ i ∈ s, c i * u i x) * ∑ i ∈ t, d i * v i x) = … -/ reorder
lemma lin_lin {α ι κ : Type} [TopologicalSpace α] [MeasureSpace α] [OpensMeasurableSpace α] {u : ι → α → ℝ} {v : κ → α → ℝ} (hu : ∀ a, BI (u a)) (hv : ∀ a, BI (v a)) (s t c d) :
    ip (lin s c u) (lin t d v) = ∑ a ∈ s, ∑ b ∈ t, c a * d b * ip (u a) (v b) := by
  simpa only [one_mul, ip] using quad (BC.const 1) hu hv s t c d
def RR (R : Space → Space → ℝ) (e : ℕ → Space → ℝ) : T4 := fun p q r s => eri R (e p) (e r) (e q) (e s)
def mm (n : ℕ) (A B : T4) : T4 := fun p q r s => ∑ a ∈ range n, ∑ b ∈ range n, A p q a b * B a b r s
def tp (A : T4) : T4 := fun p q r s => A r s p q
def cp (e : ℕ → Space → ℝ) (F : Conf → ℝ) (i j : Fin 10) : T4 := fun p q r s => ip F (PP i (e p) (e r) (PP j (e q) (e s) F))
lemma cp_sum (n W) : ∑ j, ∑ i ∈ univ.erase j, dot4 n W (cp e F i j) = dot4 n W (c2 e F) := by
  simp only [dot4, c2, cp, sum_sigma' (univ : Finset (Fin 10))]; /-> ⊢ ∑ x ∈ univ.sigma univ.erase, ∑ p ∈ range n, ∑ q ∈ range n, ∑ r ∈ range n, ∑ s ∈ range n, W p q r s * ip F (PP x.snd (e p) (e r) (PP x.fst (e q) (e s) F)) = ∑ x ∈ range n, ∑ x_1 ∈ range n, ∑ x_2 ∈ range n, ∑ x_3 ∈ range n, W x x_1 x_2 x_3 * ∑ x_4 ∈ univ.sigma univ.erase, ip F (PP x_4.snd (e x) (e x_2) (PP x_4.fst (e x_1) (e x_3) F)) -/ reorder
lemma pair_lo (h : Test F) {i j} (ne : i ≠ j) {R : Space → Space → ℝ} {K : Conf → ℝ} (b : BC fun x : Conf => R (x j) (x i)) (bk : BC K) (he : ∀ p, BI (e p))
    (l : ∀ x : Conf, x i ≠ x j → 0 < R (x j) (x i) ∧ K x + (R (x j) (x i))⁻¹ ≤ 1 / ‖x i - x j‖) (n Z) :
    ev F K + 2 * dot4 n Z (cp e F i j) - dot4 n (mm n (tp Z) (mm n (RR R e) Z)) (cp e F i j) ≤ ev F fun x => 1 / ‖x i - x j‖ := by
  have k (t : (ℕ × ℕ) × ℕ × ℕ) := (h.n.P j (he t.1.2) (he t.2.2)).P i (he t.1.1) (he t.2.1)
  --> k : ∀ (t : (ℕ × ℕ) × ℕ × ℕ), NI (PP i (e t.1.1) (e t.2.1) (PP j (e t.1.2) (e t.2.2) F))
  let T := range n ×ˢ range n
  have z := NI.lin (s := T ×ˢ T) (c := fun t => Z t.1.1 t.1.2 t.2.1 t.2.2) k
  --> z : NI (lin (T ×ˢ T) (fun t => Z t.1.1 t.1.2 t.2.1 t.2.2) fun i_1 => PP i (e i_1.1.1) (e i_1.2.1) (PP j (e i_1.1.2) (e i_1.2.2) F))
  have i1 := (bk.bi (h.n.mul h.n).bi).cg fun _ => mul_comm _ _
  --> i1 : BI fun x => F x * F x * K x
  have i2 := ((h.n.mul z).cm 2).bi
  --> i2 : BI fun x => 2 * (F x * lin (T ×ˢ T) (fun t => Z t.1.1 t.1.2 t.2.1 t.2.2) (fun i_1 => PP i (e i_1.1.1) (e i_1.2.1) (PP j (e i_1.1.2) (e i_1.2.2) F)) x)
  have i3 := (b.ni (z.mul z)).bi
  --> i3 : BI fun x => R (x j) (x i) * (lin (T ×ˢ T) (fun t => Z t.1.1 t.1.2 t.2.1 t.2.2) (fun i_1 => PP i (e i_1.1.1) (e i_1.2.1) (PP j (e i_1.1.2) (e i_1.2.2) F)) x * lin (T ×ˢ T) (fun t => Z t.1.1 t.1.2 t.2.1 t.2.2) (fun i_1 => PP i (e i_1.1.1) (e i_1.2.1) (PP j (e i_1.1.2) (e i_1.2.2) F)) x)
  refine le_of_eq_of_le ?_ (h.lo i (continuous_apply j) (fun _ _ => update_of_ne ne.symm ..) ((i1.add i2).sub i3).bc (fun x hx => ?_) ((i1.add i2).sub i3).i)
  · rw [integral_sub (i1.add i2).i i3.i, integral_add i1.i i2.i, integral_const_mul, quad b (fun t => (k t).bi) (fun t => (k t).bi)]
    refine congrArg₂ _ (congrArg _ (congrArg _ (((ip_lin h.n.bc fun t => (k t).bi).trans ?_).symm))) ?_
    --> ⊢ ∑ i_1 ∈ T ×ˢ T, Z i_1.1.1 i_1.1.2 i_1.2.1 i_1.2.2 * ip F (PP i (e i_1.1.1) (e i_1.2.1) (PP j (e i_1.1.2) (e i_1.2.2) F)) = dot4 n Z (cp e F i j)
    · simp only [T, sum_product, dot4, cp]
    --> ⊢ … = ∑ a ∈ T ×ˢ T, ∑ b ∈ T ×ˢ T, Z a.1.1 a.1.2 a.2.1 a.2.2 * Z b.1.1 b.1.2 b.2.1 b.2.2 * ∫ (x : Conf), R (x j) (x i) * (PP i (e a.1.1) (e a.2.1) (PP j (e a.1.2) (e a.2.2) F) x * PP i (e b.1.1) (e b.2.1) (PP j (e b.1.2) (e b.2.2) F) x)
    · simp only [PRP h.n ne b he, sum_product T T]
      --> ⊢ … = ∑ x ∈ T, ∑ x_1 ∈ T, ∑ x_2 ∈ T, ∑ x_3 ∈ T, Z x.1 x.2 x_1.1 x_1.2 * Z x_2.1 x_2.2 x_3.1 x_3.2 * (eri R (e x.1) (e x_2.1) (e x.2) (e x_2.2) * ip F (PP i (e x_1.1) (e x_3.1) (PP j (e x_1.2) (e x_3.2) F)))
      trans ∑ a ∈ T, ∑ b ∈ T, (∑ c ∈ T, Z c.1 c.2 a.1 a.2 * ∑ d ∈ T, RR R e c.1 c.2 d.1 d.2 * Z d.1 d.2 b.1 b.2) * cp e F i j a.1 a.2 b.1 b.2
      --> ⊢ … = ∑ a ∈ T, ∑ b ∈ T, (∑ c ∈ T, Z c.1 c.2 a.1 a.2 * ∑ d ∈ T, RR R e c.1 c.2 d.1 d.2 * Z d.1 d.2 b.1 b.2) * cp e F i j a.1 a.2 b.1 b.2
      · simp only [T, sum_product, dot4, mm, tp]
      --> ⊢ ∑ a ∈ T, ∑ b ∈ T, (∑ c ∈ T, Z c.1 c.2 a.1 a.2 * ∑ d ∈ T, RR R e c.1 c.2 d.1 d.2 * Z d.1 d.2 b.1 b.2) * cp e F i j a.1 a.2 b.1 b.2 = …
      · simp only [RR, cp]; /-> ⊢ ∑ a ∈ T, ∑ b ∈ T, (∑ c ∈ T, Z c.1 c.2 a.1 a.2 * ∑ d ∈ T, eri R (e c.1) (e d.1) (e c.2) (e d.2) * Z d.1 d.2 b.1 b.2) * ip F (PP i (e a.1) (e b.1) (PP j (e a.2) (e b.2) F)) = … -/ reorder
  --> x : Conf;  hx : x i ≠ x j  ⊢ (long)
  · obtain ⟨p, l⟩ := l x hx
    --> p : 0 < R (x j) (x i);  l : K x + (R (x j) (x i))⁻¹ ≤ 1 / ‖x i - x j‖  ⊢ (long)
    generalize lin (T ×ˢ T) _ _ x = t
    --> t : ℝ  ⊢ F x * F x * K x + 2 * (F x * t) - R (x j) (x i) * (t * t) ≤ F x * F x * (1 / ‖x i - x j‖)
    have a := mul_le_mul_of_nonneg_left l (mul_self_nonneg (F x))
    --> a : F x * F x * (K x + (R (x j) (x i))⁻¹) ≤ F x * F x * (1 / ‖x i - x j‖)
    have : 0 ≤ F x * F x * (R (x j) (x i))⁻¹ - 2 * (F x * t) + R (x j) (x i) * (t * t) :=
      (div_nonneg (sq_nonneg (F x - R (x j) (x i) * t)) p.le).trans_eq (by field_simp; /-> ⊢ (F x - R (x j) (x i) * t) ^ 2 = F x * (F x - R (x j) (x i) * t * 2) + R (x j) (x i) ^ 2 * t ^ 2 -/ ring)
    linarith
lemma P_mul {i j} (n : j ≠ i) (f g) (V : Space → ℝ) (F : Conf → ℝ) (x) : PP i f g (fun x => V (x j) * F x) x = V (x j) * PP i f g F x := by
  simp only [PP, con, update_of_ne n, mul_left_comm _ (V _), integral_const_mul]
lemma anti (n : ℕ) {A S : T2} (a : ∀ p q, A p q = -A q p) (s : ∀ p q, S p q = S q p) : ∑ p ∈ range n, ∑ q ∈ range n, A p q * S p q = 0 := by
  have : ∑ p ∈ range n, ∑ q ∈ range n, A p q * S p q = ∑ p ∈ range n, ∑ q ∈ range n, -(A p q * S p q) := by
    rw [sum_comm]; sstep; sstep; rw [a, s]; /-> x✝² : x✝³ ∈ range n;  x✝ : x✝¹ ∈ range n  ⊢ -A x✝³ x✝¹ * S x✝³ x✝¹ = -(A x✝³ x✝¹ * S x✝³ x✝¹) -/ ring
  simp only [sum_neg_distrib] at this; /-> this : ∑ p ∈ range n, ∑ q ∈ range n, A p q * S p q = -∑ x ∈ range n, ∑ x_1 ∈ range n, A x x_1 * S x x_1 -/ linarith
def EE (e : ℕ → Space → ℝ) (F : Conf → ℝ) (t : ℕ × ℕ) (x : Conf) : ℝ := ∑ i, PP i (e t.1) (e t.2) F x
lemma gtrick {n m : ℕ} (h : NI F) (o : ON n e) {f : ℕ → Space → ℝ} (bf : ∀ a, BC (f a)) {K : Conf → ℝ} (bk : BC K) {b : ℕ → ℝ} {Km : T2} {A : ℕ → T2} (an : ∀ a p q, A a p q = -A a q p)
    (l : ∀ (x : Conf) (t : ℝ) (y : ℕ → ℝ), 2 * ∑ a ∈ range m, (∑ j, f a (x j) - b a) * t * y a ≤ t * t * K x + ∑ a ∈ range m, ∑ c ∈ range m, Km a c * (y a * y c)) :
    2 * ∑ i, ∑ a ∈ range m, ∑ p ∈ range n, ∑ q ∈ range n, A a p q * ip F (PP i (fun y => f a y * e p y) (e q) F) ≤ ev F K +
      dot4 n (fun p q r s => ∑ a ∈ range m, ∑ c ∈ range m, Km a c * A a p q * A c r s) (mS (c1 e F) (c2 e F)) := by
  have k (p q i) := h.P i (o.b p) (o.b q)
  --> k : ∀ (p q : ℕ) (i : Fin 10), NI (PP i (e p) (e q) F)
  have E (t) : BI (EE e F t) := (NI.sum _ (k _ _)).bi
  let y a := lin (range n ×ˢ range n) (fun t => A a t.1 t.2) (EE e F)
  have Y (a) : BI (y a) := BI.lin E
  have fj (a) (j : Fin 10) := (bf a).comp (continuous_apply (A := fun _ => Space) j)
  --> fj : ∀ (a : ℕ) (j : Fin 10), BC fun x => f a (x j)
  have w (a) := ((BC.sum univ (fj a)).sub (BC.const (b a))).bi h.bi
  --> w : ∀ (a : ℕ), BI fun x => (∑ i, f a (x i) - b a) * F x
  have i1 := (bk.bi (h.mul h).bi).cg fun _ => mul_comm _ _
  --> i1 : BI fun x => F x * F x * K x
  have i2 (a c) := ((Y a).mul (Y c)).cm (Km a c)
  --> i2 : ∀ (a c : ℕ), BI fun x => Km a c * (y a x * y c x)
  have i3 (a) := BI.sum (range m) (i2 a)
  --> i3 : ∀ (a : ℕ), BI fun x => ∑ i ∈ range m, Km a i * (y a x * y i x)
  have := integral_mono ((BI.sum (range m) fun a => (w a).mul (Y a)).cm 2).i (i1.add (BI.sum (range m) i3)).i fun x => l x (F x) (y · x)
  --> this : ∫ (x : Fin 10 → Space), 2 * ∑ i ∈ range m, (∑ i_1, f i (x i_1) - b i) * F x * y i x ≤ ∫ (x : Fin 10 → Space), F x * F x * K x + ∑ i ∈ range m, ∑ i_1 ∈ range m, Km i i_1 * (y i x * y i_1 x)
  rw [integral_const_mul, isum _ fun a => (w a).mul (Y a), integral_add i1.i (BI.sum _ i3).i, isum _ i3] at this
  --> this : 2 * ∑ i ∈ range m, ∫ (x : Fin 10 → Space), … ≤ (∫ (a : Conf), F a * F a * K a) + ∑ i ∈ range m, ∫ (x : Conf), …
  refine le_of_eq_of_le (congrArg _ ?_) (this.trans_eq (congrArg _ ?_))
  --> ⊢ … = ∑ i ∈ range m, ∫ (x : Fin 10 → Space), (∑ i_1, f i (x i_1) - b i) * F x * y i x
  · rw [sum_comm]; refine scg fun a _ => ((ip_lin (w a).bc E).trans ?_).symm
    --> a : ℕ;  x✝ : a ∈ range m
    --> ⊢ ∑ i ∈ range n ×ˢ range n, A a i.1 i.2 * ip (fun x => (∑ i, f a (x i) - b a) * F x) (EE e F i) = ∑ x, ∑ p ∈ range n, ∑ q ∈ range n, A a p q * ip F (PP x (fun y => f a y * e p y) (e q) F)
    unfold EE; simp only [sum_product, ip_sum (w a) fun i => (k _ _ i).bc, mul_sum]; rw [pull3]; refine scg fun i _ => sub_eq_zero.1 ?_
    --> i : Fin 10;  x✝ : i ∈ univ
    --> ⊢ ∑ a_1 ∈ range n, ∑ b_1 ∈ range n, A a a_1 b_1 * ip … (PP i (e a_1) (e b_1) F) - ∑ p ∈ range n, ∑ q ∈ range n, A a p q * ip F (PP i (fun y => f a y * e p y) (e q) F) = 0
    have t (p q) : ip (fun x => (∑ j, f a (x j) - b a) * F x) (PP i (e p) (e q) F) - ip F (PP i (fun y => f a y * e p y) (e q) F) = ∑ j ∈ univ.erase i, ip (PP i (e p) (e q) F) (fun x => f a (x j) * F x) - b a * ip (PP i (e p) (e q) F) F := by
      rw [ip_comm]; simp only [sub_mul, sum_mul]
      --> ⊢ (ip (PP i (e p) (e q) F) fun x => ∑ i, f a (x i) * F x - b a * F x) - … = …
      rw [ip_sub (k ..).bi (BC.sum _ fun j => (fj a j).mul h.bc) (h.bc.cm _), ip_sum (k ..).bi fun j => (fj a j).mul h.bc, ip_cm, ← sum_erase_add _ _ (mem_univ i),
        show ip F (PP i (fun y => f a y * e p y) (e q) F) = ip (PP i (e p) (e q) F) (fun x => f a (x i) * F x) from icg fun x => by simp only [PP]; /-> x : Conf  ⊢ F x * (f a (x i) * e p (x i) * con i (e q) F x) = e p (x i) * con i (e q) F x * (f a (x i) * F x) -/ ring]
      --> ⊢ (((∑ x ∈ univ.erase i, ip (PP i (e p) (e q) F) fun x_1 => f a (x_1 x) * F x_1) + ip (PP i (e p) (e q) F) fun x => f a (x i) * F x) - b a * ip (PP i (e p) (e q) F) F - ip (PP i (e p) (e q) F) fun x => f a (x i) * F x) = …
      ring
    simp only [← sum_sub_distrib, ← mul_sub, t]
    --> ⊢ ∑ x ∈ range n, ∑ x_1 ∈ range n, A a x x_1 * ((∑ j ∈ univ.erase i, ip (PP i (e x) (e x_1) F) fun x => f a (x j) * F x) - b a * ip (PP i (e x) (e x_1) F) F) = 0
    refine anti n (an a) fun p q => congrArg₂ _ (scg fun j hj => ?_) ?_
    --> p q : ℕ;  j : Fin 10;  hj : j ∈ univ.erase i
    --> ⊢ (ip (PP i (e p) (e q) F) fun x => f a (x j) * F x) = ip (PP i (e q) (e p) F) fun x => f a (x j) * F x
    · rw [P_adj i (o.b p) (o.b q) h ((fj a j).ni h)]; /-> ⊢ ip F (PP i (e q) (e p) fun x => f a (x j) * F x) = ip (PP i (e q) (e p) F) fun x => f a (x j) * F x -/ exact icg fun x => by rw [P_mul (ne_of_mem_erase hj)]; /-> x : Conf  ⊢ F x * (f a (x j) * PP i (e q) (e p) F x) = PP i (e q) (e p) F x * (fun x => f a (x j) * F x) x -/ ring
    --> p q : ℕ  ⊢ b a * ip (PP i (e p) (e q) F) F = b a * ip (PP i (e q) (e p) F) F
    · rw [P_adj i (o.b p) (o.b q) h h, ip_comm]
  --> ⊢ ∑ i ∈ range m, ∫ (x : Conf), ∑ i_1 ∈ range m, Km i i_1 * (y i x * y i_1 x) = …
  · have t (p) (hp : p < n) (r) (hr : r < n) (q s) : mS (c1 e F) (c2 e F) p q r s = ip (EE e F (p, q)) (EE e F (r, s)) := by
      erw [ip_sum (E _) fun i => (k r s i).bc]
      --> ⊢ mS (c1 e F) (c2 e F) p q r s = ∑ i, ip (EE e F (p, q)) (PP i (e r) (e s) F)
      simp only [mS, c1, c2, mul_sum, ← sum_add_distrib]; refine scg fun j _ => ?_
      --> j : Fin 10;  x✝ : j ∈ univ
      --> ⊢ dl p r * ip F (PP j (e q) (e s) F) + ∑ i ∈ univ.erase j, ip F (PP i (e q) (e p) (PP j (e r) (e s) F)) = ip (EE e F (p, q)) (PP j (e r) (e s) F)
      rw [ip_comm (EE _ _ _)]; erw [ip_sum (k ..).bi fun i => (k p q i).bc]
      --> ⊢ … = ∑ i, ip (PP j (e r) (e s) F) (PP i (e p) (e q) F)
      simp only [ip_comm (PP j (e r) (e s) F), P_adj _ (o.b p) (o.b q) h (k ..)]
      --> ⊢ … = ∑ x, ip F (PP x (e q) (e p) (PP j (e r) (e s) F))
      rw [← add_sum_erase _ _ (mem_univ j), funext (P_P j _ _ _ _ F), ip_cm, o.o p hp r hr]
    rw [dot4, rcg (n := n) fun p hp => rcg fun q _ => rcg fun r hr => rcg fun s _ => congrArg _ (t p hp r hr q s)]
    --> ⊢ … = ∑ a ∈ range n, ∑ a_1 ∈ range n, ∑ a_2 ∈ range n, ∑ a_3 ∈ range n, (∑ a_4 ∈ range m, ∑ c ∈ range m, Km a_4 c * A a_4 a a_1 * A c a_2 a_3) * ip (EE e F (a, a_1)) (EE e F (a_2, a_3))
    have u (a c) : ∫ x, y a x * y c x = _ := lin_lin E E _ _ _ _
    --> u : ∀ (a c : ℕ), ∫ (x : Conf), y a x * y c x = ∑ a_1 ∈ range n ×ˢ range n, ∑ b ∈ range n ×ˢ range n, A a a_1.1 a_1.2 * A c b.1 b.2 * ip (EE e F a_1) (EE e F b)
    simp only [isum _ (i2 _), integral_const_mul, u, sum_product, mul_sum, sum_mul]; symm
    --> ⊢ ∑ x ∈ range n, ∑ x_1 ∈ range n, ∑ x_2 ∈ range n, ∑ x_3 ∈ range n, ∑ x_4 ∈ range m, ∑ i ∈ range m, Km x_4 i * A x_4 x x_1 * A i x_2 x_3 * ip (EE e F (x, x_1)) (EE e F (x_2, x_3)) = ∑ x ∈ range m, ∑ x_1 ∈ range m, ∑ x_2 ∈ range n, ∑ x_3 ∈ range n, ∑ x_4 ∈ range n, ∑ i ∈ range n, Km x x_1 * (A x x_2 x_3 * A x_1 x_4 i * ip (EE e F (x_2, x_3)) (EE e F (x_4, i)))
    rw [pull6, pull6]; /-> ⊢ ∑ g ∈ range m, ∑ a ∈ range m, ∑ b ∈ range n, ∑ c ∈ range n, ∑ d ∈ range n, ∑ e_1 ∈ range n, Km g a * A g b c * A a d e_1 * ip (EE e F (b, c)) (EE e F (d, e_1)) = … -/ sumperm
lemma one_lo {n m : ℕ} (h : Test F) (o : ON n e) {f : ℕ → Space → ℝ} (bf : ∀ a, BC (f a)) (bv : BC V) {H : T2} {A : ℕ → T2} {κ : ℝ}
    (l : ∀ u u', H1 u u' → dot2 n H (fun p q => ip (e q) u * ip (e p) u) ≤ κ * (∫ x, gr u' x) + ip (fun x => u x * u x) V + ∑ a ∈ range m, dot2 n (A a) fun p q => ip (e q) u * ip (fun y => f a y * e p y) u) (i) :
    dot2 n H (fun p q => ip F (PP i (e p) (e q) F)) ≤ κ * (∫ x, kin F i x) + ev F (fun x => V (x i)) + ∑ a ∈ range m, dot2 n (A a) fun p q => ip F (PP i (fun y => f a y * e p y) (e q) F) := by
  have D {α : Type} [TopologicalSpace α] [MeasureSpace α] [OpensMeasurableSpace α] (H) {u : ℕ → ℕ → α → ℝ} (k : ∀ p q, BI (u p q)) : ∫ x, dot2 n H (u · · x) = dot2 n H fun p q => ∫ x, u p q x := by
    unfold dot2; rw [isum _ fun _ => BI.sum _ fun _ => (k ..).cm _]; sstep; rw [isum _ fun _ => (k ..).cm _]; /-> x✝ : x✝¹ ∈ range n  ⊢ ∑ i ∈ range n, ∫ (x : α), H x✝¹ i * u x✝¹ i x = ∑ q ∈ range n, H x✝¹ q * (fun p q => ∫ (x : α), u p q x) x✝¹ q -/ simp only [integral_const_mul]
  have N (H) {u : ℕ → ℕ → Conf → ℝ} (k : ∀ p q, NI (u p q)) : NI fun x => dot2 n H (u · · x) := NI.sum _ fun _ => NI.sum _ fun _ => (k ..).cm _
  have k1 (p q) := h.n.mul (h.n.P i (o.b p) (o.b q))
  --> k1 : ∀ (p q : ℕ), NI fun x => F x * PP i (e p) (e q) F x
  have k2 (a p q) := h.n.mul (h.n.P i ((bf a).bi (o.b p)) (o.b q))
  --> k2 : ∀ (a p q : ℕ), NI fun x => F x * PP i (fun x => f a x * e p x) (e q) F x
  have a := (h.k i).cm κ
  --> a : NI fun x => κ * kin F i x
  have b : NI fun x => F x * F x * V (x i) := by simpa only [mul_comm (V _)] using (bv.comp (continuous_apply i)).ni (h.n.mul h.n)
  have c (a) := N (A a) (k2 a)
  --> c : ∀ (a : ℕ), NI fun x => dot2 n (A a) fun x1 x2 => F x * PP i (fun x => f a x * e x1 x) (e x2) F x
  have := sl_le i (N H k1).i ((a.add b).add (NI.sum (range m) c)).i fun x => by
    --> x : Fin 10 → Space
    --> ⊢ (∫ (y : Space), dot2 n H fun x1 x2 => F (update x i y) * PP i (e x1) (e x2) F (update x i y)) ≤ ∫ (y : Space), κ * kin F i (update x i y) + F (update x i y) * F (update x i y) * V (update x i y i) + ∑ i_1 ∈ range m, dot2 n (A i_1) fun x1 x2 => F (update x i y) * PP i (fun x => f i_1 x * e x1 x) (e x2) F (update x i y)
    rw [D H fun p q => (k1 p q).sl x i, integral_add ((a.add b).sl x i).i ((NI.sum _ c).sl x i).i, integral_add (a.sl x i).i (b.sl x i).i, isum _ fun a => (c a).sl x i]
    --> ⊢ (dot2 n H fun p q => ∫ (x_1 : Space), F (update x i x_1) * PP i (e p) (e q) F (update x i x_1)) ≤ ((∫ (a : Space), κ * kin F i (update x i a)) + ∫ (a : Space), F (update x i a) * F (update x i a) * V (update x i a i)) + ∑ i_1 ∈ range m, ∫ (x_1 : Space), dot2 n (A i_1) fun x1 x2 => F (update x i x_1) * PP i (fun x => f i_1 x * e x1 x) (e x2) F (update x i x_1)
    simp only [D _ fun p q => (k2 _ p q).sl x i, sl_P, integral_const_mul, update_self]
    --> ⊢ (dot2 n H fun p q => con i (e q) F x * con i (e p) F x) ≤ ((κ * ∫ (a : Space), kin F i (update x i a)) + ∫ (a : Space), F (update x i a) * F (update x i a) * V a) + ∑ x_1 ∈ range m, dot2 n (A x_1) fun p q => con i (e q) F x * con i (fun x => f x_1 x * e p x) F x
    exact l _ _ (h.h1 x i)
  --> this : (∫ (x : Conf), dot2 n H fun x1 x2 => F x * PP i (e x1) (e x2) F x) ≤ ∫ (x : Conf), κ * kin F i x + F x * F x * V (x i) + ∑ i_1 ∈ range m, dot2 n (A i_1) fun x1 x2 => F x * PP i (fun x => f i_1 x * e x1 x) (e x2) F x
  rw [D H fun p q => (k1 p q).bi, integral_add (a.add b).i (NI.sum _ c).i, integral_add a.i b.i, isum _ fun a => (c a).bi] at this
  --> this : (dot2 n H fun p q => ∫ (x : Conf), F x * PP i (e p) (e q) F x) ≤ ((∫ (a : Conf), κ * kin F i a) + ∫ (a : Conf), F a * F a * V (a i)) + ∑ i_1 ∈ range m, ∫ (x : Conf), …
  simpa only [D _ fun p q => (k2 _ p q).bi, integral_const_mul, ev, ip] using this
lemma Zn_sum : ∑ A ∈ range 7, Zn A = 11 := by norm_num [sum_range_succ, Zn, nuclei]
lemma Zn_pos {A} (h : A < 7) : 0 < Zn A := by interval_cases A <;> norm_num [Zn, nuclei]
lemma ev_c (c : ℝ) : ev F (fun _ => c) = c * ip F F := int_cm _ fun _ => mul_comm _ _
theorem cont_lo {n m : ℕ} (h : Test F) (n1 : ip F F = 1) (o : ON n e) {f N : ℕ → Space → ℝ} (bf : ∀ a, BC (f a)) (bN : ∀ a, BC (N a)) (bv : BC v)
    {R K : Space → Space → ℝ} (bR : ∀ i j, BC fun x : Conf => R (x j) (x i)) (bK : ∀ i j, BC fun x : Conf => K (x j) (x i)) {η c0 : ℝ} (e0 : 0 ≤ η)
    (hN : ∀ A < 7, ∀ x, 1 / ‖x - Rn A‖ ≤ N A x + η * (ds (Rn A) x)⁻¹)
    (hR : ∀ x y, x ≠ y → 0 < R y x ∧ K y x + (R y x)⁻¹ ≤ 1 / ‖x - y‖)
    {b : ℕ → ℝ} {Km H : T2} {A : ℕ → T2} (an : ∀ a p q, A a p q = -A a q p)
    (hK : ∀ (x : Conf) (t : ℝ) (y : ℕ → ℝ), 2 * ∑ a ∈ range m, (∑ j, f a (x j) - b a) * t * y a ≤ t * t * (∑ j, ∑ i ∈ univ.erase j, K (x j) (x i) - 2 * ∑ i, v (x i) + c0) + ∑ a ∈ range m, ∑ c ∈ range m, Km a c * (y a * y c))
    (h1 : ∀ u u', H1 u u' → dot2 n H (fun p q => ip (e q) u * ip (e p) u) ≤ (1 / 2 - 44 * η) * (∫ x, gr u' x) + ip (fun x => u x * u x) (fun x => v x - ∑ A ∈ range 7, Zn A * N A x) + ∑ a ∈ range m, dot2 n (A a) fun p q => ip (e q) u * ip (fun y => f a y * e p y) u) (Z) :
    nuclearRepulsion nuclei - c0 / 2 + dot2 n H (c1 e F) + dot4 n Z (c2 e F) - dot4 n (mm n (tp Z) (mm n (RR R e) Z)) (c2 e F) / 2
      - dot4 n (fun p q r s => ∑ a ∈ range m, ∑ c ∈ range m, Km a c * A a p q * A c r s) (mS (c1 e F) (c2 e F)) / 2 ≤ (molecule 10 5 nuclei).energy F := by
  have w := (h.n.mul h.n).bi
  --> w : BI fun x => F x * F x
  have C {V : Space → ℝ} (b : BC V) (i) : BC fun x : Conf => V (x i) := b.comp (continuous_apply i)
  have k1 (j) := BC.sum (univ.erase j) fun i => bK i j
  --> k1 : ∀ (j : Fin 10), BC fun x => ∑ i ∈ univ.erase j, K (x j) (x i)
  have v1 := (BC.sum univ (C bv)).cm 2
  --> v1 : BC fun x => 2 * ∑ i, v (x i)
  have a1 := gtrick h.n o bf (((BC.sum univ k1).sub v1).add (BC.const c0)) an hK
  --> a1 : 2 * ∑ i, ∑ a ∈ range m, ∑ p ∈ range n, ∑ q ∈ range n, A a p q * ip F (PP i (fun y => f a y * e p y) (e q) F) ≤ (ev F fun x => ∑ i, ∑ i_1 ∈ univ.erase i, K (x i) (x i_1) - 2 * ∑ i, v (x i) + c0) + dot4 n (fun p q r s => ∑ a ∈ range m, ∑ c ∈ range m, Km a c * A a p q * A c r s) (mS (c1 e F) (c2 e F))
  rw [ev, ip_add w ((BC.sum univ k1).sub v1) (BC.const _), ip_sub w (BC.sum _ k1) v1, ip_cm, ip_sum w k1, ip_sum w (C bv), ← ev.eq_1 F fun _ => c0, ev_c, n1] at a1
  --> a1 : … ≤ ((∑ i, ip (fun x => F x * F x) fun x => …) - 2 * ∑ i, ip (fun x => F x * F x) fun x => v (x i)) + c0 * 1 + …
  simp only [ip_sum w fun i => bK i _] at a1
  --> a1 : … ≤ ((∑ x, ∑ i ∈ univ.erase x, ip (fun x => F x * F x) fun x_1 => K (x_1 x) (x_1 i)) - …) + c0 * 1 + …
  have a2 := sum_le_sum fun j (_ : j ∈ univ) => sum_le_sum fun i (hi : i ∈ univ.erase j) => pair_lo h (ne_of_mem_erase hi) (bR i j) (bK i j) o.b (fun x => hR _ _) n Z
  --> a2 : ∑ i, ∑ i_1 ∈ univ.erase i, ((ev F fun x => K (x i) (x i_1)) + 2 * dot4 n Z (cp e F i_1 i) - dot4 n (mm n (tp Z) (mm n (RR R e) Z)) (cp e F i_1 i)) ≤ ∑ i, ∑ i_1 ∈ univ.erase i, ev F fun x => 1 / ‖x i_1 - x i‖
  simp only [sum_add_distrib, sum_sub_distrib, ← mul_sum, cp_sum] at a2
  --> a2 : (∑ x, ∑ x_1 ∈ univ.erase x, ev F fun x_2 => K (x_2 x) (x_2 x_1)) + 2 * dot4 n Z (c2 e F) - dot4 n (mm n (tp Z) (mm n (RR R e) Z)) (c2 e F) ≤ …
  have n2 := BC.sum (range 7) fun A => (bN A).cm (Zn A)
  --> n2 : BC fun x => ∑ i ∈ range 7, Zn i * N i x
  have a3 := sum_le_sum fun i (_ : i ∈ univ) => one_lo h o bf (bv.sub n2) h1 i
  --> a3 : (∑ i, dot2 n H fun p q => ip F (PP i (e p) (e q) F)) ≤ ∑ i, ((((1 / 2 - 44 * η) * ∫ (x : Conf), kin F i x) + ev F fun x => v (x i) - ∑ i_1 ∈ range 7, Zn i_1 * N i_1 (x i)) + ∑ a ∈ range m, dot2 n (A a) fun p q => ip F (PP i (fun y => f a y * e p y) (e q) F))
  rw [show ∑ i, dot2 n H (fun p q => ip F (PP i (e p) (e q) F)) = dot2 n H (c1 e F) by simp only [dot2, c1]; reorder] at a3
  --> a3 : dot2 n H (c1 e F) ≤ …
  simp only [ev, ip_sub w (C bv _) (C n2 _), ip_sum w fun A => C ((bN A).cm (Zn A)) _, ip_cm, sum_add_distrib, sum_sub_distrib, ← mul_sum] at a3
  --> a3 : dot2 n H (c1 e F) ≤ ((1 / 2 - 44 * η) * ∑ i, ∫ (x : Conf), kin F i x) + ((∑ x, ip (fun x => F x * F x) fun x_1 => v (x_1 x)) - ∑ x, ∑ x_1 ∈ range 7, Zn x_1 * ip (fun x => F x * F x) fun x_2 => N x_1 (x_2 x)) + ∑ x, ∑ a ∈ range m, dot2 n (A a) fun p q => ip F (PP x (fun y => f a y * e p y) (e q) F)
  have a4 := sum_le_sum fun i (_ : i ∈ univ) => sum_le_sum fun A (hA : A ∈ range 7) => mul_le_mul_of_nonneg_left (h.up i (continuous_const (y := Rn A)) (fun _ _ => rfl) (C (bN A) i) e0 fun x => hN A (mem_range.1 hA) _) (Zn_pos (mem_range.1 hA)).le
  --> a4 : (∑ i, ∑ i_1 ∈ range 7, Zn i_1 * ev F fun x => 1 / ‖x i - Rn i_1‖) ≤ ∑ i, ∑ i_1 ∈ range 7, Zn i_1 * ((ev F fun x => N i_1 (x i)) + 4 * η * ∫ (x : Conf), kin F i x)
  simp only [mul_add, sum_add_distrib, ← sum_mul, Zn_sum, ← mul_sum] at a4
  --> a4 : … ≤ (∑ x, ∑ x_1 ∈ range 7, Zn x_1 * ev F fun x_2 => N x_1 (x_2 x)) + 11 * (4 * η * ∑ i, ∫ (x : Conf), kin F i x)
  rw [h.energy, n1]; simp only [ev, dot2] at *
  --> a2 : (∑ x, ∑ x_1 ∈ univ.erase x, ip (fun x => F x * F x) fun x_2 => K (x_2 x) (x_2 x_1)) + 2 * dot4 n Z (c2 e F) - … ≤ ∑ i, ∑ i_1 ∈ univ.erase i, ip (fun x => F x * F x) fun x => 1 / ‖x i_1 - x i‖
  --> a4 : (∑ i, ∑ i_1 ∈ range 7, Zn i_1 * ip (fun x => F x * F x) fun x => 1 / ‖x i - Rn i_1‖) ≤ (∑ x, ∑ x_1 ∈ range 7, Zn x_1 * ip (fun x => F x * F x) fun x_2 => N x_1 (x_2 x)) + …
  --> h1 : ∀ (u : Space → ℝ) (u' : Fin 3 → Space → ℝ), H1 u u' → ∑ x ∈ range n, ∑ x_1 ∈ range n, H x x_1 * (ip (e x_1) u * ip (e x) u) ≤ … + ∑ a ∈ range m, ∑ x ∈ range n, ∑ x_1 ∈ range n, A a x x_1 * (ip (e x_1) u * ip (fun y => f a y * e x y) u)
  --> a3 : ∑ p ∈ range n, ∑ q ∈ range n, H p q * c1 e F p q ≤ … + ∑ x, ∑ a ∈ range m, ∑ x_1 ∈ range n, ∑ x_2 ∈ range n, A a x_1 x_2 * ip F (PP x (fun y => f a y * e x_1 y) (e x_2) F)
  --> ⊢ nuclearRepulsion nuclei - c0 / 2 + ∑ p ∈ range n, ∑ q ∈ range n, H p q * c1 e F p q + dot4 n Z (c2 e F) - … - … ≤ ((∑ i, ∫ (x : Conf), kin F i x) / 2 + (∑ j, ∑ i ∈ univ.erase j, ip (fun x => F x * F x) fun x => 1 / ‖x i - x j‖) / 2 - ∑ i, ∑ A ∈ range 7, Zn A * ip (fun x => F x * F x) fun x => 1 / ‖x i - Rn A‖) + nuclearRepulsion nuclei * 1
  linarith
end
end BH
end

/-! ## Alg -/
noncomputable section
open Finset
namespace BH
lemma sum_cut {M n : ℕ} (h : M ≤ n) {f : ℕ → ℝ} (z : ∀ p, M ≤ p → f p = 0) : ∑ p ∈ range n, f p = ∑ p ∈ range M, f p :=
  (sum_subset (range_mono h) fun p _ hp => z p (by simpa using hp)).symm
def cut2 (a b : ℕ) (h : T2) : T2 := fun p q => if p < a then if q < b then h p q else 0 else 0
def cut4 (a b c d : ℕ) (W : T4) : T4 := fun p q r s => if p < a then if q < b then if r < c then if s < d then W p q r s else 0 else 0 else 0 else 0
def s4 (a b c d : ℕ) (W G : T4) : ℝ := ∑ p ∈ range a, ∑ q ∈ range b, ∑ r ∈ range c, ∑ s ∈ range d, W p q r s * G p q r s
lemma dot2_cut {M n} (h : M ≤ n) (H g) : dot2 n (cut2 M M H) g = dot2 M H g := by
  simp only [dot2, cut2, ite_mul, zero_mul, sum_ite_irrel, sum_const_zero, sum_lt h]
lemma s4_cut {a b c d a' b' c' d'} (ha : a ≤ a') (hb : b ≤ b') (hc : c ≤ c') (hd : d ≤ d') (W G) : s4 a' b' c' d' (cut4 a b c d W) G = s4 a b c d W G := by
  simp only [s4, cut4, ite_mul, zero_mul, sum_ite_irrel, sum_const_zero, sum_lt ha, sum_lt hb, sum_lt hc, sum_lt hd]
lemma d4 (n W G) : dot4 n W G = s4 n n n n W G := rfl
lemma s4_add (a b c d) (A B G : T4) : s4 a b c d (fun p q r s => A p q r s + B p q r s) G = s4 a b c d A G + s4 a b c d B G := by simp only [s4, add_mul, sum_add_distrib]
lemma s4_sub (a b c d) (A B G : T4) : s4 a b c d (fun p q r s => A p q r s - B p q r s) G = s4 a b c d A G - s4 a b c d B G := by simp only [s4, sub_mul, sum_sub_distrib]
lemma s4_cm (a b c d) (k : ℝ) (A G : T4) : s4 a b c d (fun p q r s => k * A p q r s) G = k * s4 a b c d A G := by simp only [s4, mul_assoc, mul_sum]
lemma d2_add (n) (A B G : T2) : dot2 n (fun p q => A p q + B p q) G = dot2 n A G + dot2 n B G := by simp only [dot2, add_mul, sum_add_distrib]
lemma d2_sub (n) (A B G : T2) : dot2 n (fun p q => A p q - B p q) G = dot2 n A G - dot2 n B G := by simp only [dot2, sub_mul, sum_sub_distrib]
lemma d2_cm (n) (k : ℝ) (A G : T2) : dot2 n (fun p q => k * A p q) G = k * dot2 n A G := by simp only [dot2, mul_assoc, mul_sum]
macro "deltas" : tactic => `(tactic| simp +contextual only [dl, ite_mul, mul_ite, one_mul, mul_one, zero_mul, mul_zero, sum_ite_irrel, sum_const_zero, sum_ite_eq, sum_ite_eq', if_true])
macro "spread" : tactic => `(tactic| simp only [mul_add, mul_sub, add_mul, sub_mul, sum_add_distrib, sum_sub_distrib])
lemma cadd {a b c d : ℝ} (h : a = c) (k : b = d) : a + b = c + d := by rw [h, k]
lemma csub {a b c d : ℝ} (h : a = c) (k : b = d) : a - b = c - d := by rw [h, k]
macro "termwise" : tactic => `(tactic| ((repeat' (with_reducible first | apply cadd | apply csub)) <;> reorder))
def pt (n : ℕ) (X : T4) : T2 := fun q s => ∑ p ∈ range n, X p q p s
lemma pt_eq (n X) (g : T2) : s4 n n n n X (fun p q r s => dl p r * g q s) = dot2 n (pt n X) g := by
  simp only [s4, dot2, pt]; deltas; /-> ⊢ ∑ x ∈ range n, ∑ x_1 ∈ range n, ∑ x_2 ∈ range n, X x x_1 x x_2 * g x_1 x_2 = ∑ p ∈ range n, ∑ q ∈ range n, (∑ p_1 ∈ range n, X p_1 p p_1 q) * g p q -/ reorder
lemma conS (n X g G) : s4 n n n n X (mS g G) = dot2 n (pt n X) g + s4 n n n n (fun p q r s => X r p q s) G := by
  rw [← pt_eq]; simp only [s4, mS]; spread; termwise
lemma conT (n X g G) : s4 n n n n X (mT g G) = 3 * dot2 n (pt n X) g - 2 * s4 n n n n (fun p q r s => X s p q r) G - s4 n n n n (fun p q r s => X r p q s) G := by
  rw [← pt_eq]; simp only [s4, mT]; spread; termwise
def q0 (n : ℕ) (X : T4) : ℝ := ∑ p ∈ range n, ∑ q ∈ range n, (4 * X p q p q - 2 * X p q q p)
def q1 (n : ℕ) (X : T4) : T2 := fun p q => ∑ k ∈ range n, (2 * X k p k q + 2 * X p k q k - X k p q k - X p k k q)
lemma conQ (n X g G) : s4 n n n n X (mQ g G) = s4 n n n n X G + q0 n X - dot2 n (q1 n X) g := by
  simp only [s4, mQ, q0, q1, dot2]; spread
  rw [show ∀ a b c d e f g : ℝ, a + (b - c) - (d + e - f - g) = a + b - c - d - e + f + g by intros; /-> a✝ b✝ c✝ d✝ e✝ f✝ g✝ : ℝ  ⊢ a✝ + (b✝ - c✝) - (d✝ + e✝ - f✝ - g✝) = a✝ + b✝ - c✝ - d✝ - e✝ + f✝ + g✝ -/ ring]
  deltas; termwise
section
variable {K n M : ℕ} {g : T2} {G : T4}
lemma Rep.g_gram (R : Rep K g G) : Gram g := by
  refine (Gram.sum (univ : Finset (Fin 2)) (F := fun k p q => if k = 0 then G p 0 q 0 else 2 * (dl 0 0 * g p q) - G p 0 q 0) fun k => ?_) |> fun h => ⟨R.s1, fun β s f x => ?_⟩
  --> k : Fin 2  ⊢ Gram fun p q => if k = 0 then G p 0 q 0 else 2 * (dl 0 0 * g p q) - G p 0 q 0
  · split_ifs
    --> h✝ : k = 0  ⊢ Gram fun p q => G p 0 q 0
    exacts [Gram.comp R.D fun p => (p, 0), Gram.comp R.A fun p => (0, p)]
  --> h : Gram fun a b => ∑ k, if k = 0 then G a 0 b 0 else 2 * (dl 0 0 * g a b) - G a 0 b 0;  β : Type
  --> s : Finset β;  f : β → ℕ;  x : β → ℝ
  --> ⊢ 0 ≤ ∑ i ∈ s, ∑ j ∈ s, x i * (fun i j => g (f i) (f j)) i j * x j
  · have := h.2 β s f x; simp [dl] at this
    --> this : 0 ≤ ∑ x_1 ∈ s, ∑ x_2 ∈ s, x x_1 * (2 * g (f x_1) (f x_2)) * x x_2
    refine (div_nonneg this two_pos.le).trans_eq ?_; /-> ⊢ (∑ x_1 ∈ s, ∑ x_2 ∈ s, x x_1 * (2 * g (f x_1) (f x_2)) * x x_2) / 2 = … -/ reorder
def remW (W XS XT XQ : T4) (N0 N1 : T2) : T4 := fun p q r s => W p q r s - XQ p q r s - XS r p q s + 2 * XT s p q r + XT r p q s + dl q s * (N0 p r - N1 p r)
def remH (M : ℕ) (h : T2) (XS XT XQ : T4) (N0 N1 : T2) (l : ℝ) : T2 := fun p q => h p q + q1 M XQ p q - pt M XS p q - 3 * pt M XT p q - 9 * (N0 p q - N1 p q) + (2 * ∑ k ∈ range M, N1 k k + l) * dl p q
lemma Rep.sos (R : Rep K g G) (hM : M ≤ K) {h N0 N1 W XS XT XQ} {l : ℝ} (l0 : 0 ≤ l) (pQ : Pos4 M M XQ) (p0 : Pos (range M) N0) (p1 : Pos (range M) N1)
    (pH : Pos (range M) (remH M h XS XT XQ N0 N1 l)) (pW : Pos4 M M fun p q r s => remW W XS XT XQ N0 N1 p q r s + remW W XS XT XQ N0 N1 q p s r) :
    q0 M XQ + 20 * ∑ k ∈ range M, N1 k k + 10 * l + dot2 M h g + s4 M M M M W G - s4 M M M M XS (mS g G) - s4 M M M M XT (mT g G) ≥ 0 := by
  have a1 : 0 ≤ s4 M M M M _ _ := R.Q.schur pQ
  --> a1 : 0 ≤ s4 M M M M XQ (mQ g G)
  have a2 : 0 ≤ s4 M M M M _ _ := R.D.schur pW
  --> a2 : 0 ≤ s4 M M M M (fun p q r s => remW W XS XT XQ N0 N1 p q r s + remW W XS XT XQ N0 N1 q p s r) G
  have a3 : 0 ≤ dot2 M _ _ := R.g_gram.schur pH
  --> a3 : 0 ≤ dot2 M (remH M h XS XT XQ N0 N1 l) g
  have sw (X : T4) : s4 M M M M (fun p q r s => X q p s r) G = s4 M M M M X G := by
    unfold s4; rw [sum_comm]; sstep; sstep; rw [sum_comm]; sstep; sstep; /-> x✝⁶ : x✝⁷ ∈ range M;  x✝⁴ : x✝⁵ ∈ range M;  x✝² : x✝³ ∈ range M;  x✝ : x✝¹ ∈ range M  ⊢ (fun p q r s => X q p s r) x✝⁵ x✝⁷ x✝¹ x✝³ * G x✝⁵ x✝⁷ x✝¹ x✝³ = X x✝⁷ x✝⁵ x✝³ x✝¹ * G x✝⁷ x✝⁵ x✝³ x✝¹ -/ rw [R.s2]
  rw [s4_add, sw (remW W XS XT XQ N0 N1)] at a2
  --> a2 : 0 ≤ s4 M M M M (remW W XS XT XQ N0 N1) G + s4 M M M M (remW W XS XT XQ N0 N1) G
  let T : T2 := fun p q => ∑ k ∈ range M, G p k q k
  have e1 (N : T2) : s4 M M M M (fun p q r s => dl q s * N p r) G = dot2 M N T := by simp only [s4, dot2, T]; deltas; /-> ⊢ ∑ x ∈ range M, ∑ x_1 ∈ range M, ∑ x_2 ∈ range M, N x x_2 * G x x_1 x_2 x_1 = ∑ x ∈ range M, ∑ x_1 ∈ range M, N x x_1 * ∑ k ∈ range M, G x k x_1 k -/ reorder
  have e2 : dot2 M dl g = ∑ k ∈ range M, g k k := by simp only [dot2]; /-> ⊢ ∑ p ∈ range M, ∑ q ∈ range M, dl p q * g p q = ∑ k ∈ range M, g k k -/ deltas
  have t1 : ∑ k ∈ Ico M K, g k k = 10 - ∑ k ∈ range M, g k k := by rw [sum_Ico_eq_sub _ hM, R.t1]
  have t2 (N : T2) : dot2 M N (fun p q => ∑ k ∈ Ico M K, G p k q k) = 9 * dot2 M N g - dot2 M N T := by
    simp only [dot2, mul_sum _ _ (9:ℝ), ← sum_sub_distrib]; refine rcg fun p hp => rcg fun q hq => ?_
    --> p : ℕ;  hp : p < M;  q : ℕ;  hq : q < M
    --> ⊢ N p q * ∑ k ∈ Ico M K, G p k q k = 9 * (N p q * g p q) - N p q * T p q
    rw [sum_Ico_eq_sub _ hM, R.t2 p (by omega) q (by omega)]; /-> ⊢ N p q * (9 * g p q - ∑ k ∈ range M, G p k q k) = 9 * (N p q * g p q) - N p q * T p q -/ ring
  have a4 : 0 ≤ dot2 M N0 fun p q => ∑ k ∈ Ico M K, G p k q k := (Gram.sum _ fun k => Gram.comp R.D fun p => (p, k)).schur p0
  have a5 : 0 ≤ 2 * (∑ k ∈ range M, N1 k k) * ∑ k ∈ Ico M K, g k k - dot2 M N1 fun p q => ∑ k ∈ Ico M K, G p k q k := by
    refine ((Gram.sum (Ico M K) fun k => Gram.comp R.A fun p => (p, k)).schur p1).trans_eq ?_
    --> ⊢ ∑ i ∈ range M, ∑ j ∈ range M, N1 i j * ∑ k ∈ Ico M K, (fun p q r s => 2 * (dl p r * g q s) - G q r s p) (i, k).1 (i, k).2 (j, k).1 (j, k).2 = …
    have s (k q p) : G k q k p = G p k q k := (R.s2 ..).trans (R.D.1 (q, k) (p, k))
    simp only [dot2, s]; spread; deltas; /-> ⊢ ∑ x ∈ range M, N1 x x * ∑ x ∈ Ico M K, 2 * g x x - ∑ x ∈ range M, ∑ x_1 ∈ range M, N1 x x_1 * ∑ x_2 ∈ Ico M K, G x x_2 x_1 x_2 = … - ∑ x ∈ range M, ∑ x_1 ∈ range M, N1 x x_1 * ∑ k ∈ Ico M K, G x k x_1 k -/ termwise
  have a6 := mul_nonneg l0 (sum_nonneg fun k (_ : k ∈ Ico M K) => R.g_gram.diag k)
  --> a6 : 0 ≤ l * ∑ i ∈ Ico M K, g i i
  unfold remW at a2; unfold remH at a3
  --> a2 : 0 ≤ s4 M M M M (fun p q r s => W p q r s - XQ p q r s - XS r p q s + 2 * XT s p q r + XT r p q s + dl q s * (N0 p r - N1 p r)) G + s4 M M M M (fun p q r s => W p q r s - XQ p q r s - XS r p q s + 2 * XT s p q r + XT r p q s + dl q s * (N0 p r - N1 p r)) G
  --> a3 : 0 ≤ dot2 M (fun p q => h p q + q1 M XQ p q - pt M XS p q - 3 * pt M XT p q - 9 * (N0 p q - N1 p q) + (2 * ∑ k ∈ range M, N1 k k + l) * dl p q) g
  simp only [s4_add, s4_sub, s4_cm, e1, d2_add, d2_sub, d2_cm, t1, t2, conQ, conS, conT] at a1 a2 a3 a4 a5 a6 ⊢
  --> a1 : 0 ≤ s4 M M M M XQ G + q0 M XQ - dot2 M (q1 M XQ) g
  --> a2 : 0 ≤ s4 M M M M W G - s4 M M M M XQ G - s4 M M M M (fun p q r => XS r p q) G + 2 * s4 M M M M (fun p q r s => XT s p q r) G + s4 M M M M (fun p q r => XT r p q) G + (dot2 M N0 T - dot2 M N1 T) + (s4 M M M M W G - s4 M M M M XQ G - s4 M M M M (fun p q r => XS r p q) G + 2 * s4 M M M M (fun p q r s => XT s p q r) G + s4 M M M M (fun p q r => XT r p q) G + (dot2 M N0 T - dot2 M N1 T))
  --> a3 : 0 ≤ dot2 M h g + dot2 M (q1 M XQ) g - dot2 M (pt M XS) g - 3 * dot2 M (pt M XT) g - 9 * (dot2 M N0 g - dot2 M N1 g) + (2 * ∑ k ∈ range M, N1 k k + l) * dot2 M dl g
  --> a4 : 0 ≤ 9 * dot2 M N0 g - dot2 M N0 T
  --> a5 : 0 ≤ (2 * ∑ k ∈ range M, N1 k k) * (10 - ∑ k ∈ range M, g k k) - (9 * dot2 M N1 g - dot2 M N1 T)
  --> a6 : 0 ≤ l * (10 - ∑ i ∈ range M, g i i)
  --> ⊢ … - (dot2 M (pt M XS) g + s4 M M M M (fun p q r s => XS r p q s) G) - (3 * dot2 M (pt M XT) g - 2 * s4 M M M M (fun p q r s => XT s p q r) G - s4 M M M M (fun p q r s => XT r p q s) G) ≥ 0
  erw [e2] at a3
  --> a3 : 0 ≤ … + (2 * ∑ k ∈ range M, N1 k k + l) * ∑ k ∈ range M, g k k
  linarith
def raw (m : ℕ) (A : T2) (s : T4) : T4 := fun p q i j => ∑ a ∈ range m, A a p * s a q i j
def cEo (m n : ℕ) (s : T4) : T4 := fun i j k l => ∑ a ∈ range m, ∑ q ∈ range n, s a q i j * s a q k l
def cXs (m : ℕ) (s : T4) : T4 := fun j q l r => (∑ a ∈ range m, ∑ i ∈ range 5, (2 * s a q i j - s a q j i) * (2 * s a r i l - s a r l i)) / 2
def cXt (m : ℕ) (s : T4) : T4 := fun j q l r => (∑ a ∈ range m, ∑ i ∈ range 5, s a q j i * s a r l i) / 2
def cx3 (m : ℕ) (s : T4) : T2 := fun q r => ∑ a ∈ range m, ∑ i ∈ range 5, ∑ j ∈ range 5, (2 * s a q i j - s a q j i) * s a r i j
lemma cub0 (o : ℕ) (u v S T : T2) (c : ℝ) : ∑ i ∈ range o, ∑ j ∈ range o, ∑ k ∈ range o, ∑ l ∈ range o, u i j * v k l * (dl i k * (2 * S j l) - dl i l * S j k - dl j k * S i l + dl j l * (S i k / 2) + dl j l * (T i k / 2) - (dl i k * (dl j l * (2 * c)) - dl j k * (dl i l * c)))
    = ∑ j ∈ range o, ∑ l ∈ range o, ∑ i ∈ range o, ((2 * u i j - u j i) * (2 * v i l - v l i) / 2 * S j l + u j i * v l i / 2 * T j l) - ∑ i ∈ range o, ∑ j ∈ range o, (2 * u i j - u j i) * v i j * c := by
  have e (a b c d s : ℝ) : (2 * a - b) * (2 * c - d) / 2 * s = 2 * a * c * s - a * d * s - b * c * s + b * d * s / 2 := by ring
  simp only [e]; spread; deltas; termwise
lemma Rep.cub (R : Rep K g G) (n m A s) : 0 ≤ dot2 n (fun p q => ∑ a ∈ range m, A a p * A a q) g + s4 n n 5 5 (fun p q i j => raw m A s p q i j + raw m A s q p j i) G
    + (s4 5 5 5 5 (cEo m n s) G + (s4 5 n 5 n (cXs m s) (mS g G) + s4 5 n 5 n (cXt m s) (mT g G) - dot2 n (cx3 m s) g)) := by
  refine (sum_nonneg fun a (_ : a ∈ range m) => R.C n 5 (A a) (s a)).trans_eq ?_
  --> ⊢ ∑ i ∈ range m, (∑ p ∈ range n, ∑ q ∈ range n, A i p * A i q * g p q + 2 * ∑ p ∈ range n, ∑ q ∈ range n, ∑ i_1 ∈ range 5, ∑ j ∈ range 5, A i p * s i q i_1 j * G p q i_1 j + ∑ q ∈ range n, ∑ i_1 ∈ range 5, ∑ j ∈ range 5, ∑ r ∈ range n, ∑ k ∈ range 5, ∑ l ∈ range 5, s i q i_1 j * s i r k l * mC g G q i_1 j r k l) = …
  have sw (X : T4) : s4 n n 5 5 (fun p q r s => X q p s r) G = s4 n n 5 5 X G := by
    unfold s4; rw [sum_comm]; sstep; sstep; rw [sum_comm]; sstep; sstep; /-> x✝⁶ : x✝⁷ ∈ range n;  x✝⁴ : x✝⁵ ∈ range n;  x✝² : x✝³ ∈ range 5;  x✝ : x✝¹ ∈ range 5  ⊢ (fun p q r s => X q p s r) x✝⁵ x✝⁷ x✝¹ x✝³ * G x✝⁵ x✝⁷ x✝¹ x✝³ = X x✝⁷ x✝⁵ x✝³ x✝¹ * G x✝⁷ x✝⁵ x✝³ x✝¹ -/ rw [R.s2]
  rw [s4_add, sw (raw m A s), ← two_mul, sum_add_distrib, sum_add_distrib]
  --> ⊢ ∑ x ∈ range m, ∑ p ∈ range n, ∑ q ∈ range n, A x p * A x q * g p q + ∑ x ∈ range m, 2 * ∑ p ∈ range n, ∑ q ∈ range n, ∑ i ∈ range 5, ∑ j ∈ range 5, A x p * s x q i j * G p q i j + ∑ x ∈ range m, ∑ q ∈ range n, ∑ i ∈ range 5, ∑ j ∈ range 5, ∑ r ∈ range n, ∑ k ∈ range 5, ∑ l ∈ range 5, s x q i j * s x r k l * mC g G q i j r k l = … + 2 * s4 n n 5 5 (raw m A s) G + …
  refine cadd (by simp only [dot2, s4, raw]; termwise) ?_
  --> ⊢ … = s4 5 5 5 5 (cEo m n s) G + …
  have e (a q r) := congrArg (∑ i ∈ range 5, ∑ j ∈ range 5, ∑ k ∈ range 5, ∑ l ∈ range 5, s a q i j * s a r k l * (dl q r * G i j k l) + ·) (cub0 5 (s a q) (s a r) (mS g G · q · r) (mT g G · q · r) (g q r))
  refine (scg fun a _ => scg fun q _ => (pull3 _ _ _ _).trans (scg fun r _ => Eq.trans ?_ (e a q r))).trans ?_
  --> a : ℕ;  x✝² : a ∈ range m;  q : ℕ;  x✝¹ : q ∈ range n;  r : ℕ;  x✝ : r ∈ range n  ⊢ (long)
  · simp only [← sum_add_distrib, mC]; sumperm
  · simp only [sum_add_distrib, sum_sub_distrib, s4, dot2, cEo, cXs, cXt, cx3]; deltas; termwise
def dg (d : ℕ → ℝ) : T4 := fun j q l r => dl j l * (dl q r * d q)
def Yc (M : ℕ) (P X : T4) (d : ℕ → ℝ) : T4 := fun j q l r => cut4 5 M 5 M P j q l r + dg d j q l r - X j q l r
def cen (Y : T4) : T2 := fun j q => if j < 5 then 2 * ∑ k ∈ range 5, (Y k k j q + Y j q k k) else 0
lemma Rep.tail (R : Rep K g G) (h5 : 5 ≤ M) (hM : M ≤ n) {Ps Pt Xs Xt} {d : ℕ → ℝ} (d0 : ∀ q, 0 ≤ d q) (ps : Pos4 5 n (Yc M Ps Xs d)) (p2 : Pos4 5 n (Yc M Pt Xt d)) :
    s4 5 n 5 n Xs (mS g G) + s4 5 n 5 n Xt (mT g G) ≤ s4 5 M 5 M Ps (mS g G) + s4 5 M 5 M Pt (mT g G) + dot2 n (fun p q => dl p q * (20 * d p)) g - dot2 n (cen (Yc M Ps Xs d)) g
      + 4 * ∑ j ∈ range 5, ∑ k ∈ range 5, Yc M Ps Xs d j j k k := by
  have a1 : 0 ≤ s4 5 n 5 n _ _ := R.T.schur p2
  --> a1 : 0 ≤ s4 5 n 5 n (Yc M Pt Xt d) (mT g G)
  have m {j} (h : j ∈ range 5) : j ∈ range n := range_mono (h5.trans hM) h
  have a2 : 0 ≤ s4 5 n 5 n (Yc M Ps Xs d) (mS g G) - dot2 n (cen (Yc M Ps Xs d)) g + 4 * ∑ j ∈ range 5, ∑ k ∈ range 5, Yc M Ps Xs d j j k k := by
    refine ((R.S fun p q => dl p q * 2).schur ps).trans_eq ?_
    --> ⊢ ∑ p ∈ range 5, ∑ q ∈ range n, ∑ r ∈ range 5, ∑ s ∈ range n, Yc M Ps Xs d p q r s * (mS g G p q r s - dl p q * 2 * g r s - g p q * (dl r s * 2) + dl p q * 2 * (dl r s * 2)) = …
    simp only [s4, dot2, cen, ite_mul, zero_mul, sum_ite_irrel, sum_const_zero, sum_lt (h5.trans hM)]; spread; rw [← sub_sub]; deltas
    simp +contextual only [m, if_true]; deltas; simp +contextual only [m, if_true]; termwise
  have a3 : s4 5 n 5 n (dg d) (mS g G) + s4 5 n 5 n (dg d) (mT g G) ≤ dot2 n (fun p q => dl p q * (20 * d p)) g := by
    simp only [s4, dg, dot2]; deltas; simp only [← sum_add_distrib]; rw [sum_comm]
    --> ⊢ ∑ y ∈ range n, ∑ x ∈ range 5, (d y * mS g G x y x y + d y * mT g G x y x y) ≤ ∑ x ∈ range n, 20 * d x * g x x
    refine sum_le_sum fun q _ => (sum_le_sum (g := fun _ => 4 * d q * g q q) fun j _ => ?_).trans_eq (by simp; /-> q : ℕ;  x✝ : q ∈ range n  ⊢ 5 * (4 * d q * g q q) = 20 * d q * g q q -/ ring)
    --> q : ℕ;  x✝¹ : q ∈ range n;  j : ℕ;  x✝ : j ∈ range 5
    --> ⊢ d q * mS g G j q j q + d q * mT g G j q j q ≤ 4 * d q * g q q
    have := mul_nonneg (d0 q) (Gram.diag R.D (q, j)); simp [mS, mT, dl]; /-> this : 0 ≤ d q * G (q, j).1 (q, j).2 (q, j).1 (q, j).2  ⊢ d q * (g q q + G q j j q) + d q * (3 * g q q - 2 * G q j q j - G q j j q) ≤ 4 * d q * g q q -/ linarith
  nth_rw 1 [show Yc M Ps Xs d = fun j q l r => cut4 5 M 5 M Ps j q l r + dg d j q l r - Xs j q l r from rfl] at a2
  --> a2 : 0 ≤ s4 5 n 5 n (fun j q l r => cut4 5 M 5 M Ps j q l r + dg d j q l r - Xs j q l r) (mS g G) - dot2 n (cen (Yc M Ps Xs d)) g + …
  unfold Yc at a1
  --> a1 : 0 ≤ s4 5 n 5 n (fun j q l r => cut4 5 M 5 M Pt j q l r + dg d j q l r - Xt j q l r) (mT g G)
  simp only [s4_add, s4_sub, s4_cut le_rfl hM le_rfl hM] at a1 a2; /-> a1 : 0 ≤ s4 5 M 5 M Pt (mT g G) + s4 5 n 5 n (dg d) (mT g G) - s4 5 n 5 n Xt (mT g G);  a2 : 0 ≤ s4 5 M 5 M Ps (mS g G) + s4 5 n 5 n (dg d) (mS g G) - s4 5 n 5 n Xs (mS g G) - dot2 n (cen (Yc M Ps Xs d)) g + … -/ linarith
lemma frob {ι : Type} (s : Finset ι) (Z N : ι → ι → ℝ) {ε : ℝ} (e0 : 0 ≤ ε) (h : (∑ a ∈ s, ∑ b ∈ s, Z a b ^ 2) * (∑ a ∈ s, ∑ b ∈ s, N a b ^ 2) ≤ ε ^ 2) (x : ι → ℝ) :
    ∑ i ∈ s, ∑ j ∈ s, x i * (∑ a ∈ s, Z a i * N a j) * x j ≤ ε * ∑ i ∈ s, x i ^ 2 := by
  have k (Z : ι → ι → ℝ) : ∑ a ∈ s, (∑ i ∈ s, Z a i * x i) ^ 2 ≤ (∑ a ∈ s, ∑ b ∈ s, Z a b ^ 2) * ∑ i ∈ s, x i ^ 2 := by
    rw [sum_mul]; /-> ⊢ ∑ a ∈ s, (∑ i ∈ s, Z a i * x i) ^ 2 ≤ ∑ i ∈ s, (∑ b ∈ s, Z i b ^ 2) * ∑ i ∈ s, x i ^ 2 -/ exact sum_le_sum fun a _ => sum_mul_sq_le_sq_mul_sq ..
  rw [show ∑ i ∈ s, ∑ j ∈ s, x i * (∑ a ∈ s, Z a i * N a j) * x j = ∑ a ∈ s, (∑ i ∈ s, Z a i * x i) * ∑ i ∈ s, N a i * x i by reorder]
  --> ⊢ ∑ a ∈ s, (∑ i ∈ s, Z a i * x i) * ∑ i ∈ s, N a i * x i ≤ ε * ∑ i ∈ s, x i ^ 2
  refine le_of_sq_le_sq ((sum_mul_sq_le_sq_mul_sq ..).trans ((mul_le_mul (k Z) (k N) (by positivity) (by positivity)).trans ?_)) (by positivity)
  --> ⊢ ((∑ a ∈ s, ∑ b ∈ s, Z a b ^ 2) * ∑ i ∈ s, x i ^ 2) * ((∑ a ∈ s, ∑ b ∈ s, N a b ^ 2) * ∑ i ∈ s, x i ^ 2) ≤ (ε * ∑ i ∈ s, x i ^ 2) ^ 2
  linarith [mul_le_mul_of_nonneg_right h (sq_nonneg (∑ i ∈ s, x i ^ 2))]
def zo (M : ℕ) (z : T4) : T4 := fun p q i j => if p < M ∧ q < M then 0 else z p q i j
def ZZ (n M : ℕ) (P z : T4) : T4 := fun p q r s => cut4 M M M M P p q r s + cut4 n n 5 5 (zo M z) p q r s
lemma cut3 {a b c d} (ha : a ≤ n) (hb : b ≤ n) (hc : c ≤ n) (hd : d ≤ n) (A V B) :
    s4 n n n n (mm n (tp (cut4 a a b b A)) (mm n V (cut4 c c d d B))) G = s4 b b d d (mm a (tp A) (mm c V B)) G := by
  rw [← s4_cut hb hb hd hd]; congr 1; ext p q r s; simp only [mm, tp, cut4]
  --> p q r s : ℕ  ⊢ (long)
  simp only [ite_mul, zero_mul, sum_ite_irrel, sum_const_zero, sum_lt ha]
  --> ⊢ (if p < b then if q < b then ∑ x ∈ range a, ∑ x_1 ∈ range a, A x x_1 p q * ∑ a ∈ range n, ∑ b ∈ range n, V x x_1 a b * if a < c then if b < c then if r < d then if s < d then B a b r s else 0 else 0 else 0 else 0 else 0 else 0) = if p < b then if q < b then if r < d then if s < d then ∑ a_1 ∈ range a, ∑ b ∈ range a, A a_1 b p q * ∑ a ∈ range c, ∑ b_1 ∈ range c, V a_1 b a b_1 * B a b_1 r s else 0 else 0 else 0 else 0
  simp only [mul_ite, mul_zero, sum_ite_irrel, sum_const_zero, sum_lt hc]
set_option maxHeartbeats 1000000 in
lemma Rep.zrz (R : Rep K g G) (h5 : 5 ≤ M) (hM : M ≤ n) {V P z : T4} (sy : ∀ p q r s, V p q r s = V r s p q) {ε : ℝ} (e0 : 0 ≤ ε)
    (h : (∑ a ∈ range M, ∑ b ∈ range M, ∑ c ∈ range M, ∑ d ∈ range M, P a b c d ^ 2) * (∑ a ∈ range M, ∑ b ∈ range M, ∑ c ∈ range M, ∑ d ∈ range M, (mm M V P a b c d + cut4 n n 5 5 (mm n V (zo M z)) a b c d - dl a c * dl b d) ^ 2) ≤ ε ^ 2) :
    s4 n n n n (mm n (tp (ZZ n M P z)) (mm n V (ZZ n M P z))) G ≤ s4 M M M M P G + ε * s4 M M M M (fun p q r s => dl p r * dl q s) G
      + s4 5 5 M M (mm M (tp (mm n V (zo M z))) P) G + s4 5 5 5 5 (mm n (tp (zo M z)) (mm n V (zo M z))) G := by
  have hn := h5.trans hM
  --> hn : 5 ≤ n
  let T := range M ×ˢ range M
  let N : T4 := fun a b c d => mm M V P a b c d + cut4 n n 5 5 (mm n V (zo M z)) a b c d - dl a c * dl b d
  have a := Gram.schur R.D (s := T) (X := fun i j => ε * (if i = j then 1 else 0) - ∑ a ∈ T, P a.1 a.2 i.1 i.2 * N a.1 a.2 j.1 j.2) fun x => by
    --> x : ℕ × ℕ → ℝ
    --> ⊢ 0 ≤ ∑ i ∈ T, ∑ j ∈ T, x i * (fun i j => (ε * if i = j then 1 else 0) - ∑ a ∈ T, P a.1 a.2 i.1 i.2 * N a.1 a.2 j.1 j.2) i j * x j
    refine (sub_nonneg.2 (frob T (fun a i => P a.1 a.2 i.1 i.2) (fun a i => N a.1 a.2 i.1 i.2) e0 (by simpa only [T, sum_product] using h) x)).trans_eq ?_
    --> ⊢ ε * ∑ i ∈ T, x i ^ 2 - ∑ i ∈ T, ∑ j ∈ T, (x i * …) * x j = ∑ i ∈ T, ∑ j ∈ T, x i * (fun i j => (ε * if i = j then 1 else 0) - ∑ a ∈ T, P a.1 a.2 i.1 i.2 * N a.1 a.2 j.1 j.2) i j * x j
    spread; deltas; /-> ⊢ … = ∑ x_1 ∈ T, x x_1 * ε * x x_1 - ∑ x_1 ∈ T, ∑ x_2 ∈ T, (x x_1 * ∑ a ∈ T, P a.1 a.2 x_1.1 x_1.2 * N a.1 a.2 x_2.1 x_2.2) * x x_2 -/ termwise
  --> a : 0 ≤ ∑ i ∈ T, ∑ j ∈ T, ((ε * if i = j then 1 else 0) - ∑ a ∈ T, P a.1 a.2 i.1 i.2 * N a.1 a.2 j.1 j.2) * G i.1 i.2 j.1 j.2
  have m {j} (h : j ∈ range M) : j < n := (mem_range.1 h).trans_le hM
  have b : 0 ≤ ε * s4 M M M M (fun p q r s => dl p r * dl q s) G - (s4 M M M M (mm M (tp P) (mm M V P)) G + s4 M M 5 5 (mm M (tp P) (mm n V (zo M z))) G - s4 M M M M (tp P) G) := by
    refine a.trans_eq ?_
    --> ⊢ ∑ i ∈ T, ∑ j ∈ T, ((ε * if i = j then 1 else 0) - ∑ a ∈ T, P a.1 a.2 i.1 i.2 * N a.1 a.2 j.1 j.2) * G i.1 i.2 j.1 j.2 = …
    simp only [T, sum_product, N, Prod.mk.injEq, ite_and, s4, mm.eq_1 M (tp P), tp, cut4]; spread; deltas
    simp +contextual only [m, if_true, sum_ite_irrel, sum_const_zero, ite_mul, zero_mul, sum_lt h5]; termwise
  have c : s4 M M M M (tp P) G = s4 M M M M P G := by
    unfold s4; rw [pull4, pull4]; sstep; sstep; sstep; sstep; /-> x✝⁶ : x✝⁷ ∈ range M;  x✝⁴ : x✝⁵ ∈ range M;  x✝² : x✝³ ∈ range M;  x✝ : x✝¹ ∈ range M  ⊢ tp P x✝³ x✝¹ x✝⁷ x✝⁵ * G x✝³ x✝¹ x✝⁷ x✝⁵ = P x✝⁷ x✝⁵ x✝³ x✝¹ * G x✝⁷ x✝⁵ x✝³ x✝¹ -/ exact congrArg _ (R.D.1 (_, _) (_, _))
  have d : s4 n n n n (mm n (tp (ZZ n M P z)) (mm n V (ZZ n M P z))) G = s4 M M M M (mm M (tp P) (mm M V P)) G + s4 5 5 M M (mm n (tp (zo M z)) (mm M V P)) G + (s4 M M 5 5 (mm M (tp P) (mm n V (zo M z))) G + s4 5 5 5 5 (mm n (tp (zo M z)) (mm n V (zo M z))) G) := by
    rw [← cut3 hM hM hM hM, ← cut3 le_rfl hn hM hM, ← cut3 hM hM le_rfl hn, ← cut3 le_rfl hn le_rfl hn]
    --> ⊢ … = s4 n n n n (mm n (tp (cut4 M M M M P)) (mm n V (cut4 M M M M P))) G + s4 n n n n (mm n (tp (cut4 n n 5 5 (zo M z))) (mm n V (cut4 M M M M P))) G + (s4 n n n n (mm n (tp (cut4 M M M M P)) (mm n V (cut4 n n 5 5 (zo M z)))) G + s4 n n n n (mm n (tp (cut4 n n 5 5 (zo M z))) (mm n V (cut4 n n 5 5 (zo M z)))) G)
    unfold ZZ; generalize cut4 M M M M P = A; generalize cut4 n n 5 5 (zo M z) = B
    --> A B : T4
    --> ⊢ s4 n n n n (mm n (tp fun p q r s => A p q r s + B p q r s) (mm n V fun p q r s => A p q r s + B p q r s)) G = s4 n n n n (mm n (tp A) (mm n V A)) G + s4 n n n n (mm n (tp B) (mm n V A)) G + (s4 n n n n (mm n (tp A) (mm n V B)) G + s4 n n n n (mm n (tp B) (mm n V B)) G)
    simp only [← s4_add]; congr 1; ext; simp only [mm, tp]; spread
  have e : mm n (tp (zo M z)) (mm M V P) = mm M (tp (mm n V (zo M z))) P := by
    have s : V = tp V := by ext; /-> ⊢ V x✝³ x✝² x✝¹ x✝ = tp V x✝³ x✝² x✝¹ x✝ -/ apply sy
    nth_rw 1 [s]; ext; simp only [mm, tp]; /-> ⊢ ∑ a ∈ range n, ∑ b ∈ range n, zo M z a b x✝³ x✝² * ∑ a_1 ∈ range M, ∑ b_1 ∈ range M, V a_1 b_1 a b * P a_1 b_1 x✝¹ x✝ = ∑ a ∈ range M, ∑ b ∈ range M, (∑ a_1 ∈ range n, ∑ b_1 ∈ range n, V a b a_1 b_1 * zo M z a_1 b_1 x✝³ x✝²) * P a b x✝¹ x✝ -/ reorder
  rw [d, e]; /-> ⊢ s4 M M M M (mm M (tp P) (mm M V P)) G + … + (s4 M M 5 5 (mm M (tp P) (mm n V (zo M z))) G + …) ≤ s4 M M M M P G + ε * s4 M M M M (fun p q r s => dl p r * dl q s) G + s4 5 5 M M (mm M (tp (mm n V (zo M z))) P) G + s4 5 5 5 5 (mm n (tp (zo M z)) (mm n V (zo M z))) G -/ linarith
def zz (m : ℕ) (A : T2) (s : T4) : T4 := fun p q i j => raw m A s p q i j + raw m A s q p j i
def Htot (n M m : ℕ) (hP A : T2) (s Ps : T4) (d : ℕ → ℝ) : T2 := fun p q => cut2 M M hP p q + ∑ a ∈ range m, A a p * A a q - cx3 m s p q + dl p q * (20 * d p) - cen (Yc M Ps (cXs m s) d) p q
def Weff (n M : ℕ) (V P z Eo : T4) (ε : ℝ) : T4 := fun p q r s => 1 / 2 * (P p q r s - ε * (dl p r * dl q s) - cut4 5 5 M M (mm M (tp (mm n V (zo M z))) P) p q r s - cut4 5 5 5 5 (mm n (tp (zo M z)) (mm n V (zo M z))) p q r s)
  - cut4 M M 5 5 z p q r s - cut4 5 5 5 5 Eo p q r s
theorem Rep.fin (R : Rep K g G) (h5 : 5 ≤ M) (hM : M ≤ n) (hK : n ≤ K) {m hP A s Ps Pt d V P N0 N1 XQ} {XS XT XK XS' XT' : T4} {ε l : ℝ}
    (sy : ∀ p q r s, V p q r s = V r s p q) (e0 : 0 ≤ ε) (l0 : 0 ≤ l) (d0 : ∀ q, 0 ≤ d q)
    (h : (∑ a ∈ range M, ∑ b ∈ range M, ∑ c ∈ range M, ∑ d ∈ range M, P a b c d ^ 2) * (∑ a ∈ range M, ∑ b ∈ range M, ∑ c ∈ range M, ∑ d ∈ range M, (mm M V P a b c d + cut4 n n 5 5 (mm n V (zo M (zz m A s))) a b c d - dl a c * dl b d) ^ 2) ≤ ε ^ 2)
    (ps : Pos4 5 n (Yc M Ps (cXs m s) d)) (p2 : Pos4 5 n (Yc M Pt (cXt m s) d)) (pS : Pos4 M M XS) (pT : Pos4 M M XT) (pQ : Pos4 M M XQ) (p0 : Pos (range M) N0) (p1 : Pos (range M) N1)
    (eS : XS' = fun p q r s => XS p q r s + cut4 5 M 5 M Ps p q r s + 1 / 2 * XK p q r s) (eT : XT' = fun p q r s => XT p q r s + cut4 5 M 5 M Pt p q r s)
    {W} (eW : W = remW (Weff n M V P (zz m A s) (cEo m n s) ε) XS' XT' XQ N0 N1)
    (pH : Pos (range M) (remH M hP XS' XT' XQ N0 N1 l)) (pW : Pos4 M M fun p q r s => W p q r s + W q p s r) :
    -(q0 M XQ + 20 * ∑ k ∈ range M, N1 k k + 10 * l + 4 * ∑ j ∈ range 5, ∑ k ∈ range 5, Yc M Ps (cXs m s) d j j k k) ≤
    dot2 n (Htot n M m hP A s Ps d) g + s4 n n n n (ZZ n M P (zz m A s)) G - s4 n n n n (mm n (tp (ZZ n M P (zz m A s))) (mm n V (ZZ n M P (zz m A s)))) G / 2 - s4 M M M M XK (mS g G) / 2 := by
  have hn := h5.trans hM
  --> hn : 5 ≤ n
  subst eS eT eW
  --> pH : Pos (range M) (remH M hP (fun p q r s => XS p q r s + cut4 5 M 5 M Ps p q r s + 1 / 2 * XK p q r s) (fun p q r s => XT p q r s + cut4 5 M 5 M Pt p q r s) XQ N0 N1 l)
  --> pW : Pos4 M M fun p q r s_1 => remW (Weff n M V P (zz m A s) (cEo m n s) ε) (fun p q r s => XS p q r s + cut4 5 M 5 M Ps p q r s + 1 / 2 * XK p q r s) (fun p q r s => XT p q r s + cut4 5 M 5 M Pt p q r s) XQ N0 N1 p q r s_1 + remW (Weff n M V P (zz m A s) (cEo m n s) ε) (fun p q r s => XS p q r s + cut4 5 M 5 M Ps p q r s + 1 / 2 * XK p q r s) (fun p q r s => XT p q r s + cut4 5 M 5 M Pt p q r s) XQ N0 N1 q p s_1 r
  have a1 := R.sos (hM.trans hK) l0 pQ p0 p1 pH pW
  --> a1 : q0 M XQ + 20 * ∑ k ∈ range M, N1 k k + 10 * l + dot2 M hP g + s4 M M M M (Weff n M V P (zz m A s) (cEo m n s) ε) G - s4 M M M M (fun p q r s => XS p q r s + cut4 5 M 5 M Ps p q r s + 1 / 2 * XK p q r s) (mS g G) - s4 M M M M (fun p q r s => XT p q r s + cut4 5 M 5 M Pt p q r s) (mT g G) ≥ 0
  have a2 := R.zrz h5 hM sy e0 h
  --> a2 : s4 n n n n (mm n (tp (ZZ n M P (zz m A s))) (mm n V (ZZ n M P (zz m A s)))) G ≤ s4 M M M M P G + ε * s4 M M M M (fun p q r s => dl p r * dl q s) G + s4 5 5 M M (mm M (tp (mm n V (zo M (zz m A s)))) P) G + s4 5 5 5 5 (mm n (tp (zo M (zz m A s))) (mm n V (zo M (zz m A s)))) G
  have a3 := R.tail h5 hM d0 ps p2
  --> a3 : s4 5 n 5 n (cXs m s) (mS g G) + s4 5 n 5 n (cXt m s) (mT g G) ≤ s4 5 M 5 M Ps (mS g G) + s4 5 M 5 M Pt (mT g G) + dot2 n (fun p q => dl p q * (20 * d p)) g - dot2 n (cen (Yc M Ps (cXs m s) d)) g + 4 * ∑ j ∈ range 5, ∑ k ∈ range 5, Yc M Ps (cXs m s) d j j k k
  have a4 := R.cub n m A s
  --> a4 : 0 ≤ dot2 n (fun p q => ∑ a ∈ range m, A a p * A a q) g + s4 n n 5 5 (fun p q i j => raw m A s p q i j + raw m A s q p j i) G + (s4 5 5 5 5 (cEo m n s) G + (s4 5 n 5 n (cXs m s) (mS g G) + s4 5 n 5 n (cXt m s) (mT g G) - dot2 n (cx3 m s) g))
  have a5 : 0 ≤ s4 M M M M XS (mS g G) := by simpa [s4] using (R.S 0).schur pS
  have a6 : 0 ≤ s4 M M M M XT (mT g G) := R.T.schur pT
  have z (z : T4) : s4 n n 5 5 (zo M z) G = s4 n n 5 5 z G - s4 M M 5 5 z G := by
    rw [← s4_cut hM hM le_rfl le_rfl, ← s4_sub]
    --> ⊢ s4 n n 5 5 (zo M z) G = s4 n n 5 5 (fun p q r s => z p q r s - cut4 M M 5 5 z p q r s) G
    refine rcg fun p _ => rcg fun q _ => rcg fun r hr => rcg fun s hs => ?_
    --> h : … * ∑ a ∈ range M, ∑ b ∈ range M, ∑ c ∈ range M, ∑ d ∈ range M, (mm M V P a b c d + cut4 n n 5 5 (mm n V (zo M (zz m A s✝))) a b c d - dl a c * dl b d) ^ 2 ≤ ε ^ 2
    --> ps : Pos4 5 n (Yc M Ps (cXs m s✝) d);  p2 : Pos4 5 n (Yc M Pt (cXt m s✝) d)
    --> pW : Pos4 M M fun p q r s => remW (Weff n M V P (zz m A s✝) (cEo m n s✝) ε) … … XQ N0 N1 p q r s + remW (Weff n M V P (zz m A s✝) (cEo m n s✝) ε) … … XQ N0 N1 q p s r
    --> a1 : … + s4 M M M M (Weff n M V P (zz m A s✝) (cEo m n s✝) ε) G - … - … ≥ 0
    --> a2 : s4 n n n n (mm n (tp (ZZ n M P (zz m A s✝))) (mm n V (ZZ n M P (zz m A s✝)))) G ≤ … + s4 5 5 M M (mm M (tp (mm n V (zo M (zz m A s✝)))) P) G + s4 5 5 5 5 (mm n (tp (zo M (zz m A s✝))) (mm n V (zo M (zz m A s✝)))) G
    --> a3 : s4 5 n 5 n (cXs m s✝) (mS g G) + s4 5 n 5 n (cXt m s✝) (mT g G) ≤ … - dot2 n (cen (Yc M Ps (cXs m s✝) d)) g + 4 * ∑ j ∈ range 5, ∑ k ∈ range 5, Yc M Ps (cXs m s✝) d j j k k
    --> a4 : 0 ≤ … + s4 n n 5 5 (fun p q i j => raw m A s✝ p q i j + raw m A s✝ q p j i) G + (s4 5 5 5 5 (cEo m n s✝) G + (s4 5 n 5 n (cXs m s✝) (mS g G) + s4 5 n 5 n (cXt m s✝) (mT g G) - dot2 n (cx3 m s✝) g))
    --> p : ℕ;  x✝¹ : p < n;  q : ℕ;  x✝ : q < n;  r : ℕ;  hr : r < 5;  s : ℕ;  hs : s < 5
    --> ⊢ zo M z p q r s * G p q r s = (fun p q r s => z p q r s - cut4 M M 5 5 z p q r s) p q r s * G p q r s
    by_cases a : p < M <;> by_cases b : q < M <;> simp only [zo, cut4, hr, hs, a, b] <;> simp
  have a7 : s4 n n n n (ZZ n M P (zz m A s)) G = s4 M M M M P G + s4 n n 5 5 (zo M (zz m A s)) G := by
    unfold ZZ; /-> ⊢ s4 n n n n (fun p q r s_1 => cut4 M M M M P p q r s_1 + cut4 n n 5 5 (zo M (zz m A s)) p q r s_1) G = … -/ rw [s4_add, ← s4_cut hM hM hM hM, ← s4_cut le_rfl le_rfl hn hn]
  rw [a7, z]; unfold Weff at a1; unfold Htot
  --> a1 : … + s4 M M M M (fun p q r s_1 => 1 / 2 * (P p q r s_1 - ε * (dl p r * dl q s_1) - cut4 5 5 M M (mm M (tp (mm n V (zo M (zz m A s)))) P) p q r s_1 - cut4 5 5 5 5 (mm n (tp (zo M (zz m A s))) (mm n V (zo M (zz m A s)))) p q r s_1) - cut4 M M 5 5 (zz m A s) p q r s_1 - cut4 5 5 5 5 (cEo m n s) p q r s_1) G - … - … ≥ 0
  --> ⊢ … ≤ dot2 n (fun p q => cut2 M M hP p q + ∑ a ∈ range m, A a p * A a q - cx3 m s p q + dl p q * (20 * d p) - cen (Yc M Ps (cXs m s) d) p q) g + (s4 M M M M P G + (s4 n n 5 5 (zz m A s) G - s4 M M 5 5 (zz m A s) G)) - … - s4 M M M M XK (mS g G) / 2
  simp only [s4_add, s4_sub, s4_cm, s4_cut h5 h5 le_rfl le_rfl, s4_cut h5 h5 h5 h5, s4_cut le_rfl le_rfl h5 h5, s4_cut h5 le_rfl h5 le_rfl, d2_add, d2_sub, dot2_cut hM] at a1 ⊢
  --> a1 : … + (1 / 2 * (s4 M M M M P G - ε * s4 M M M M (fun p q r s => dl p r * dl q s) G - s4 5 5 M M … G - s4 5 5 5 5 … G) - s4 M M 5 5 (zz m A s) G - s4 5 5 5 5 (cEo m n s) G) - (s4 M M M M XS (mS g G) + s4 5 M 5 M Ps (mS g G) + 1 / 2 * s4 M M M M XK (mS g G)) - (s4 M M M M XT (mT g G) + s4 5 M 5 M Pt (mT g G)) ≥ 0
  --> ⊢ … ≤ dot2 M hP g + dot2 n (fun p q => ∑ a ∈ range m, A a p * A a q) g - dot2 n (cx3 m s) g + dot2 n (fun p q => dl p q * (20 * d p)) g - dot2 n (cen (Yc M Ps (cXs m s) d)) g + … - … - s4 M M M M XK (mS g G) / 2
  rw [show (fun p q i j => raw m A s p q i j + raw m A s q p j i) = zz m A s from rfl] at a4
  --> a4 : 0 ≤ … + s4 n n 5 5 (zz m A s) G + …
  linarith
end
end BH
end

/-! ## Up -/
noncomputable section
open Finset MeasureTheory Function Filter Topology
namespace BH
lemma ground_le {L : ℝ} (lb : ∀ ψ, (molecule 10 5 nuclei).IsState ψ → L ≤ (molecule 10 5 nuclei).energy ψ) {F} (h : Test F) (pa : Pau F) (p : 0 < ip F F) :
    L ≤ quantity ∧ quantity * ip F F ≤ (molecule 10 5 nuclei).energy F := by
  obtain ⟨c, hc⟩ : ∃ c : ℝ, c * c = (ip F F)⁻¹ := ⟨_, Real.mul_self_sqrt (by positivity)⟩
  have st : (molecule 10 5 nuclei).IsState fun x => c * F x := ⟨contDiff_const.mul h.s, h.c.mul_left, pa.mul c, by
    --> ⊢ ∫ (x : Fin 10 → Space), (fun x => c * F x) x ^ 2 = 1
    rw [int_cm (g := fun x => F x * F x) (c * c) fun x => by ring, hc]; /-> ⊢ (ip F F)⁻¹ * ∫ (x : Conf), F x * F x = 1 -/ exact inv_mul_cancel₀ p.ne'⟩
  refine ⟨le_csInf ⟨_, _, st, rfl⟩ (Set.forall_mem_image.2 lb), ?_⟩
  --> ⊢ quantity * ip F F ≤ (molecule 10 5 nuclei).energy F
  rw [← le_div_iff₀ p, div_eq_inv_mul, ← hc]
  --> ⊢ quantity ≤ c * c * (molecule 10 5 nuclei).energy F
  refine csInf_le ⟨L, Set.forall_mem_image.2 lb⟩ ⟨_, st, int_cm _ fun x => ?_⟩
  --> x : Fin 10 → Space
  --> ⊢ kinetic (molecule 10 5 nuclei).mass (fun x => c * F x) x + (molecule 10 5 nuclei).potential x * (fun x => c * F x) x ^ 2 = c * c * (kinetic (molecule 10 5 nuclei).mass F x + (molecule 10 5 nuclei).potential x * F x ^ 2)
  simp only [kinetic, fderiv_const_mul (h.s.differentiable (by simp) x), ContinuousLinearMap.smul_apply, smul_eq_mul, mul_add]; /-> ⊢ ∑ x_1, ∑ x_2, (c * (fderiv ℝ F x) (Pi.single x_1 (EuclideanSpace.single x_2 1))) ^ 2 / (2 * (molecule 10 5 nuclei).mass x_1) + (molecule 10 5 nuclei).potential x * (c * F x) ^ 2 = c * c * ∑ i, ∑ k, (fderiv ℝ F x) (Pi.single i (EuclideanSpace.single k 1)) ^ 2 / (2 * (molecule 10 5 nuclei).mass i) + c * c * ((molecule 10 5 nuclei).potential x * F x ^ 2) -/ termwise
lemma uncut {F V : Conf → ℝ} (s : ContDiff ℝ (⊤ : ℕ∞) F) (n : NI F) (d : ∀ i d, NI (pd F i d)) (pa : Pau F) (p : 0 < ip F F) (b : BC V) {κ E : ℝ} {P : Prop}
    (h : ∀ F, Test F → Pau F → 0 < ip F F → P ∧ E * ip F F ≤ κ * (∑ i, ∫ x, kin F i x) + ev F V) : P ∧ E * ip F F ≤ κ * (∑ i, ∫ x, kin F i x) + ev F V := by
  let w : ContDiffBump (0 : Space) := default
  let X := pr fun _ => w
  have sX : ContDiff ℝ (⊤ : ℕ∞) X := contDiff_prod fun k _ => w.contDiff.comp (contDiff_apply ℝ Space k)
  have tX : Test X := ⟨sX, HasCompactSupport.intro (isCompact_univ_pi fun _ : Fin 10 => w.hasCompactSupport) fun x hx => by
    --> x : Conf;  hx : x ∉ Set.univ.pi fun x => tsupport ↑w  ⊢ X x = 0
    by_contra z; /-> z : ¬X x = 0  ⊢ False -/ exact hx fun i _ => subset_tsupport _ (prod_ne_zero_iff.1 z i (mem_univ _))⟩
  have X0 : X 0 = 1 := prod_eq_one fun _ _ => w.one_of_mem_closedBall (by simpa using w.rIn_pos.le)
  have sy (π : Equiv.Perm (Fin 10)) (x) : X (x ∘ π) = X x := Equiv.prod_comp π fun k => w (x k)
  clear_value X
  let u (t : ℝ) (x : Conf) := X (t • x) * F x
  have du (t i d x) : pd (u t) i d x = X (t • x) * pd F i d x + t * (pd X i d (t • x) * F x) := by
    have := ((sX.differentiable (by simp) (t • x)).hasFDerivAt.comp x ((hasFDerivAt_id (𝕜 := ℝ) x).const_smul t)).fun_mul (s.differentiable (by simp) x).hasFDerivAt
    --> this : HasFDerivAt (fun i => (X ∘ HSMul.hSMul t) i * F i) ((X ∘ HSMul.hSMul t) x • fderiv ℝ F x + F x • fderiv ℝ X (t • x) ∘SL (t • ContinuousLinearMap.id ℝ Conf)) x
    erw [pd, this.fderiv]; simp [pd]; /-> ⊢ F x * (t * (fderiv ℝ X (t • x)) (Pi.single i (ed d))) = t * ((fderiv ℝ X (t • x)) (Pi.single i (ed d)) * F x) -/ ring
  have C {A G : Conf → ℝ} (a : BC A) (g : BI G) : Continuous fun t : ℝ => ∫ x, A (t • x) * G x := by
    obtain ⟨C, hC⟩ := a.b; have := a.c; have := g.c
    --> C : ℝ;  hC : ∀ (x : Conf), |A x| ≤ C;  this✝ : Continuous A;  this : Continuous G
    exact continuous_of_dominated (fun x => Continuous.aestronglyMeasurable (by fun_prop)) (fun t => ae_of_all _ fun x => by rw [norm_mul]; exact mul_le_mul_of_nonneg_right (hC _) (abs_nonneg _)) (g.abs.cm C).i (ae_of_all _ fun y => by fun_prop)
  have a := tX.n.bc
  --> a : BC X
  have c1 : Continuous fun t => ip (u t) (u t) := (C (a.mul a) (n.mul n).bi).congr fun t => icg fun x => by simp only [u]; /-> t : ℝ;  x : Conf  ⊢ X (t • x) * X (t • x) * (F x * F x) = X (t • x) * F x * (X (t • x) * F x) -/ ring
  have c2 : Continuous fun t => ev (u t) V := (C (a.mul a) (b.bi (n.mul n).bi)).congr fun t => icg fun x => by simp only [u]; /-> t : ℝ;  x : Conf  ⊢ X (t • x) * X (t • x) * (V x * (F x * F x)) = X (t • x) * F x * (X (t • x) * F x) * V x -/ ring
  have c3 (i) : Continuous fun t => ∫ x, kin (u t) i x := by
    have S {A : Conf → ℝ} (a : BC A) (t : ℝ) := a.comp (continuous_const_smul t)
    --> S : ∀ {A : Conf → ℝ}, BC A → ∀ (t : ℝ), BC fun x => A (t • x)
    have a' (k) := (tX.d i k).bc
    --> a' : ∀ (k : Fin 3), BC (pd X i k)
    have B (t k) : BI (pd (u t) i k) := (((S a t).bi (d i k).bi).add (((S (a' k) t).bi n.bi).cm t)).cg fun x => (du ..).symm
    simp only [kin, isum _ fun k => (B _ k).mul (B _ k)]; refine continuous_finsetSum _ fun k _ => ?_
    --> k : Fin 3;  x✝ : k ∈ univ  ⊢ Continuous fun t => ∫ (x : Conf), pd (u t) i k x * pd (u t) i k x
    refine (((C (a.mul a) ((d i k).mul (d i k)).bi).fun_add (((continuous_const (y := (2:ℝ))).fun_mul continuous_id').fun_mul (C (a.mul (a' k)) ((d i k).mul n).bi))).fun_add ((continuous_id'.fun_mul continuous_id').fun_mul (C ((a' k).mul (a' k)) (n.mul n).bi))).congr fun t => ?_
    --> t : ℝ
    --> ⊢ ((∫ (x : Conf), X (t • x) * X (t • x) * (pd F i k x * pd F i k x)) + 2 * t * ∫ (x : Conf), X (t • x) * pd X i k (t • x) * (pd F i k x * F x)) + t * t * ∫ (x : Conf), pd X i k (t • x) * pd X i k (t • x) * (F x * F x) = …
    have i1 := (S (a.mul a) t).bi ((d i k).mul (d i k)).bi
    --> i1 : BI fun x => X (t • x) * X (t • x) * (pd F i k x * pd F i k x)
    have i2 := ((S (a.mul (a' k)) t).bi ((d i k).mul n).bi).cm (2 * t)
    --> i2 : BI fun x => 2 * t * (X (t • x) * pd X i k (t • x) * (pd F i k x * F x))
    have i3 := ((S ((a' k).mul (a' k)) t).bi (n.mul n).bi).cm (t * t)
    --> i3 : BI fun x => t * t * (pd X i k (t • x) * pd X i k (t • x) * (F x * F x))
    rw [← integral_const_mul, ← integral_const_mul, ← integral_add i1.i i2.i, ← integral_add (i1.add i2).i i3.i]
    --> ⊢ ∫ (a : Conf), X (t • a) * X (t • a) * (pd F i k a * pd F i k a) + 2 * t * (X (t • a) * pd X i k (t • a) * (pd F i k a * F a)) + t * t * (pd X i k (t • a) * pd X i k (t • a) * (F a * F a)) = …
    exact icg fun x => by rw [du]; /-> x : Conf  ⊢ X (t • x) * X (t • x) * (pd F i k x * pd F i k x) + 2 * t * (X (t • x) * pd X i k (t • x) * (pd F i k x * F x)) + t * t * (pd X i k (t • x) * pd X i k (t • x) * (F x * F x)) = (X (t • x) * pd F i k x + t * (pd X i k (t • x) * F x)) * (X (t • x) * pd F i k x + t * (pd X i k (t • x) * F x)) -/ ring
  have u0 : u 0 = F := by ext; /-> x✝ : Conf  ⊢ u 0 x✝ = F x✝ -/ simp [u, X0]
  have ee : ∀ᶠ t in 𝓝[≠] (0:ℝ), P ∧ E * ip (u t) (u t) ≤ κ * (∑ i, ∫ x, kin (u t) i x) + ev (u t) V := by
    filter_upwards [self_mem_nhdsWithin, nhdsWithin_le_nhds ((c1.tendsto 0).eventually_const_lt (u0.symm ▸ p))] with t t0 tp
    --> t : ℝ;  t0 : t ∈ {0}ᶜ;  tp : 0 < ip (u t) (u t)
    refine h _ ⟨(sX.comp (contDiff_const_smul t)).mul s, (tX.c.comp_smul t0).mul_right⟩ (fun i j a b x => ?_) tp
    --> i j : Fin 10;  a : i ≠ j;  b : ↑i < 5 ↔ ↑j < 5;  x : Fin 10 → Space
    --> ⊢ u t (x ∘ ⇑(Equiv.swap i j)) = -u t x
    simp only [u, pa i j a b]; erw [sy _ (t • x)]; /-> ⊢ X (t • x) * -F x = -(X (t • x) * F x) -/ ring
  refine ⟨ee.exists.choose_spec.1, ?_⟩
  --> ⊢ E * ip F F ≤ (κ * ∑ i, ∫ (x : Conf), kin F i x) + ev F V
  rw [← u0]
  --> ⊢ E * ip (u 0) (u 0) ≤ (κ * ∑ i, ∫ (x : Conf), kin (u 0) i x) + ev (u 0) V
  exact le_of_tendsto_of_tendsto (((c1.tendsto 0).const_mul E).mono_left nhdsWithin_le_nhds) (((((continuous_finsetSum univ fun i _ => c3 i).tendsto 0).const_mul κ).add (c2.tendsto 0)).mono_left nhdsWithin_le_nhds) (ee.mono fun _ => And.right)
theorem cont_up {L : ℝ} (lb : ∀ ψ, (molecule 10 5 nuclei).IsState ψ → L ≤ (molecule 10 5 nuclei).energy ψ) {n e} {e' : ℕ → Fin 3 → Space → ℝ} (o : ON n e) (sm : ∀ p, ContDiff ℝ (⊤ : ℕ∞) (e p)) (h1 : ∀ p, H1 (e p) (e' p))
    {N : ℕ → Space → ℝ} (bN : ∀ a, BC (N a)) {R : Space → Space → ℝ} (bR : ∀ i j, BC fun x : Conf => R (x j) (x i)) {η : ℝ} (e0 : 0 ≤ η)
    (hN : ∀ A < 7, ∀ x ≠ Rn A, N A x ≤ 1 / ‖x - Rn A‖) (hR : ∀ x y, 1 / ‖x - y‖ ≤ R y x + η * (ds y x)⁻¹) {v} (hv : v ∈ SV n) (p : 0 < FB v v) :
    L ≤ quantity ∧ quantity * FB v v ≤ nuclearRepulsion nuclei * FB v v + dot2 n (fun p q => (1 / 2 + 18 * η) * ∑ d, ip (e' p d) (e' q d) - ∫ y, (∑ A ∈ range 7, Zn A * N A y) * (e p y * e q y)) (r1 v) + dot4 n (RR R e) (r2 v) / 2 := by
  obtain ⟨C, pC, rfl⟩ := SV_J hv
  --> C : (Fin 10 → ℕ) → ℝ;  pC : Pau C;  hv : JJ n C ∈ SV n;  p : 0 < (FB (JJ n C)) (JJ n C)
  --> ⊢ L ≤ quantity ∧ quantity * (FB (JJ n C)) (JJ n C) ≤ nuclearRepulsion nuclei * (FB (JJ n C)) (JJ n C) + dot2 n … (r1 (JJ n C)) + dot4 n (RR R e) (r2 (JJ n C)) / 2
  have kp := kap_pos
  --> kp : 0 < kap
  have f := o.nw C
  --> f : NI (wf n e C)
  have w1 (H) : dot2 n H (r1 (JJ n C)) = kap * dot2 n H (c1 e (wf n e C)) := by
    simp only [dot2, mul_sum]; /-> ⊢ ∑ p ∈ range n, ∑ q ∈ range n, H p q * r1 (JJ n C) p q = ∑ x ∈ range n, ∑ i ∈ range n, kap * (H x i * c1 e (wf n e C) x i) -/ exact rcg fun p hp => rcg fun q hq => by rw [JJ_1 pC hp, o.w1 C hp hq]; /-> p : ℕ;  hp : p < n;  q : ℕ;  hq : q < n  ⊢ H p q * (kap * g1 n C p q) = kap * (H p q * g1 n C p q) -/ ring
  have w2 (H) : dot4 n H (r2 (JJ n C)) = kap * dot4 n H (c2 e (wf n e C)) := by
    simp only [dot4, mul_sum]; /-> ⊢ ∑ p ∈ range n, ∑ q ∈ range n, ∑ r ∈ range n, ∑ s ∈ range n, H p q r s * r2 (JJ n C) p q r s = ∑ x ∈ range n, ∑ x_1 ∈ range n, ∑ x_2 ∈ range n, ∑ i ∈ range n, kap * (H x x_1 x_2 i * c2 e (wf n e C) x x_1 x_2 i) -/ exact rcg fun p hp => rcg fun q hq => rcg fun r hr => rcg fun s hs => by rw [JJ_2 pC hp hq, o.w2 C hp hq hr hs]; /-> p : ℕ;  hp : p < n;  q : ℕ;  hq : q < n;  r : ℕ;  hr : r < n;  s : ℕ;  hs : s < n  ⊢ H p q r s * (kap * g2 n C p q r s) = kap * (H p q r s * g2 n C p q r s) -/ ring
  rw [w1, w2]; rw [JJ_n pC, ← o.w0] at p ⊢
  --> p : 0 < kap * ip (wf n e C) (wf n e C)
  --> ⊢ L ≤ quantity ∧ quantity * (kap * ip (wf n e C) (wf n e C)) ≤ nuclearRepulsion nuclei * (kap * ip (wf n e C) (wf n e C)) + kap * dot2 n … (c1 e (wf n e C)) + kap * dot4 n (RR R e) (c2 e (wf n e C)) / 2
  have res (i) : wf n e C = lin (range n) (fun _ => 1) fun p => PP i (e p) (e p) (wf n e C) := by
    ext x; simp only [wf, P_lin _ _ (o.b _) o.ni]; simp only [lin, one_mul]; rw [sum_comm]; refine scg fun m hm => ?_
    --> x : Conf;  m : Cf;  hm : m ∈ box n
    --> ⊢ C m * pm e m x = ∑ x_1 ∈ range n, C m * PP i (e x_1) (e x_1) (pm e m) x
    rw [rcg fun p hp => by rw [o.P_pm hm hp]]; /-> ⊢ C m * pm e m x = ∑ a ∈ range n, C m * (fun x => dl (m i) a * pm e (update m i a) x) x -/ simp [dl, mem_box.1 hm]
  --> res : ∀ (i : Fin 10), wf n e C = lin (range n) (fun x => 1) fun p => PP i (e p) (e p) (wf n e C)
  have s : ContDiff ℝ (⊤ : ℕ∞) (wf n e C) := ContDiff.sum fun m _ => contDiff_const.mul (by unfold pm pr; /-> m : Cf;  x✝ : m ∈ box n  ⊢ ContDiff ℝ ↑⊤ fun x => ∏ k, (e ∘ m) k (x k) -/ exact contDiff_prod fun k _ => (sm (m k)).comp (contDiff_apply ℝ Space k))
  have pa : Pau (wf n e C) := fun i j a b x => by
    --> i j : Fin 10;  a : i ≠ j;  b : ↑i < 5 ↔ ↑j < 5;  x : Fin 10 → Space
    --> ⊢ wf n e C (x ∘ ⇑(Equiv.swap i j)) = -wf n e C x
    rw [wf, lin, lin, ← box_perm n (Equiv.swap i j), ← sum_neg_distrib]; refine scg fun m _ => ?_
    --> m : Cf;  x✝ : m ∈ box n
    --> ⊢ C (m ∘ ⇑(Equiv.swap i j)) * pm e (m ∘ ⇑(Equiv.swap i j)) (x ∘ ⇑(Equiv.swap i j)) = -(C m * pm e m x)
    rw [pC i j a b, neg_mul]; /-> ⊢ -(C m * pm e (m ∘ ⇑(Equiv.swap i j)) (x ∘ ⇑(Equiv.swap i j))) = -(C m * pm e m x) -/ exact congrArg (fun t => -(C m * t)) (Equiv.prod_comp (Equiv.swap i j) fun k => e (m k) (x k))
  generalize wf n e C = F at *
  --> F : Conf → ℝ;  p : 0 < kap * ip F F;  f : NI F
  --> w1 : ∀ (H : T2), dot2 n H (r1 (JJ n C)) = kap * dot2 n H (c1 e F)
  --> w2 : ∀ (H : T4), dot4 n H (r2 (JJ n C)) = kap * dot4 n H (c2 e F)
  --> res : ∀ (i : Fin 10), F = lin (range n) (fun x => 1) fun p => PP i (e p) (e p) F
  --> s : ContDiff ℝ (↑⊤) F;  pa : Pau F
  --> ⊢ L ≤ quantity ∧ quantity * (kap * ip F F) ≤ nuclearRepulsion nuclei * (kap * ip F F) + kap * dot2 n … (c1 e F) + kap * dot4 n (RR R e) (c2 e F) / 2
  have dF (i d) : pd F i d = lin (range n) (fun _ => 1) fun p => PP i (e' p d) (e p) F := by
    ext x; have a := pd_ld s x i d (x i); simp only [update_eq_self] at a; refine a.unique ?_
    --> x : Conf;  a : HasDerivAt (fun t => F (update x i (x i + t • ed d))) (pd F i d x) 0
    --> ⊢ HasDerivAt (fun t => F (update x i (x i + t • ed d))) (lin (range n) (fun x => 1) (fun p => PP i (e' p d) (e p) F) x) 0
    nth_rw 1 [res i]; simp only [lin, PP, update_self, con_upd]
    --> ⊢ HasDerivAt (fun t => ∑ x_1 ∈ range n, 1 * (e x_1 (x i + t • ed d) * con i (e x_1) F x)) (∑ i_1 ∈ range n, 1 * (e' i_1 d (x i) * con i (e i_1) F x)) 0
    exact HasDerivAt.fun_sum fun p _ => (((h1 p).l d (x i)).mul_const _).const_mul _
  --> dF : ∀ (i : Fin 10) (d : Fin 3), pd F i d = lin (range n) (fun x => 1) fun p => PP i (e' p d) (e p) F
  have nd (i d p) := f.P i ((h1 p).d d) (o.b p)
  --> nd : ∀ (i : Fin 10) (d : Fin 3) (p : ℕ), NI (PP i (e' p d) (e p) F)
  have nd' (i d) : NI (pd F i d) := dF i d ▸ NI.lin (nd i d)
  have n2 := BC.sum (range 7) fun A => (bN A).cm (Zn A)
  --> n2 : BC fun x => ∑ i ∈ range 7, Zn i * N i x
  have Cc {V : Space → ℝ} (b : BC V) (i) : BC fun x : Conf => V (x i) := b.comp (continuous_apply i)
  have k1 (j) := BC.sum (univ.erase j) fun i => bR i j
  --> k1 : ∀ (j : Fin 10), BC fun x => ∑ i ∈ univ.erase j, R (x j) (x i)
  have b1 := (BC.sum univ k1).cm (1 / 2)
  --> b1 : BC fun x => 1 / 2 * ∑ i, ∑ i_1 ∈ univ.erase i, R (x i) (x i_1)
  have b2 := BC.sum univ (Cc n2)
  --> b2 : BC fun x => ∑ i, ∑ i_1 ∈ range 7, Zn i_1 * N i_1 (x i)
  have sp {F} (f : NI F) : ev F (fun x => 1 / 2 * ∑ j, ∑ i ∈ univ.erase j, R (x j) (x i) - ∑ i, ∑ A ∈ range 7, Zn A * N A (x i) + nuclearRepulsion nuclei) = 1 / 2 * (∑ j, ∑ i ∈ univ.erase j, ev F fun x => R (x j) (x i)) - (∑ i, ev F fun x => ∑ A ∈ range 7, Zn A * N A (x i)) + nuclearRepulsion nuclei * ip F F := by
    have w := (f.mul f).bi
    --> w : BI fun x => F x * F x
    rw [← ev_c]; simp only [ev]; rw [ip_add w (b1.sub b2) (BC.const _), ip_sub w b1 b2, ip_cm, ip_sum w k1, ip_sum w (Cc n2)]; /-> ⊢ (((1 / 2 * ∑ i, ip (fun x => F x * F x) fun x => ∑ i_1 ∈ univ.erase i, R (x i) (x i_1)) - ∑ i, ip (fun x => F x * F x) fun x => ∑ i_1 ∈ range 7, Zn i_1 * N i_1 (x i)) + ip (fun x => F x * F x) fun x => nuclearRepulsion nuclei) = ((1 / 2 * ∑ j, ∑ i ∈ univ.erase j, ip (fun x => F x * F x) fun x => R (x j) (x i)) - ∑ i, ip (fun x => F x * F x) …) + ip (fun x => F x * F x) fun x => nuclearRepulsion nuclei -/ simp only [ip_sum w fun i => bR i _]
  obtain ⟨l, u⟩ := uncut s f nd' pa ((pos_iff_pos_of_mul_pos p).1 kp) ((b1.sub b2).add (BC.const (nuclearRepulsion nuclei))) (κ := 1 / 2 + 18 * η) (E := quantity) (P := L ≤ quantity) fun F h pa p => (ground_le lb h pa p).imp_right fun l => by
    --> p✝ : 0 < kap * ip F✝ F✝;  f : NI F✝
    --> w1 : ∀ (H : T2), dot2 n H (r1 (JJ n C)) = kap * dot2 n H (c1 e F✝)
    --> w2 : ∀ (H : T4), dot4 n H (r2 (JJ n C)) = kap * dot4 n H (c2 e F✝)
    --> res : ∀ (i : Fin 10), F✝ = lin (range n) (fun x => 1) fun p => PP i (e p) (e p) F✝
    --> s : ContDiff ℝ (↑⊤) F✝;  pa✝ : Pau F✝
    --> dF : ∀ (i : Fin 10) (d : Fin 3), pd F✝ i d = lin (range n) (fun x => 1) fun p => PP i (e' p d) (e p) F✝
    --> nd : ∀ (i : Fin 10) (d : Fin 3) (p : ℕ), NI (PP i (e' p d) (e p) F✝)
    --> nd' : ∀ (i : Fin 10) (d : Fin 3), NI (pd F✝ i d);  h : Test F;  p : 0 < ip F F
    --> l : quantity * ip F F ≤ (molecule 10 5 nuclei).energy F
    --> ⊢ quantity * ip F F ≤ ((1 / 2 + 18 * η) * ∑ i, ∫ (x : Conf), kin F i x) + ev F fun x => 1 / 2 * ∑ i, ∑ i_1 ∈ univ.erase i, R (x i) (x i_1) - ∑ i, ∑ i_1 ∈ range 7, Zn i_1 * N i_1 (x i) + nuclearRepulsion nuclei
    have w := (h.n.mul h.n).bi
    --> w : BI fun x => F x * F x
    have a2 := sum_le_sum fun j (_ : j ∈ univ) => sum_le_sum fun i (hi : i ∈ univ.erase j) => h.up i (continuous_apply j) (fun _ _ => update_of_ne (ne_of_mem_erase hi).symm ..) (bR i j) e0 fun x => hR _ _
    --> a2 : (∑ i, ∑ i_1 ∈ univ.erase i, ev F fun x => 1 / ‖x i_1 - x i‖) ≤ ∑ i, ∑ i_1 ∈ univ.erase i, ((ev F fun x => R (x i) (x i_1)) + 4 * η * ∫ (x : Conf), kin F i_1 x)
    have a4 := sum_le_sum fun i (_ : i ∈ univ) => sum_le_sum fun A (hA : A ∈ range 7) => have b := ((Cc (bN A) i).bi w).cg fun _ => mul_comm _ _
      mul_le_mul_of_nonneg_left (h.lo i (continuous_const (y := Rn A)) (fun _ _ => rfl) b.bc (fun x hx => mul_le_mul_of_nonneg_left (hN A (mem_range.1 hA) _ hx) (mul_self_nonneg _)) b.i) (Zn_pos (mem_range.1 hA)).le
    --> a4 : ∑ i, ∑ i_1 ∈ range 7, Zn i_1 * ∫ (x : Conf), F x * F x * N i_1 (x i) ≤ ∑ i, ∑ i_1 ∈ range 7, Zn i_1 * ev F fun x => 1 / ‖x i - Rn i_1‖
    have nine (k : Fin 10 → ℝ) : ∑ j, ∑ i ∈ univ.erase j, k i = 9 * ∑ i, k i := by simp; /-> ⊢ 10 * ∑ i, k i - ∑ i, k i = 9 * ∑ i, k i -/ ring
    simp only [sum_add_distrib, nine, ← mul_sum] at a2
    --> a2 : … ≤ (∑ x, ∑ x_1 ∈ univ.erase x, ev F fun x_2 => R (x_2 x) (x_2 x_1)) + 4 * η * (9 * ∑ i, ∫ (x : Conf), kin F i x)
    rw [h.energy] at l; rw [sp h.n]; simp only [ev, ip_sum w fun A => Cc ((bN A).cm (Zn A)) _, ip_cm]; simp only [ev, ip] at l a2 a4 ⊢; linarith
  --> l : L ≤ quantity
  --> u : quantity * ip F F ≤ ((1 / 2 + 18 * η) * ∑ i, ∫ (x : Conf), kin F i x) + ev F fun x => 1 / 2 * ∑ i, ∑ i_1 ∈ univ.erase i, R (x i) (x i_1) - ∑ i, ∑ i_1 ∈ range 7, Zn i_1 * N i_1 (x i) + nuclearRepulsion nuclei
  refine ⟨l, ?_⟩
  --> ⊢ quantity * (kap * ip F F) ≤ nuclearRepulsion nuclei * (kap * ip F F) + kap * dot2 n (fun p q => (1 / 2 + 18 * η) * ∑ d, ip (e' p d) (e' q d) - ∫ (y : Space), (∑ A ∈ range 7, Zn A * N A y) * (e p y * e q y)) (c1 e F) + kap * dot4 n (RR R e) (c2 e F) / 2
  have e1 : ∑ i, ∫ x, kin F i x = dot2 n (fun p q => ∑ d, ip (e' p d) (e' q d)) (c1 e F) := by
    have t (i d p q) := PVP f i (BC.const 1) ((h1 p).d d) ((h1 q).d d) (o.b p) (o.b q)
    --> t : ∀ (i : Fin 10) (d : Fin 3) (p q : ℕ), ∫ (x : Conf), 1 * (PP i (e' p d) (e p) F x * PP i (e' q d) (e q) F x) = (∫ (y : Space), 1 * (e' p d y * e' q d y)) * ip F (PP i (e p) (e q) F)
    have k (i d) := lin_lin (fun p => (nd i d p).bi) (fun p => (nd i d p).bi) (range n) (range n) (fun _ => 1) fun _ => 1
    --> k : ∀ (i : Fin 10) (d : Fin 3), ip (lin (range n) (fun x => 1) fun p => PP i (e' p d) (e p) F) (lin (range n) (fun x => 1) fun p => PP i (e' p d) (e p) F) = ∑ a ∈ range n, ∑ b ∈ range n, 1 * 1 * ip (PP i (e' a d) (e a) F) (PP i (e' b d) (e b) F)
    simp only [one_mul, ← dF, ip] at t k
    --> t : ∀ (i : Fin 10) (d : Fin 3) (p q : ℕ), ∫ (x : Conf), PP i (e' p d) (e p) F x * PP i (e' q d) (e q) F x = (∫ (y : Space), e' p d y * e' q d y) * ∫ (x : Conf), F x * PP i (e p) (e q) F x
    --> k : ∀ (i : Fin 10) (d : Fin 3), ∫ (x : Conf), pd F i d x * pd F i d x = ∑ x ∈ range n, ∑ b ∈ range n, ∫ (x_1 : Conf), PP i (e' x d) (e x) F x_1 * PP i (e' b d) (e b) F x_1
    simp only [kin, isum _ fun d => ((nd' _ d).mul (nd' _ d)).bi, k, t, dot2, c1, ip]; /-> ⊢ ∑ i, ∑ x, ∑ x_1 ∈ range n, ∑ x_2 ∈ range n, (∫ (y : Space), e' x_1 x y * e' x_2 x y) * ∫ (x : Conf), F x * PP i (e x_1) (e x_2) F x = ∑ p ∈ range n, ∑ q ∈ range n, (∑ d, ∫ (x : Space), e' p d x * e' q d x) * ∑ i, ∫ (x : Conf), F x * PP i (e p) (e q) F x -/ reorder
  have np (i p) := f.P i (o.b p) (o.b p)
  --> np : ∀ (i : Fin 10) (p : ℕ), NI (PP i (e p) (e p) F)
  have e2 {V} (b : BC V) : (∑ i, ev F fun x => V (x i)) = dot2 n (fun p q => ∫ y, V y * (e p y * e q y)) (c1 e F) := by
    have k (i) := quad (Cc b i) (fun p => (np i p).bi) (fun p => (np i p).bi) (range n) (range n) (fun _ => 1) fun _ => 1
    --> k : ∀ (i : Fin 10), ∫ (x : Conf), V (x i) * (lin (range n) (fun x => 1) (fun p => PP i (e p) (e p) F) x * lin (range n) (fun x => 1) (fun p => PP i (e p) (e p) F) x) = ∑ a ∈ range n, ∑ b ∈ range n, 1 * 1 * ∫ (x : Conf), V (x i) * (PP i (e a) (e a) F x * PP i (e b) (e b) F x)
    simp only [one_mul, ← res, PVP f _ b (o.b _) (o.b _) (o.b _) (o.b _)] at k
    --> k : ∀ (i : Fin 10), ∫ (x : Conf), V (x i) * (F x * F x) = ∑ x ∈ range n, ∑ x_1 ∈ range n, (∫ (y : Space), V y * (e x y * e x_1 y)) * ip F (PP i (e x) (e x_1) F)
    refine (scg fun i _ => (ip_comm _ _).trans (k i)).trans ?_; simp only [dot2, c1]; /-> ⊢ ∑ a, ∑ x ∈ range n, ∑ x_1 ∈ range n, (∫ (y : Space), V y * (e x y * e x_1 y)) * ip F (PP a (e x) (e x_1) F) = ∑ p ∈ range n, ∑ q ∈ range n, (∫ (y : Space), V y * (e p y * e q y)) * ∑ i, ip F (PP i (e p) (e q) F) -/ reorder
  have e3 : (∑ j, ∑ i ∈ univ.erase j, ev F fun x => R (x j) (x i)) = dot4 n (RR R e) (c2 e F) := by
    rw [← cp_sum]; refine scg fun j _ => scg fun i hi => ?_
    --> j : Fin 10;  x✝ : j ∈ univ;  i : Fin 10;  hi : i ∈ univ.erase j
    --> ⊢ (ev F fun x => R (x j) (x i)) = dot4 n (RR R e) (cp e F i j)
    have r : F = lin (range n ×ˢ range n) (fun _ => 1) fun t => PP i (e t.1) (e t.1) (PP j (e t.2) (e t.2) F) := by
      refine (res i).trans ?_; conv_lhs => rw [res j]
      --> ⊢ (lin (range n) (fun x => 1) fun p => PP i (e p) (e p) (lin (range n) (fun x => 1) fun p => PP j (e p) (e p) F)) = …
      simp only [P_lin _ _ (o.b _) (np j)]; ext; /-> x✝ : Conf  ⊢ lin (range n) (fun x => 1) (fun p => lin (range n) (fun x => 1) fun a => PP i (e p) (e p) (PP j (e a) (e a) F)) x✝ = lin (range n ×ˢ range n) (fun x => 1) (fun t => …) x✝ -/ simp only [lin, sum_product, one_mul]
    --> r : F = lin (range n ×ˢ range n) (fun x => 1) fun t => PP i (e t.1) (e t.1) (PP j (e t.2) (e t.2) F)
    have b (t : ℕ × ℕ) := ((np j t.2).P i (o.b t.1) (o.b t.1)).bi
    --> b : ∀ (t : ℕ × ℕ), BI (PP i (e t.1) (e t.1) (PP j (e t.2) (e t.2) F))
    have k := quad (bR i j) b b (range n ×ˢ range n) (range n ×ˢ range n) (fun _ => 1) fun _ => 1
    --> k : ∫ (x : Conf), R (x j) (x i) * (lin (range n ×ˢ range n) (fun x => 1) (fun a => PP i (e a.1) (e a.1) (PP j (e a.2) (e a.2) F)) x * lin (range n ×ˢ range n) (fun x => 1) (fun a => PP i (e a.1) (e a.1) (PP j (e a.2) (e a.2) F)) x) = ∑ a ∈ range n ×ˢ range n, ∑ b ∈ range n ×ˢ range n, 1 * 1 * ∫ (x : Conf), R (x j) (x i) * (PP i (e a.1) (e a.1) (PP j (e a.2) (e a.2) F) x * PP i (e b.1) (e b.1) (PP j (e b.2) (e b.2) F) x)
    simp only [one_mul, ← r, PRP f (ne_of_mem_erase hi) (bR i j) o.b, sum_product] at k
    --> k : ∫ (x : Conf), R (x j) (x i) * (F x * F x) = ∑ x ∈ range n, ∑ x_1 ∈ range n, ∑ x_2 ∈ range n, ∑ x_3 ∈ range n, eri R (e x) (e x_2) (e x_1) (e x_3) * ip F (PP i (e x) (e x_2) (PP j (e x_1) (e x_3) F))
    exact (ip_comm _ _).trans k
  rw [sp f, e1, e2 n2, e3] at u; rw [d2_sub, d2_cm]; linarith [mul_le_mul_of_nonneg_left u kp.le]

def xX (a : ℕ) (i : Fin 5) := FE (5 + a) i
def xY (i : Fin 5) (a : ℕ) := FE i (5 + a)
def xO (i j : Fin 5) := FE i j
def xV (a b : ℕ) := FE (5 + a) (5 + b)
lemma dl_ov (i : Fin 5) (a) : dl i (5 + a) = 0 := if_neg (by omega)
lemma dl_vo (i : Fin 5) (a) : dl (5 + a) i = 0 := if_neg (by omega)
lemma dl_oo (i j : Fin 5) : dl i j = if i = j then 1 else 0 := by simp [dl, Fin.val_inj]
lemma dl_vv (a b) : dl (5 + a) (5 + b) = if a = b then 1 else 0 := by simp [dl]
lemma OX (i j a k v) : xO i j (xX a k v) = xX a k (xO i j v) - if i = k then xX a j v else 0 := by
  simp only [xO, xX]; rw [E_E]; /-> ⊢ (FE (5 + a) ↑k) ((FE ↑i ↑j) v) + dl (↑j) (5 + a) • (FE ↑i ↑k) v - dl ↑i ↑k • (FE (5 + a) ↑j) v = (FE (5 + a) ↑k) ((FE ↑i ↑j) v) - if i = k then (FE (5 + a) ↑j) v else 0 -/ simp [dl_ov, dl_oo]
lemma VX (a b c k v) : xV a b (xX c k v) = xX c k (xV a b v) + if b = c then xX a k v else 0 := by
  simp only [xV, xX]; rw [E_E]; /-> ⊢ (FE (5 + c) ↑k) ((FE (5 + a) (5 + b)) v) + dl (5 + b) (5 + c) • (FE (5 + a) ↑k) v - dl (5 + a) ↑k • (FE (5 + c) (5 + b)) v = (FE (5 + c) ↑k) ((FE (5 + a) (5 + b)) v) + if b = c then (FE (5 + a) ↑k) v else 0 -/ simp [dl_vo, dl_vv]
lemma YX (i a c k v) : xY i a (xX c k v) = xX c k (xY i a v) + (if a = c then xO i k v else 0) - if i = k then xV c a v else 0 := by
  simp only [xV, xX, xY, xO]; rw [E_E]; /-> ⊢ (FE (5 + c) ↑k) ((FE (↑i) (5 + a)) v) + dl (5 + a) (5 + c) • (FE ↑i ↑k) v - dl ↑i ↑k • (FE (5 + c) (5 + a)) v = ((FE (5 + c) ↑k) ((FE (↑i) (5 + a)) v) + if a = c then (FE ↑i ↑k) v else 0) - if i = k then (FE (5 + c) (5 + a)) v else 0 -/ simp [dl_oo, dl_vv]
def P0 := vec m0
lemma O0 (i j) : xO i j P0 = if i = j then P0 + P0 else 0 := by
  have this (σ) : fd i σ (fc j σ P0) = dl j i • P0 := by have := c_d j σ i σ P0; rw [P0, d_hf i.2] at this; /-> this : (fc (↑j) σ) 0 = (if σ = σ then dl ↑j ↑i else 0) • vec m0 - (fd (↑i) σ) ((fc (↑j) σ) (vec m0)) -/ simpa [P0] using (sub_eq_zero.1 ((map_zero _).symm.trans this).symm).symm
  simp only [xO, FE_ap, this, dl_comm j, dl_oo]; /-> ⊢ (if i = j then 1 else 0) • P0 + (if i = j then 1 else 0) • P0 = if i = j then P0 + P0 else 0 -/ split_ifs <;> simp
lemma V0 (a b) : xV a b P0 = 0 := by simp [xV, FE_ap, P0, c_hf]
lemma Y0 (a b) : xY a b P0 = 0 := by simp [xY, FE_ap, P0, c_hf]
lemma PX (a i v) : FB P0 (xX a i v) = 0 := by rw [xX, ← E_adj, ← xY, Y0]; /-> ⊢ (FB 0) v = 0 -/ simp
lemma P00 : FB P0 P0 = 1 := hf_hf
lemma X_adj (a i u v) : FB (xX a i u) v = FB u (xY i a v) := E_adj ..
lemma map_if {W : Type} [AddCommGroup W] [Module ℝ W] (f : FV →ₗ[ℝ] W) (p : Prop) [Decidable p] (v) : f (if p then v else 0) = if p then f v else 0 := by split_ifs <;> simp
macro "wick" : tactic => `(tactic| simp only [X_adj, OX, VX, YX, O0, V0, Y0, PX, P00, map_if, map_add, map_sub, map_zero, map_neg, ite_self, add_zero, zero_add, sub_zero, sub_self])
def Ham (n : ℕ) (h : T2) (W : T4) : FV →ₗ[ℝ] FV := ∑ p ∈ range n, ∑ q ∈ range n, h p q • FE p q + (1 / 2 : ℝ) • ∑ p ∈ range n, ∑ q ∈ range n, ∑ r ∈ range n, ∑ s ∈ range n, W p q r s • (FE p r ∘ₗ FE q s - dl r q • FE p s)
def ml (a b : ℝ) := a * b
lemma Ham_ap (n h W) (f : FV →ₗ[ℝ] ℝ) (v) : f (Ham n h W v) = ∑ p ∈ range n, ∑ q ∈ range n, ml (h p q) (f (FE p q v)) + 1 / 2 * ∑ p ∈ range n, ∑ q ∈ range n, ∑ r ∈ range n, ∑ s ∈ range n, ml (W p q r s) (f (FE p r (FE q s v)) - dl r q * f (FE p s v)) := by
  simp [Ham, ml]
lemma ml_add (a b c) : ml a (b + c) = ml a b + ml a c := mul_add ..
lemma ml_sub (a b c) : ml a (b - c) = ml a b - ml a c := mul_sub ..
lemma ml_0 (a) : ml a 0 = 0 := mul_zero _
lemma ml_if (a b) (p : Prop) [Decidable p] : ml a (if p then b else 0) = if p then ml a b else 0 := by simp [ml]
lemma split5 (m) (f : ℕ → ℝ) : ∑ p ∈ range (5 + m), f p = ∑ i : Fin 5, f i + ∑ a ∈ range m, f (5 + a) := by rw [sum_range_add, sum_range]
macro "ham" : tactic => `(tactic| (simp only [Ham_ap, split5, dl_ov, dl_vo, dl_oo, dl_vv, ← xX.eq_1, ← xY.eq_1, ← xO.eq_1, ← xV.eq_1, zero_mul, ite_mul, one_mul]; wick))
macro "mls" : tactic => `(tactic| simp +contextual only [ml_add, ml_sub, ml_0, ml_if, sum_add_distrib, sum_sub_distrib, sum_ite_irrel, sum_const_zero, sum_ite_eq, sum_ite_eq', if_true, mem_univ, ite_self, add_zero, zero_add, sub_zero])
def eHF (h : T2) (W : T4) : ℝ := ∑ i ∈ range 5, (2 * h i i + ∑ j ∈ range 5, (2 * W i j i j - W i j j i))
def fock (h : T2) (W : T4) : T2 := fun p q => h p q + ∑ i ∈ range 5, (2 * W p i q i - W p i i q)
def sig (m : ℕ) (h : T2) (W u : T4) : T4 := fun c d k l => ∑ a ∈ range m, fock h W (5 + a) (5 + c) * u a d k l - ∑ i ∈ range 5, fock h W k i * u c d i l
  + (∑ i ∈ range 5, ∑ j ∈ range 5, W k l i j * u c d i j) / 2
  + ∑ i ∈ range 5, ∑ a ∈ range m, ((2 * W (5 + a) k i (5 + c) - W (5 + a) k (5 + c) i) * u a d i l - W (5 + a) l (5 + c) i * u a d k i - W (5 + a) l i (5 + c) * u a d i k)
set_option maxHeartbeats 4000000 in
lemma dbl (m h) {W u : T4} (sW : ∀ p q r s, W p q r s = W q p s r) (su : ∀ p q r s, u p q r s = u q p s r) (f : FV →ₗ[ℝ] ℝ) (f0 : f P0 = 0) (f1 : ∀ a i, f (xX a i P0) = 0) (f2 : ∀ a b i j, f (xX a i (xX b j P0)) = u a b i j)
    (f3 : ∀ a b c i j k v, f (xX a i (xX b j (xX c k v))) = 0) {c d} (hc : c ∈ range m) (hd : d ∈ range m) (k l) :
    f (Ham (5 + m) h W (xX c k (xX d l P0))) = eHF h W * u c d k l + sig m h W u c d k l + sig m h W u d c l k + ∑ a ∈ range m, ∑ b ∈ range m, W (5 + a) (5 + b) (5 + c) (5 + d) * u a b k l := by
  have e : ∑ a ∈ range m, ∑ b ∈ range m, ml (W (5 + a) (5 + b) (5 + d) (5 + c)) (u b a k l) = ∑ a ∈ range m, ∑ b ∈ range m, ml (W (5 + a) (5 + b) (5 + c) (5 + d)) (u a b k l) := by
    rw [sum_comm]; sstep; sstep; /-> x✝² : x✝³ ∈ range m;  x✝ : x✝¹ ∈ range m  ⊢ ml (W (5 + x✝¹) (5 + x✝³) (5 + d) (5 + c)) (u x✝³ x✝¹ ↑k ↑l) = ml (W (5 + x✝³) (5 + x✝¹) (5 + c) (5 + d)) (u x✝³ x✝¹ ↑k ↑l) -/ rw [sW]
  ham; simp only [f0, f1, f2, f3, ite_self, add_zero, zero_add, sub_zero, sub_self]
  simp only [ml_add, ml_sub, ml_0, ml_if]
  simp (config := {maxSteps := 4000000}) only [sum_add_distrib, sum_sub_distrib, sum_ite_irrel, sum_const_zero, sum_ite_eq, sum_ite_eq', if_true, mem_univ, ite_self, add_zero, zero_add, sub_zero, hc, hd]
  simp +contextual only [if_true]
  try simp only [sum_add_distrib, sum_sub_distrib, sum_ite_irrel, sum_const_zero, sum_ite_eq, sum_ite_eq', if_true, mem_univ, hc, hd]
  rw [e]; simp only [ml]
  generalize ∑ a ∈ range m, ∑ b ∈ range m, W (5 + a) (5 + b) (5 + c) (5 + d) * u a b k l = X
  --> X : ℝ  ⊢ (long)
  simp only [sig, eHF, fock, sum_range (n := 5), Fin.sum_univ_five, add_mul, sub_mul, mul_assoc, sum_add_distrib, sum_sub_distrib, ← mul_sum]
  have s1 (i : Fin 5) (a r s) := sW i (5 + a) r s
  --> s1 : ∀ (i : Fin 5) (a r s : ℕ), W (↑i) (5 + a) r s = W (5 + a) (↑i) s r  ⊢ (long)
  have s2 (i j k l : Fin 5) := sW i j k l
  --> s2 : ∀ (i j k l : Fin 5), W ↑i ↑j ↑k ↑l = W ↑j ↑i ↑l ↑k  ⊢ (long)
  have s3 (w : ℕ → ℝ) (c i j) : ∑ a ∈ range m, w a * u c a i j = ∑ a ∈ range m, w a * u a c j i := scg fun _ _ => by rw [su]
  simp only [s1, s2, s3, su d c]
  ring
def uu (t : T4) : T4 := fun a b i j => 8 * t a b i j - 4 * t a b j i
set_option maxHeartbeats 4000000 in
theorem cid (m : ℕ) {h : T2} {W t : T4} (sh : ∀ p q, h p q = h q p) (sW : ∀ p q r s, W p q r s = W q p s r) (hW : ∀ p q r s, W p q r s = W r s p q) (st : ∀ p q r s, t p q r s = t q p s r) :
    ∃ v ∈ SV (5 + m), FB v v = 1 + s4 m m 5 5 t (uu t) ∧ dot2 (5 + m) h (r1 v) + dot4 (5 + m) W (r2 v) / 2 = eHF h W * (1 + s4 m m 5 5 t (uu t))
      + 2 * s4 m m 5 5 t (fun c d k l => 4 * W (5 + c) (5 + d) k l - 2 * W (5 + c) (5 + d) l k) + 2 * s4 m m 5 5 t (sig m h W (uu t))
      + s4 m m 5 5 t fun c d k l => ∑ a ∈ range m, ∑ b ∈ range m, W (5 + a) (5 + b) (5 + c) (5 + d) * uu t a b k l := by
  obtain ⟨x, mx, ap⟩ : ∃ x ∈ SV (5 + m), ∀ f : FV →ₗ[ℝ] ℝ, f x = ∑ c ∈ range m, ∑ d ∈ range m, ∑ k : Fin 5, ∑ l : Fin 5, ml (t c d k l) (f (xX c k (xX d l P0))) :=
    ⟨∑ c ∈ range m, ∑ d ∈ range m, ∑ k : Fin 5, ∑ l : Fin 5, t c d k l • xX c k (xX d l P0), sum_mem fun c hc => sum_mem fun d hd => sum_mem fun _ _ => sum_mem fun _ _ => Submodule.smul_mem _ _ <|
      SV_E (by simpa using hc) _ <| SV_E (by simpa using hd) _ <| Submodule.subset_span ⟨m0, mem_box.2 fun i => by unfold m0; omega, rfl⟩, fun f => by simp [ml]⟩
  have ap' (v) := ap (FB.flip v); simp only [LinearMap.flip_apply] at ap'
  --> ap' : ∀ (v : FV), (FB x) v = ∑ c ∈ range m, ∑ d ∈ range m, ∑ k, ∑ l, ml (t c d ↑k ↑l) ((FB ((xX c k) ((xX d l) P0))) v)
  have f0 : FB x P0 = 0 := by rw [ap']; wick; /-> ⊢ ∑ x ∈ range m, ∑ x_1 ∈ range m, ∑ x_2, ∑ x_3, ml (t x x_1 ↑x_2 ↑x_3) 0 = 0 -/ mls
  have f1 (a i) : FB x (xX a i P0) = 0 := by rw [ap']; wick; mls
  have f3 (a b c i j k v) : FB x (xX a i (xX b j (xX c k v))) = 0 := by rw [ap']; wick; mls
  let u : T4 := fun a b i j => if a ∈ range m ∧ b ∈ range m then uu t a b i j else 0
  have f2 (a b i j) : FB x (xX a i (xX b j P0)) = u a b i j := by
    rw [ap']; wick; repeat mls
    by_cases ha : a ∈ range m <;> by_cases hb : b ∈ range m <;> simp only [u, ha, hb] <;> simp [uu, ml, st b a]; /-> ha : a ∈ range m;  hb : b ∈ range m  ⊢ t a b ↑i ↑j + t a b ↑i ↑j + (t a b ↑i ↑j + t a b ↑i ↑j) + (t a b ↑i ↑j + t a b ↑i ↑j + (t a b ↑i ↑j + t a b ↑i ↑j) - (t a b ↑j ↑i + t a b ↑j ↑i)) - (t a b ↑j ↑i + t a b ↑j ↑i) = 8 * t a b ↑i ↑j - 4 * t a b ↑j ↑i -/ ring
  have su (p q r s) : u p q r s = u q p s r := by simp only [u, uu, st q p, and_comm]
  have xx : FB x x = s4 m m 5 5 t (uu t) := by rw [ap]; /-> ⊢ ∑ c ∈ range m, ∑ d ∈ range m, ∑ k, ∑ l, ml (t c d ↑k ↑l) ((FB x) ((xX c k) ((xX d l) P0))) = s4 m m 5 5 t (uu t) -/ simp +contextual only [f2, s4, sum_range (n := 5), ml, u, and_self, if_true]
  refine ⟨P0 + x, add_mem (Submodule.subset_span ⟨m0, mem_box.2 fun i => by unfold m0; omega, rfl⟩) mx, by simp [P00, FB_symm P0 x, f0, xx], ?_⟩
  --> ⊢ dot2 (5 + m) h (r1 (P0 + x)) + dot4 (5 + m) W (r2 (P0 + x)) / 2 = …
  have a0 (v) : dot2 (5 + m) h (r1 v) + dot4 (5 + m) W (r2 v) / 2 = FB v (Ham (5 + m) h W v) := by
    simp only [Ham_ap, r2_E, r1_E, ml, add_sub_cancel_right, dot2, dot4]; /-> ⊢ ∑ p ∈ range (5 + m), ∑ q ∈ range (5 + m), h p q * r1 v p q + (∑ p ∈ range (5 + m), ∑ q ∈ range (5 + m), ∑ r ∈ range (5 + m), ∑ s ∈ range (5 + m), W p q r s * r2 v p q r s) / 2 = ∑ p ∈ range (5 + m), ∑ q ∈ range (5 + m), h p q * r1 v p q + 1 / 2 * ∑ p ∈ range (5 + m), ∑ q ∈ range (5 + m), ∑ r ∈ range (5 + m), ∑ s ∈ range (5 + m), W p q r s * r2 v p q r s -/ ring
  have a1 : FB P0 (Ham (5 + m) h W x) = FB x (Ham (5 + m) h W P0) := by
    simp only [Ham_ap]; simp only [FB_symm P0, E_adj]; congr 1
    --> ⊢ ∑ x_1 ∈ range (5 + m), ∑ x_2 ∈ range (5 + m), ml (h x_1 x_2) ((FB x) ((FE x_2 x_1) P0)) = ∑ p ∈ range (5 + m), ∑ q ∈ range (5 + m), ml (h p q) ((FB x) ((FE p q) P0))
    · rw [sum_comm]; sstep; sstep; /-> x✝² : x✝³ ∈ range (5 + m);  x✝ : x✝¹ ∈ range (5 + m)  ⊢ ml (h x✝¹ x✝³) ((FB x) ((FE x✝³ x✝¹) P0)) = ml (h x✝³ x✝¹) ((FB x) ((FE x✝³ x✝¹) P0)) -/ rw [sh]
    --> ⊢ 1 / 2 * ∑ x_1 ∈ range (5 + m), ∑ x_2 ∈ range (5 + m), ∑ x_3 ∈ range (5 + m), ∑ x_4 ∈ range (5 + m), ml (W x_1 x_2 x_3 x_4) ((FB x) ((FE x_4 x_2) ((FE x_3 x_1) P0)) - dl x_3 x_2 * (FB x) ((FE x_4 x_1) P0)) = 1 / 2 * ∑ p ∈ range (5 + m), ∑ q ∈ range (5 + m), ∑ r ∈ range (5 + m), ∑ s ∈ range (5 + m), ml (W p q r s) ((FB x) ((FE p r) ((FE q s) P0)) - dl r q * (FB x) ((FE p s) P0))
    · congr 1; rw [pull4, pull4, sum_comm]; sstep; sstep; rw [sum_comm]; sstep; sstep; /-> x✝⁶ : x✝⁷ ∈ range (5 + m);  x✝⁴ : x✝⁵ ∈ range (5 + m);  x✝² : x✝³ ∈ range (5 + m);  x✝ : x✝¹ ∈ range (5 + m)  ⊢ ml (W x✝¹ x✝³ x✝⁵ x✝⁷) ((FB x) ((FE x✝⁷ x✝³) ((FE x✝⁵ x✝¹) P0)) - dl x✝⁵ x✝³ * (FB x) ((FE x✝⁷ x✝¹) P0)) = ml (W x✝⁷ x✝⁵ x✝³ x✝¹) ((FB x) ((FE x✝⁷ x✝³) ((FE x✝⁵ x✝¹) P0)) - dl x✝³ x✝⁵ * (FB x) ((FE x✝⁷ x✝¹) P0)) -/ rw [hW, sW, dl_comm]
  have a2 : FB P0 (Ham (5 + m) h W P0) = eHF h W := by
    ham; repeat mls
    --> ⊢ ∑ x, ml (h ↑x ↑x) 1 + ∑ x, ml (h ↑x ↑x) 1 + 1 / 2 * (∑ x, ∑ x_1, ml (W ↑x ↑x_1 ↑x ↑x_1) 1 + ∑ x, ∑ x_1, ml (W ↑x ↑x_1 ↑x ↑x_1) 1 + (∑ x, ∑ x_1, ml (W ↑x ↑x_1 ↑x ↑x_1) 1 + ∑ x, ∑ x_1, ml (W ↑x ↑x_1 ↑x ↑x_1) 1) - (∑ x, ∑ x_1, ml (W ↑x ↑x_1 ↑x_1 ↑x) 1 + ∑ x, ∑ x_1, ml (W ↑x ↑x_1 ↑x_1 ↑x) 1)) = eHF h W
    simp only [eHF, ml, mul_one, sum_range (n := 5), sum_add_distrib, sum_sub_distrib, ← mul_sum]; /-> ⊢ ∑ x, h ↑x ↑x + ∑ x, h ↑x ↑x + 1 / 2 * (∑ x, ∑ x_1, W ↑x ↑x_1 ↑x ↑x_1 + ∑ x, ∑ x_1, W ↑x ↑x_1 ↑x ↑x_1 + (∑ x, ∑ x_1, W ↑x ↑x_1 ↑x ↑x_1 + ∑ x, ∑ x_1, W ↑x ↑x_1 ↑x ↑x_1) - (∑ x, ∑ x_1, W ↑x ↑x_1 ↑x_1 ↑x + ∑ x, ∑ x_1, W ↑x ↑x_1 ↑x_1 ↑x)) = 2 * ∑ x, h ↑x ↑x + (2 * ∑ i, ∑ i_1, W ↑i ↑i_1 ↑i ↑i_1 - ∑ x, ∑ x_1, W ↑x ↑x_1 ↑x_1 ↑x) -/ ring
  have a3 : FB x (Ham (5 + m) h W P0) = s4 m m 5 5 t (fun c d k l => 4 * W (5 + c) (5 + d) k l - 2 * W (5 + c) (5 + d) l k) := by
    ham; simp only [f0, f1, f2]; mls
    --> ⊢ 1 / 2 * ∑ x ∈ range m, ∑ x_1 ∈ range m, ∑ x_2, ∑ x_3, ml (W (5 + x) (5 + x_1) ↑x_2 ↑x_3) (u x x_1 ↑x_2 ↑x_3) = …
    simp +contextual only [s4, sum_range (n := 5), ml, u, and_self, if_true, uu]; spread; termwise
  have a4 : FB x (Ham (5 + m) h W x) = s4 m m 5 5 t fun c d k l => eHF h W * uu t c d k l + sig m h W (uu t) c d k l + sig m h W (uu t) d c l k + ∑ a ∈ range m, ∑ b ∈ range m, W (5 + a) (5 + b) (5 + c) (5 + d) * uu t a b k l := by
    rw [← LinearMap.comp_apply, ap]; simp only [s4, sum_range (n := 5)]; refine scg fun c hc => scg fun d hd => ?_; sstep; sstep
    --> c : ℕ;  hc : c ∈ range m;  d : ℕ;  hd : d ∈ range m;  x✝³ : Fin 5;  x✝² : x✝³ ∈ univ;  x✝¹ : Fin 5
    --> x✝ : x✝¹ ∈ univ
    --> ⊢ ml (t c d ↑x✝³ ↑x✝¹) ((FB x ∘ₗ Ham (5 + m) h W) ((xX c x✝³) ((xX d x✝¹) P0))) = t c d ↑x✝³ ↑x✝¹ * (eHF h W * uu t c d ↑x✝³ ↑x✝¹ + sig m h W (uu t) c d ↑x✝³ ↑x✝¹ + sig m h W (uu t) d c ↑x✝¹ ↑x✝³ + ∑ a ∈ range m, ∑ b ∈ range m, W (5 + a) (5 + b) (5 + c) (5 + d) * uu t a b ↑x✝³ ↑x✝¹)
    rw [LinearMap.comp_apply, dbl m h sW su _ f0 f1 f2 f3 hc hd]
    --> ⊢ ml (t c d ↑x✝³ ↑x✝¹) (eHF h W * u c d ↑x✝³ ↑x✝¹ + sig m h W u c d ↑x✝³ ↑x✝¹ + sig m h W u d c ↑x✝¹ ↑x✝³ + ∑ a ∈ range m, ∑ b ∈ range m, W (5 + a) (5 + b) (5 + c) (5 + d) * u a b ↑x✝³ ↑x✝¹) = …
    simp +contextual only [sig, ml, u, hc, hd, and_self, if_true]
  have sw (X : T4) : s4 m m 5 5 t (fun p q r s => X q p s r) = s4 m m 5 5 t X := by
    unfold s4; rw [sum_comm]; sstep; sstep; rw [sum_comm]; sstep; sstep; /-> x✝⁶ : x✝⁷ ∈ range m;  x✝⁴ : x✝⁵ ∈ range m;  x✝² : x✝³ ∈ range 5;  x✝ : x✝¹ ∈ range 5  ⊢ t x✝⁵ x✝⁷ x✝¹ x✝³ * (fun p q r s => X q p s r) x✝⁵ x✝⁷ x✝¹ x✝³ = t x✝⁷ x✝⁵ x✝³ x✝¹ * X x✝⁷ x✝⁵ x✝³ x✝¹ -/ rw [st]
  have ad (A B : T4) : s4 m m 5 5 t (fun p q r s => A p q r s + B p q r s) = s4 m m 5 5 t A + s4 m m 5 5 t B := by simp only [s4]; /-> ⊢ ∑ x ∈ range m, ∑ x_1 ∈ range m, ∑ x_2 ∈ range 5, ∑ x_3 ∈ range 5, t x x_1 x_2 x_3 * (A x x_1 x_2 x_3 + B x x_1 x_2 x_3) = ∑ p ∈ range m, ∑ q ∈ range m, ∑ r ∈ range 5, ∑ s ∈ range 5, t p q r s * A p q r s + ∑ p ∈ range m, ∑ q ∈ range m, ∑ r ∈ range 5, ∑ s ∈ range 5, t p q r s * B p q r s -/ spread
  have cm (k : ℝ) (B : T4) : s4 m m 5 5 t (fun p q r s => k * B p q r s) = k * s4 m m 5 5 t B := by simp only [s4]; /-> ⊢ ∑ x ∈ range m, ∑ x_1 ∈ range m, ∑ x_2 ∈ range 5, ∑ x_3 ∈ range 5, t x x_1 x_2 x_3 * (k * B x x_1 x_2 x_3) = k * ∑ p ∈ range m, ∑ q ∈ range m, ∑ r ∈ range 5, ∑ s ∈ range 5, t p q r s * B p q r s -/ reorder
  rw [ad, ad, ad, cm, sw (sig m h W (uu t))] at a4
  --> a4 : (FB x) ((Ham (5 + m) h W) x) = eHF h W * s4 m m 5 5 t (uu t) + s4 m m 5 5 t (sig m h W (uu t)) + s4 m m 5 5 t (sig m h W (uu t)) + s4 m m 5 5 t fun c d k l => …
  rw [a0]; simp only [map_add, LinearMap.add_apply, a1, a2, a3, a4]; ring
end BH
end

/-! ## One -/
noncomputable section
open Finset MeasureTheory Function
namespace BH
lemma H1.lin {f : ℕ → Space → ℝ} {f' : ℕ → Fin 3 → Space → ℝ} (h : ∀ a, H1 (f a) (f' a)) (s c) : H1 (lin s c f) fun d => lin s c (f' · d) :=
  ⟨BI.lin fun a => (h a).b, fun d => BI.lin fun a => (h a).d d, fun d => LD.lin (fun a => (h a).l d) _ _⟩
def vp (V f g : Space → ℝ) : ℝ := ∫ x, V x * (f x * g x)
lemma vp_comm (V f g) : vp V f g = vp V g f := icg fun _ => by ring
/-- `HI f v` : `f` is integrable with integral `v`. -/
def HI (f : Space → ℝ) (v : ℝ) : Prop := Integrable f ∧ ∫ x, f x = v
section
variable {f g V : Space → ℝ} {a b : ℝ}
lemma HI.add (h : HI f a) (k : HI g b) : HI (fun x => f x + g x) (a + b) := ⟨h.1.add k.1, by rw [integral_add h.1 k.1, h.2, k.2]⟩
lemma HI.sub (h : HI f a) (k : HI g b) : HI (fun x => f x - g x) (a - b) := ⟨h.1.sub k.1, by rw [integral_sub h.1 k.1, h.2, k.2]⟩
lemma HI.cm (h : HI f a) (c : ℝ) : HI (fun x => c * f x) (c * a) := ⟨h.1.const_mul c, by rw [integral_const_mul, h.2]⟩
lemma HI.sum {ι : Type} (s : Finset ι) {f : ι → Space → ℝ} {a : ι → ℝ} (h : ∀ i, HI (f i) (a i)) : HI (fun x => ∑ i ∈ s, f i x) (∑ i ∈ s, a i) := …  -- left out, as it's much like another proof
lemma HI.pos (h : HI f a) (p : ∀ x, 0 ≤ f x) : 0 ≤ a := h.2 ▸ integral_nonneg p
lemma HI.eq (h : HI f a) (p : ∀ x, g x = f x) : ∫ x, g x = a := (icg p).trans h.2
lemma BI.hi (h : BI f) : HI f (∫ x, f x) := ⟨h.i, rfl⟩
lemma hip (h : BC f) (k : BI g) : HI (fun x => f x * g x) (ip f g) := (h.bi k).hi
lemma hvp (v : BC V) (h : BI f) (k : BI g) : HI (fun x => V x * (f x * g x)) (vp V f g) := (v.bi (h.mul k)).hi
end
lemma resid {x d : ℕ → Space → ℝ} {u} (bx : ∀ k, BI (x k)) (bd : ∀ k, BI (d k)) (bu : BI u) (n) (Z : T2) {δ : ℝ} (d0 : 0 < δ) :
    dot2 n (fun k l => 2 * Z k l - (ip (x k) (x l) - ∑ j ∈ range n, Z l j * (2 * ip (x k) (d j) - ∑ i ∈ range n, Z k i * ip (d i) (d j))) / δ) (fun p q => ip (d q) u * ip (d p) u)
      ≤ δ * ip u u + 2 * ∑ k ∈ range n, ip (d k) u * ip (x k) u := by
  have X := BI.lin (s := range n) (c := fun k => ip (d k) u) bx
  --> X : BI (lin (range n) (fun k => ip (d k) u) x)
  have z := BI.lin (s := range n) (c := fun j => ∑ k ∈ range n, ip (d k) u * Z k j) bd
  --> z : BI (lin (range n) (fun j => ∑ k ∈ range n, ip (d k) u * Z k j) d)
  have := ((((hip bu.bc bu).cm δ).add (((hip X.bc bu).sub (hip z.bc bu)).cm 2)).add ((((hip X.bc X).sub ((hip X.bc z).cm 2)).add (hip z.bc z)).cm δ⁻¹)).pos fun y => by
    --> y : Space  ⊢ (long)
    generalize lin (range n) _ x y = A; generalize lin (range n) _ d y = B
    --> A B : ℝ  ⊢ 0 ≤ δ * (u y * u y) + 2 * (A * u y - B * u y) + δ⁻¹ * (A * A - 2 * (A * B) + B * B)
    exact (div_nonneg (sq_nonneg (δ * u y + A - B)) d0.le).trans_eq (by field_simp; /-> ⊢ (δ * u y + A - B) ^ 2 = δ * u y * (δ * u y + 2 * (A - B)) + (A * (A - B * 2) + B ^ 2) -/ ring)
  rw [lin_lin bx bx, lin_lin bx bd, lin_lin bd bd, lin_ip bu.bc bx, lin_ip bu.bc bd] at this
  have k (a b c d e f : ℝ) (h : 0 ≤ a + 2 * (b - c) + δ⁻¹ * (d - e + f)) : 2 * c - (δ⁻¹ * d - (δ⁻¹ * e - δ⁻¹ * f)) ≤ a + 2 * b := by linarith
  refine le_of_eq_of_le ?_ (k _ _ _ _ _ _ this)
  --> ⊢ … = 2 * ∑ i ∈ range n, (∑ k ∈ range n, ip (d k) u * Z k i) * ip (d i) u - (δ⁻¹ * ∑ a ∈ range n, ∑ b ∈ range n, ip (d a) u * ip (d b) u * ip (x a) (x b) - (δ⁻¹ * (2 * ∑ a ∈ range n, ∑ b ∈ range n, (ip (d a) u * ∑ k ∈ range n, ip (d k) u * Z k b) * ip (x a) (d b)) - δ⁻¹ * ∑ a ∈ range n, ∑ b ∈ range n, ((∑ k ∈ range n, ip (d k) u * Z k a) * ∑ k ∈ range n, ip (d k) u * Z k b) * ip (d a) (d b)))
  simp only [dot2, div_eq_mul_inv]; spread; termwise
lemma lehm {y Ay d : ℕ → Space → ℝ} {y' y'' : ℕ → Fin 3 → Space → ℝ} {W D u u'} {κ δ : ℝ} (hy : ∀ k, H1 (y k) (y' k)) (b2 : ∀ k d, BI (y'' k d)) (l2 : ∀ k d, LD d (y' k d) (y'' k d))
    (bW : BC W) (bD : BC D) (pD : ∀ x, 0 ≤ D x) (hA : ∀ k x, Ay k x = W x * y k x - κ * ∑ d, y'' k d x) (bd : ∀ k, BI (d k)) (hu : H1 u u') (n m) (Z P : T2) (d0 : 0 < δ)
    (crude : ∀ w w', H1 w w' → 0 ≤ κ * (∫ x, gr w' x) + vp W w w - 5 * vp D w w + ∑ j ∈ range m, ip (lin (range n) (P j) d) w ^ 2) :
    dot2 n (fun k l => 2 * Z k l - (ip (Ay k) (Ay l) - ∑ j ∈ range n, Z l j * (2 * ip (Ay k) (d j) - ∑ i ∈ range n, Z k i * ip (d i) (d j))) / δ - ip (Ay k) (y l) - 1.25 * vp D (y k) (y l)
      - ∑ j ∈ range m, (P j k - ∑ i ∈ range n, P j i * ip (d i) (y k)) * (P j l - ∑ i ∈ range n, P j i * ip (d i) (y l))) (fun p q => ip (d q) u * ip (d p) u)
      ≤ κ * (∫ x, gr u' x) + vp W u u - vp D u u + δ * ip u u := by
  have by' (k) := (hy k).b
  --> by' : ∀ (k : ℕ), BI (y k)
  have bA (k) : BI (Ay k) := ((bW.bi (by' k)).sub ((BI.sum univ (b2 k)).cm κ)).cg fun x => (hA k x).symm
  have a0 := resid bA bd hu.b n Z d0
  --> a0 : (dot2 n (fun k l => 2 * Z k l - (ip (Ay k) (Ay l) - ∑ j ∈ range n, Z l j * (2 * ip (Ay k) (d j) - ∑ i ∈ range n, Z k i * ip (d i) (d j))) / δ) fun p q => ip (d q) u * ip (d p) u) ≤ δ * ip u u + 2 * ∑ k ∈ range n, ip (d k) u * ip (Ay k) u
  let c k := ip (d k) u
  have Y := H1.lin hy (range n) c
  --> Y : H1 (lin (range n) c y) fun d => lin (range n) c fun x => y' x d
  have w := hu.sub Y
  --> w : H1 (fun x => u x - lin (range n) c y x) fun d x => u' d x - lin (range n) c (fun x => y' x d) x
  have a1 := crude _ _ w
  --> a1 : 0 ≤ (((κ * ∫ (x : Space), gr (fun d x => u' d x - lin (range n) c (fun x => y' x d) x) x) + vp W (fun x => u x - lin (range n) c y x) fun x => u x - lin (range n) c y x) - 5 * vp D (fun x => u x - lin (range n) c y x) fun x => u x - lin (range n) c y x) + ∑ j ∈ range m, (ip (lin (range n) (P j) d) fun x => u x - lin (range n) c y x) ^ 2
  have A := BI.lin (s := range n) (c := c) bA
  --> A : BI (lin (range n) c Ay)
  have ibp (k) : HI (fun x => lin (range n) c (y'' · k) x * (2 * u x - lin (range n) c y x) + lin (range n) c (y' · k) x * (2 * u' k x - lin (range n) c (y' · k) x)) 0 :=
    have i := (((BI.lin (s := range n) (c := c) (b2 · k)).mul ((hu.b.cm 2).sub Y.b)).add ((Y.d k).mul (((hu.d k).cm 2).sub (Y.d k)))).i
    ⟨i, ((LD.lin (l2 · k) (range n) c).mul (g := fun x => 2 * u x - lin (range n) c y x) fun x => ((hu.l k x).const_mul 2).fun_sub (Y.l k x)).int ((Y.d k).mul ((hu.b.cm 2).sub Y.b)).i i⟩
  have a2 := ((((((((((hu.g.hi.sub w.g.hi).cm κ).add (hvp bW hu.b hu.b)).sub (hvp bW w.b w.b)).sub (hvp bD hu.b hu.b)).add ((hvp bD w.b w.b).cm 5)).add ((hvp bD Y.b Y.b).cm 1.25)).sub ((hip A.bc hu.b).cm 2)).add (hip A.bc Y.b)).sub ((HI.sum univ ibp).cm κ)).pos fun x => by
    --> x : Space  ⊢ (long)
    have e : lin (range n) c Ay x = W x * lin (range n) c y x - κ * ∑ k, lin (range n) c (y'' · k) x := by simp only [lin, hA]; spread; /-> ⊢ ∑ x_1 ∈ range n, c x_1 * (W x * y x_1 x) - ∑ x_1 ∈ range n, c x_1 * (κ * ∑ d, y'' x_1 d x) = W x * ∑ i ∈ range n, c i * y i x - κ * ∑ k, ∑ x_1 ∈ range n, c x_1 * y'' x_1 k x -/ termwise
    refine (mul_nonneg (pD x) (sq_nonneg (2 * u x - 5 / 2 * lin (range n) c y x))).trans_eq ?_
    simp only [e, gr, Fin.sum_univ_three]; norm_num; ring
  have e1 : ip (lin (range n) c Ay) (lin (range n) c y) = dot2 n (fun k l => ip (Ay k) (y l)) fun p q => c q * c p := by rw [lin_lin bA by', dot2]; /-> ⊢ ∑ a ∈ range n, ∑ b ∈ range n, c a * c b * ip (Ay a) (y b) = ∑ p ∈ range n, ∑ q ∈ range n, ip (Ay p) (y q) * (c q * c p) -/ reorder
  have e2 : vp D (lin (range n) c y) (lin (range n) c y) = dot2 n (fun k l => vp D (y k) (y l)) fun p q => c q * c p := by simp only [vp, quad bD by' by', dot2]; /-> ⊢ ∑ a ∈ range n, ∑ b ∈ range n, c a * c b * ∫ (x : Space), D x * (y a x * y b x) = ∑ p ∈ range n, ∑ q ∈ range n, (∫ (x : Space), D x * (y p x * y q x)) * (c q * c p) -/ reorder
  have e3 (j) : ip (lin (range n) (P j) d) (fun x => u x - lin (range n) c y x) = ∑ k ∈ range n, (P j k - ∑ i ∈ range n, P j i * ip (d i) (y k)) * c k := by
    rw [ip_sub (BI.lin bd) hu.b.bc Y.b.bc, lin_lin bd by', lin_ip hu.b.bc bd]; simp only [c]; spread; /-> ⊢ ∑ i ∈ range n, P j i * ip (d i) u - ∑ x ∈ range n, ∑ x_1 ∈ range n, P j x * ip (d x_1) u * ip (d x) (y x_1) = ∑ x ∈ range n, P j x * ip (d x) u - ∑ x ∈ range n, (∑ i ∈ range n, P j i * ip (d i) (y x)) * ip (d x) u -/ termwise
  have e4 (Q : T2) : ∑ j ∈ range m, (∑ k ∈ range n, Q j k * c k) ^ 2 = dot2 n (fun k l => ∑ j ∈ range m, Q j k * Q j l) fun p q => c q * c p := by simp only [sq, dot2]; /-> ⊢ ∑ x ∈ range m, (∑ k ∈ range n, Q x k * c k) * ∑ k ∈ range n, Q x k * c k = ∑ x ∈ range n, ∑ x_1 ∈ range n, (∑ j ∈ range m, Q j x * Q j x_1) * (c x_1 * c x) -/ reorder
  simp only [e3, e4] at a1; rw [e1, e2, lin_ip hu.b.bc bA] at a2
  --> a1 : 0 ≤ … + dot2 n (fun k l => ∑ j ∈ range m, (P j k - ∑ i ∈ range n, P j i * ip (d i) (y k)) * (P j l - ∑ i ∈ range n, P j i * ip (d i) (y l))) fun p q => c q * c p
  rw [d2_sub, d2_sub, d2_sub, d2_cm]; simp only [c] at a1 a2; linarith
lemma birman {b p : ℕ → Space → ℝ} {Q ω w} (bb : ∀ k, BI (b k)) (bp : ∀ k, BI (p k)) (bQ : BC Q) (bo : BC ω) (bw : BI w) (h : ∀ x s t, 2 * s * t ≤ Q x * s ^ 2 + ω x * t ^ 2) (n m) (β : ℕ → ℝ) (X : T2)
    (ps : Pos (range n) fun k l => dl k l * (β k)⁻¹ - vp ω (b k) (b l) + ∑ j ∈ range m, X l j * (2 * vp ω (b k) (p j) - X k j - ∑ i ∈ range m, X k i * vp ω (p i) (p j))) :
    ∑ k ∈ range n, β k * ip (b k) w ^ 2 ≤ vp Q w w + ∑ j ∈ range m, ip (p j) w ^ 2 := by
  obtain ⟨c, hc⟩ : ∃ c : ℕ → ℝ, ∀ k, c k = β k * ip (b k) w := ⟨_, fun _ => rfl⟩
  let z j := ∑ k ∈ range n, c k * X k j
  have B := BI.lin (s := range n) (c := c) bb
  --> B : BI (lin (range n) c b)
  have P := BI.lin (s := range m) (c := z) bp
  --> P : BI (lin (range m) z p)
  have a1 := (((hvp bQ bw bw).sub (((hip B.bc bw).sub (hip P.bc bw)).cm 2)).add (((hvp bo B B).sub ((hvp bo B P).cm 2)).add (hvp bo P P))).pos fun x => by
    --> x : Space
    --> ⊢ 0 ≤ Q x * (w x * w x) - 2 * (lin (range n) c b x * w x - lin (range m) z p x * w x) + (ω x * (lin (range n) c b x * lin (range n) c b x) - 2 * (ω x * (lin (range n) c b x * lin (range m) z p x)) + ω x * (lin (range m) z p x * lin (range m) z p x))
    linarith [h x (w x) (lin (range n) c b x - lin (range m) z p x)]
  --> a1 : 0 ≤ vp Q w w - 2 * (ip (lin (range n) c b) w - ip (lin (range m) z p) w) + (vp ω (lin (range n) c b) (lin (range n) c b) - 2 * vp ω (lin (range n) c b) (lin (range m) z p) + vp ω (lin (range m) z p) (lin (range m) z p))
  have a2 : 0 ≤ ∑ k ∈ range n, c k * (β k)⁻¹ * c k - vp ω (lin (range n) c b) (lin (range n) c b) + (2 * vp ω (lin (range n) c b) (lin (range m) z p) - ∑ j ∈ range m, z j * z j - vp ω (lin (range m) z p) (lin (range m) z p)) := by
    refine (ps c).trans_eq ?_
    --> ⊢ ∑ i ∈ range n, ∑ j ∈ range n, c i * (fun k l => dl k l * (β k)⁻¹ - vp ω (b k) (b l) + ∑ j ∈ range m, X l j * (2 * vp ω (b k) (p j) - X k j - ∑ i ∈ range m, X k i * vp ω (p i) (p j))) i j * c j = …
    simp only [vp, quad bo bb bb, quad bo bb bp, quad bo bp bp, z]; spread; deltas; termwise
  have a3 : 0 ≤ ∑ j ∈ range m, (z j * z j - 2 * (z j * ip (p j) w) + ip (p j) w ^ 2) := sum_nonneg fun j _ => by linarith [sq_nonneg (z j - ip (p j) w)]
  have e1 (k) : c k * ip (b k) w = β k * ip (b k) w ^ 2 := by rw [hc]; /-> ⊢ β k * ip (b k) w * ip (b k) w = β k * ip (b k) w ^ 2 -/ ring
  have e2 (k) : c k * (β k)⁻¹ * c k = β k * ip (b k) w ^ 2 := by rw [hc]; by_cases z : β k = 0; simp [z]; field_simp
  rw [lin_ip bw.bc bb, lin_ip bw.bc bp] at a1
  --> a1 : 0 ≤ vp Q w w - 2 * (∑ i ∈ range n, c i * ip (b i) w - ∑ i ∈ range m, z i * ip (p i) w) + …
  simp only [e1, e2, sum_add_distrib, sum_sub_distrib, ← mul_sum] at a1 a2 a3; /-> a1 : 0 ≤ vp Q w w - 2 * (∑ x ∈ range n, β x * ip (b x) w ^ 2 - ∑ i ∈ range m, z i * ip (p i) w) + …;  a2 : 0 ≤ ∑ x ∈ range n, β x * ip (b x) w ^ 2 - … + …;  a3 : 0 ≤ ∑ x ∈ range m, z x * z x - 2 * ∑ i ∈ range m, z i * ip (p i) w + ∑ x ∈ range m, ip (p x) w ^ 2 -/ linarith
lemma ga3 {a b c : ℝ} (ha : 0 ≤ a) (hb : 0 < b) (hc : 0 < c) (X Y Z) : vp (ga a X) (ga b Y) (ga c Z) = ga (b * c / (b + c)) Y Z * (ga (a * (b + c) / (a + (b + c))) X (mid b c Y Z) * √(Real.pi / (a + (b + c))) ^ 3) := by
  rw [← ga_int _ (mid a (b + c) X (mid b c Y Z)), ← mul_assoc]
  --> ⊢ vp (ga a X) (ga b Y) (ga c Z) = ga (b * c / (b + c)) Y Z * … * ∫ (x : Space), ga (a + (b + c)) (mid a (b + c) X (mid b c Y Z)) x
  exact int_cm _ fun x => by rw [ga_mul (add_pos hb hc), mul_left_comm, ga_mul (by positivity) X, mul_assoc]
lemma ga_gram {a : ℝ} (h : 0 < a) : Gram (ga a) := by
  refine ⟨ga_comm a, fun β s f c => ?_⟩
  --> β : Type;  s : Finset β;  f : β → Space;  c : β → ℝ
  --> ⊢ 0 ≤ ∑ i ∈ s, ∑ j ∈ s, c i * (fun i j => ga a (f i) (f j)) i j * c j
  have b (i) := ga_bi (show 0 < 2 * a by positivity) (f i)
  --> b : ∀ (i : β), BI (ga (2 * a) (f i))
  have : 0 ≤ ip (lin s c fun i => ga (2 * a) (f i)) (lin s c fun i => ga (2 * a) (f i)) := integral_nonneg fun _ => mul_self_nonneg _
  rw [lin_lin b b] at this
  --> this : 0 ≤ ∑ a_1 ∈ s, ∑ b ∈ s, c a_1 * c b * ip (ga (2 * a) (f a_1)) (ga (2 * a) (f b))
  simp only [ip, ga_mul (show 0 < 2 * a + 2 * a by positivity), integral_const_mul, ga_int, show 2 * a * (2 * a) / (2 * a + 2 * a) = a by field_simp; ring] at this
  --> this : 0 ≤ ∑ x ∈ s, ∑ x_1 ∈ s, c x * c x_1 * (ga a (f x) (f x_1) * √(Real.pi / (2 * a + 2 * a)) ^ 3)
  refine nonneg_of_mul_nonneg_left (this.trans_eq ?_) (show 0 < √(Real.pi / (2 * a + 2 * a)) ^ 3 by positivity)
  --> ⊢ ∑ x ∈ s, ∑ x_1 ∈ s, c x * c x_1 * (ga a (f x) (f x_1) * √(Real.pi / (2 * a + 2 * a)) ^ 3) = (∑ i ∈ s, …) * √(Real.pi / (2 * a + 2 * a)) ^ 3
  reorder
lemma kernel_pos {T m : ℕ} {k a : ℕ → ℝ} (k0 : ∀ t < T, 0 ≤ k t ∧ 0 < a t) {ty : ℕ → ℕ} (ht : ∀ c < m, ty c < T) (X : ℕ → Space) {f : ℕ → Space → ℝ} (hf : ∀ c x, f c x = k (ty c) * ga (a (ty c)) (X c) x)
    {Km : T2} (hK : ∀ c e, Km c e = if ty c = ty e then f c (X e) else 0) (q : ℕ → ℝ) (ε : ℝ) (x : Conf) (s : ℝ) (y : ℕ → ℝ) :
    2 * ∑ c ∈ range m, (∑ j, f c (x j) - ∑ e ∈ range m, (Km c e + Km e c) * q e / 2) * s * y c ≤ s * s * (∑ j, ∑ i ∈ univ.erase j, (∑ t ∈ range T, k t * ga (a t) (x j) (x i) - ε) - 2 * ∑ i, ∑ c ∈ range m, q c * f c (x i)
      + (10 * ∑ t ∈ range T, k t + 90 * ε + ∑ c ∈ range m, ∑ e ∈ range m, Km c e * (q c * q e))) + ∑ c ∈ range m, ∑ e ∈ range m, Km c e * (y c * y e) := by
  have key (y : ℕ → ℝ) : 0 ≤ s * s * ∑ j, ∑ i, ∑ t ∈ range T, k t * ga (a t) (x j) (x i) + -s * ∑ c ∈ range m, y c * ∑ j, f c (x j) + (-s * ∑ c ∈ range m, y c * ∑ j, f c (x j) + ∑ c ∈ range m, ∑ e ∈ range m, Km c e * (y c * y e)) := by
    refine (sum_nonneg fun t h => mul_nonneg (k0 t (mem_range.1 h)).1 ((ga_gram (k0 t (mem_range.1 h)).2).2 _ (univ.disjSum (range m)) (Sum.elim x X) (Sum.elim (fun _ => -s) fun c => if ty c = t then y c else 0))).trans_eq ?_
    --> ⊢ ∑ i ∈ range T, k i * ∑ i_1 ∈ univ.disjSum (range m), ∑ j ∈ univ.disjSum (range m), Sum.elim (fun x => -s) (fun c => if ty c = i then y c else 0) i_1 * (fun i_2 j => ga (a i) (Sum.elim x X i_2) (Sum.elim x X j)) i_1 j * Sum.elim (fun x => -s) (fun c => if ty c = i then y c else 0) j = …
    have e (F : T2) : ∑ t ∈ range T, ∑ c ∈ range m, (if ty c = t then F t c else 0) = ∑ c ∈ range m, F (ty c) c := by rw [sum_comm]; /-> ⊢ (∑ y ∈ range m, ∑ x ∈ range T, if ty y = x then F x y else 0) = ∑ c ∈ range m, F (ty c) c -/ exact rcg fun c h => by simp [ht c h]
    simp only [sum_disjSum, Sum.elim_inl, Sum.elim_inr, sum_add_distrib, mul_add, sum_comm (s := (univ : Finset (Fin 10))) (t := range m)]
    simp only [mul_sum, ite_mul, zero_mul, sum_ite_irrel, sum_const_zero]
    simp only [mul_ite, mul_zero, sum_ite_irrel, sum_const_zero, e, hf]
    refine cadd (cadd (by reorder) (by reorder)) (cadd (by simp only [ga_comm _ (x _)]; reorder) ?_)
    --> ⊢ (∑ c ∈ range m, k (ty c) * ∑ x ∈ range m, if ty x = ty c then y c * ga (a (ty c)) (X c) (X x) * y x else 0) = …
    simp only [mul_sum]; refine scg fun c _ => scg fun e _ => ?_
    --> c : ℕ;  x✝¹ : c ∈ range m;  e : ℕ;  x✝ : e ∈ range m
    --> ⊢ (k (ty c) * if ty e = ty c then y c * ga (a (ty c)) (X c) (X e) * y e else 0) = Km c e * (y c * y e)
    simp only [hK, hf, @eq_comm _ (ty e)]; /-> ⊢ (k (ty c) * if ty c = ty e then … else 0) = (if ty c = ty e then k (ty c) * ga (a (ty c)) (X c) (X e) else 0) * (y c * y e) -/ split_ifs <;> ring
  have := key fun c => s * q c + y c
  --> this : 0 ≤ s * s * ∑ j, ∑ i, ∑ t ∈ range T, k t * ga (a t) (x j) (x i) + -s * ∑ c ∈ range m, (s * q c + y c) * ∑ j, f c (x j) + (-s * ∑ c ∈ range m, (s * q c + y c) * ∑ j, f c (x j) + ∑ c ∈ range m, ∑ e ∈ range m, Km c e * ((s * q c + y c) * (s * q e + y e)))
  have e1 : ∑ j, ∑ i ∈ univ.erase j, (∑ t ∈ range T, k t * ga (a t) (x j) (x i) - ε) = ∑ j, ∑ i, ∑ t ∈ range T, k t * ga (a t) (x j) (x i) - 10 * ∑ t ∈ range T, k t - 90 * ε := by
    have z (a x) : ga a x x = 1 := by simp [ga, ds]
    simp [z]; /-> ⊢ 10 * (9 * ε) = 90 * ε -/ ring
  have e2 : ∑ c ∈ range m, (s * q c + y c) * ∑ j, f c (x j) = s * ∑ i, ∑ c ∈ range m, q c * f c (x i) + ∑ c ∈ range m, y c * ∑ j, f c (x j) := by spread; /-> ⊢ ∑ x_1 ∈ range m, s * q x_1 * ∑ j, f x_1 (x j) + ∑ x_1 ∈ range m, y x_1 * ∑ j, f x_1 (x j) = … + ∑ x_1 ∈ range m, y x_1 * ∑ j, f x_1 (x j) -/ termwise
  have e3 : ∑ c ∈ range m, ∑ e ∈ range m, Km c e * ((s * q c + y c) * (s * q e + y e)) = s * s * ∑ c ∈ range m, ∑ e ∈ range m, Km c e * (q c * q e) + s * ∑ c ∈ range m, ∑ e ∈ range m, Km c e * (y c * q e) + (s * ∑ c ∈ range m, ∑ e ∈ range m, Km c e * (q c * y e) + ∑ c ∈ range m, ∑ e ∈ range m, Km c e * (y c * y e)) := by spread; /-> ⊢ ∑ x ∈ range m, ∑ x_1 ∈ range m, Km x x_1 * (s * q x * (s * q x_1)) + ∑ x ∈ range m, ∑ x_1 ∈ range m, Km x x_1 * (y x * (s * q x_1)) + (∑ x ∈ range m, ∑ x_1 ∈ range m, Km x x_1 * (s * q x * y x_1) + ∑ x ∈ range m, ∑ x_1 ∈ range m, Km x x_1 * (y x * y x_1)) = … + (… + ∑ x ∈ range m, ∑ x_1 ∈ range m, Km x x_1 * (y x * y x_1)) -/ termwise
  have e4 : ∑ c ∈ range m, (∑ j, f c (x j) - ∑ e ∈ range m, (Km c e + Km e c) * q e / 2) * s * y c = s * ∑ c ∈ range m, y c * ∑ j, f c (x j) - (s / 2 * ∑ c ∈ range m, ∑ e ∈ range m, Km c e * (y c * q e) + s / 2 * ∑ c ∈ range m, ∑ e ∈ range m, Km c e * (q c * y e)) := by simp only [div_eq_mul_inv]; spread; /-> ⊢ ∑ x_1 ∈ range m, (∑ j, f x_1 (x j)) * s * y x_1 - (∑ x ∈ range m, (∑ x_1 ∈ range m, Km x x_1 * q x_1 * 2⁻¹) * s * y x + ∑ x ∈ range m, (∑ x_1 ∈ range m, Km x_1 x * q x_1 * 2⁻¹) * s * y x) = … - (s * 2⁻¹ * … + s * 2⁻¹ * …) -/ termwise
  rw [e2, e3] at this; rw [e1, e4]; linarith

lemma cover (r : ℕ → ℝ) {x : ℝ} (h : r 0 ≤ x) (J) : r J ≤ x ∨ ∃ j < J, r j ≤ x ∧ x < r (j + 1) := by
  induction J with
  | zero => exact .inl h
  | succ J ih =>
    rcases ih with l | ⟨j, a, b⟩
    · exact (le_or_gt _ _).imp_right fun k => ⟨J, by omega, l, k⟩
    · exact .inr ⟨j, by omega, b⟩
def RS (n : ℕ) (c a : ℕ → ℝ) (s : ℝ) : ℝ := ∑ k ∈ range n, c k * Real.exp (-a k * s)
lemma RS_tay (n c) {a : ℕ → ℝ} (a0 : ∀ k, 0 ≤ a k) {b s0 s s1 : ℝ} (h0 : b ≤ s0) (h1 : s0 ≤ s) (h2 : s ≤ s1) :
    |RS n c a s - (RS n c a b - RS n (fun k => c k * a k) a b * (s0 - b))| ≤ |RS n (fun k => c k * a k) a b| * (s1 - s0) + RS n (fun k => |c k| * a k * a k) a b * ((s1 - b) * (s1 - b)) := by
  have : |RS n c a s - (RS n c a b - RS n (fun k => c k * a k) a b * (s - b))| ≤ RS n (fun k => |c k| * a k * a k) a b * ((s1 - b) * (s1 - b)) := by
    simp only [RS, sum_mul, ← sum_sub_distrib]; refine (abs_sum_le_sum_abs _ _).trans (sum_le_sum fun k _ => ?_)
    --> k : ℕ;  x✝ : k ∈ range n
    --> ⊢ |c k * Real.exp (-a k * s) - (c k * Real.exp (-a k * b) - c k * a k * Real.exp (-a k * b) * (s - b))| ≤ |c k| * a k * a k * Real.exp (-a k * b) * ((s1 - b) * (s1 - b))
    have t0 : 0 ≤ a k * (s - b) := mul_nonneg (a0 k) (by linarith)
    have t1 : a k * (s - b) ≤ a k * (s1 - b) := mul_le_mul_of_nonneg_left (by linarith) (a0 k)
    have e : |Real.exp (-(a k * (s - b))) - 1 + a k * (s - b)| ≤ (a k * (s1 - b)) ^ 2 := by
      generalize a k * (s - b) = t at *
      --> t : ℝ;  t0 : 0 ≤ t;  t1 : t ≤ a k * (s1 - b)  ⊢ |Real.exp (-t) - 1 + t| ≤ (a k * (s1 - b)) ^ 2
      rw [abs_of_nonneg (by linarith [Real.add_one_le_exp (-t)])]; refine le_trans ?_ (pow_le_pow_left₀ t0 t1 2)
      --> ⊢ Real.exp (-t) - 1 + t ≤ t ^ 2
      have : Real.exp (-t) * (t + 1) ≤ 1 := by rw [Real.exp_neg, inv_mul_le_one₀ (Real.exp_pos _)]; /-> ⊢ t + 1 ≤ Real.exp t -/ exact Real.add_one_le_exp t
      nlinarith [pow_nonneg t0 3]
    rw [show -a k * s = -a k * b + -(a k * (s - b)) by ring, Real.exp_add]
    --> ⊢ |c k * (Real.exp (-a k * b) * Real.exp (-(a k * (s - b)))) - …| ≤ …
    have := mul_le_mul_of_nonneg_left e (abs_nonneg (c k * Real.exp (-a k * b)))
    --> this : |c k * Real.exp (-a k * b)| * |Real.exp (-(a k * (s - b))) - 1 + a k * (s - b)| ≤ |c k * Real.exp (-a k * b)| * (a k * (s1 - b)) ^ 2
    rw [← abs_mul] at this; refine le_of_eq_of_le (congrArg _ (by ring)) (this.trans_eq ?_)
    --> this : |c k * Real.exp (-a k * b) * (Real.exp (-(a k * (s - b))) - 1 + a k * (s - b))| ≤ …
    --> ⊢ |c k * Real.exp (-a k * b)| * (a k * (s1 - b)) ^ 2 = …
    rw [abs_mul, Real.abs_exp]; /-> ⊢ |c k| * Real.exp (-a k * b) * (a k * (s1 - b)) ^ 2 = … -/ ring
  generalize RS n (fun k => c k * a k) a b = d at *
  --> d : ℝ
  --> this : |RS n c a s - (RS n c a b - d * (s - b))| ≤ RS n (fun k => |c k| * a k * a k) a b * ((s1 - b) * (s1 - b))
  --> ⊢ |RS n c a s - (RS n c a b - d * (s0 - b))| ≤ |d| * (s1 - s0) + …
  have k : |d * (s - s0)| ≤ |d| * (s1 - s0) := by rw [abs_mul, abs_of_nonneg (sub_nonneg.2 h1)]; /-> ⊢ |d| * (s - s0) ≤ |d| * (s1 - s0) -/ gcongr
  rw [abs_le] at *; constructor <;> linarith [this.1, this.2, k.1, k.2]
lemma RS_tail (n c) {a : ℕ → ℝ} (a0 : ∀ k, 0 ≤ a k) {b s : ℝ} (h : b ≤ s) :
    |RS n c a s - ∑ k ∈ range n, if a k = 0 then c k else 0| ≤ ∑ k ∈ range n, if a k = 0 then 0 else |c k| * Real.exp (-a k * b) := by
  rw [RS, ← sum_sub_distrib]; refine (abs_sum_le_sum_abs _ _).trans (sum_le_sum fun k _ => ?_)
  split_ifs with z
  · simp [z]
  · rw [sub_zero, abs_mul, Real.abs_exp]; exact mul_le_mul_of_nonneg_left (Real.exp_le_exp.2 (by nlinarith [a0 k])) (abs_nonneg _)
lemma chord {f f' f'' : ℝ → ℝ} (d1 : ∀ x, HasDerivAt f (f' x) x) (d2 : ∀ x, HasDerivAt f' (f'' x) x) {u v M p q : ℝ} (l : u ≤ v) (M0 : 0 ≤ M) (h : ∀ x ∈ Set.Icc u v, -M ≤ f'' x) (p0 : 0 ≤ p) (q0 : 0 ≤ q) (e : p + q = 1) :
    f (p * u + q * v) ≤ p * f u + q * f v + M * ((v - u) * (v - u) / 8) := by
  have D1 (x) := (d1 x).fun_add (((hasDerivAt_id' x).fun_mul (hasDerivAt_id' x)).const_mul (M / 2)) |>.congr_deriv (show _ = f' x + M * x by ring)
  --> D1 : ∀ (x : ℝ), HasDerivAt (fun i => f i + M / 2 * (i * i)) (f' x + M * x) x
  have := (convexOn_of_hasDerivWithinAt2_nonneg (convex_Icc u v) (fun x _ => (D1 x).continuousAt.continuousWithinAt) (fun x _ => (D1 x).hasDerivWithinAt) (fun x _ => ((d2 x).fun_add ((hasDerivAt_id' x).const_mul M)).hasDerivWithinAt) fun x hx => by linarith [h x (interior_subset hx)]).2 ⟨le_rfl, l⟩ ⟨l, le_rfl⟩ p0 q0 e
  --> this : (fun i => f i + M / 2 * (i * i)) (p • u + q • v) ≤ p • (fun i => f i + M / 2 * (i * i)) u + q • (fun i => f i + M / 2 * (i * i)) v
  obtain rfl : q = 1 - p := by linarith
  --> ⊢ f (p * u + (1 - p) * v) ≤ p * f u + (1 - p) * f v + M * ((v - u) * (v - u) / 8)
  simp only [smul_eq_mul] at this; /-> this : f (p * u + (1 - p) * v) + M / 2 * ((p * u + (1 - p) * v) * (p * u + (1 - p) * v)) ≤ p * (f u + M / 2 * (u * u)) + (1 - p) * (f v + M / 2 * (v * v)) -/ linarith [mul_nonneg M0 (sq_nonneg ((v - u) * (p - 1 / 2)))]
def Cell (a X u v l0 l1 u0 u1 : ℝ) : Prop :=
  let n := max (max (u - X) (X - v)) 0
  let m := max (X - u) (v - X)
  let e := 2 * a * gs a 0 n * ((v - u) * (v - u) / 8)
  max (1 - 2 * a * n ^ 2) 0 * e ≤ min (u0 - gs a X u) (u1 - gs a X v) ∧ (l0 = 0 ∧ l1 = 0 ∨ max (2 * a * m ^ 2 - 1) 0 * e ≤ min (gs a X u - l0) (gs a X v - l1))
lemma Cell.use {a X u v l0 l1 u0 u1 p q : ℝ} (h : Cell a X u v l0 l1 u0 u1) (a0 : 0 ≤ a) (l : u ≤ v) (p0 : 0 ≤ p) (q0 : 0 ≤ q) (e : p + q = 1) :
    p * l0 + q * l1 ≤ gs a X (p * u + q * v) ∧ gs a X (p * u + q * v) ≤ p * u0 + q * u1 := by
  simp only [Cell, le_min_iff] at h
  have b (x) (hx : x ∈ Set.Icc u v) : max (max (u - X) (X - v)) 0 ^ 2 ≤ (x - X) ^ 2 ∧ (x - X) ^ 2 ≤ max (X - u) (v - X) ^ 2 := by
    obtain ⟨x0, x1⟩ := hx
    --> x0 : u ≤ x;  x1 : x ≤ v
    rw [← sq_abs (x - X)]; /-> ⊢ max (max (u - X) (X - v)) 0 ^ 2 ≤ |x - X| ^ 2 ∧ |x - X| ^ 2 ≤ max (X - u) (v - X) ^ 2 -/ constructor <;> apply pow_le_pow_left₀ <;> grind
  generalize max (max (u - X) (X - v)) 0 = n at *; generalize max (X - u) (v - X) = m at *
  --> n m : ℝ
  --> h : (max (1 - 2 * a * n ^ 2) 0 * (2 * a * gs a 0 n * ((v - u) * (v - u) / 8)) ≤ u0 - gs a X u ∧ max (1 - 2 * a * n ^ 2) 0 * (2 * a * gs a 0 n * ((v - u) * (v - u) / 8)) ≤ u1 - gs a X v) ∧ (l0 = 0 ∧ l1 = 0 ∨ max (2 * a * m ^ 2 - 1) 0 * (2 * a * gs a 0 n * ((v - u) * (v - u) / 8)) ≤ gs a X u - l0 ∧ max (2 * a * m ^ 2 - 1) 0 * (2 * a * gs a 0 n * ((v - u) * (v - u) / 8)) ≤ gs a X v - l1)
  --> b : ∀ x ∈ Set.Icc u v, n ^ 2 ≤ (x - X) ^ 2 ∧ (x - X) ^ 2 ≤ m ^ 2
  have g (x hx) : gs a X x ≤ gs a 0 n := Real.exp_le_exp.2 (by nlinarith [(b x hx).1])
  have g0 := gs_pos a 0 n
  --> g0 : 0 < gs a 0 n
  have d2 (x) := ((((hasDerivAt_id' x).sub_const X).const_mul (-2 * a)).fun_mul (gs_d a X x)).congr_deriv (show _ = 2 * a * ((2 * a * (x - X) ^ 2 - 1) * gs a X x) by ring)
  --> d2 : ∀ (x : ℝ), HasDerivAt (fun i => -2 * a * (i - X) * gs a X i) (2 * a * ((2 * a * (x - X) ^ 2 - 1) * gs a X x)) x
  have k (x hx) {s t : ℝ} (l : s ≤ t) : 2 * a * (s * gs a X x) ≤ 2 * a * (max t 0 * gs a 0 n) :=
    mul_le_mul_of_nonneg_left (mul_le_mul (le_max_of_le_left l) (g x hx) (gs_pos ..).le (le_max_right ..)) (by positivity)
  have c1 := chord (gs_d a X) d2 (M := 2 * a * (max (1 - 2 * a * n ^ 2) 0 * gs a 0 n)) l (by positivity) (fun x hx => by
    --> x : ℝ;  hx : x ∈ Set.Icc u v
    --> ⊢ -(2 * a * (max (1 - 2 * a * n ^ 2) 0 * gs a 0 n)) ≤ 2 * a * ((2 * a * (x - X) ^ 2 - 1) * gs a X x)
    linarith [k x hx (s := 1 - 2 * a * (x - X) ^ 2) (t := 1 - 2 * a * n ^ 2) (by nlinarith [(b x hx).1])]) p0 q0 e
  --> c1 : gs a X (p * u + q * v) ≤ p * gs a X u + q * gs a X v + 2 * a * (max (1 - 2 * a * n ^ 2) 0 * gs a 0 n) * ((v - u) * (v - u) / 8)
  have c2 := chord (fun x => (gs_d a X x).fun_neg) (fun x => (d2 x).fun_neg) (M := 2 * a * (max (2 * a * m ^ 2 - 1) 0 * gs a 0 n)) l (by positivity) (fun x hx => neg_le_neg (k x hx (by nlinarith [(b x hx).2]))) p0 q0 e
  --> c2 : -gs a X (p * u + q * v) ≤ p * -gs a X u + q * -gs a X v + 2 * a * (max (2 * a * m ^ 2 - 1) 0 * gs a 0 n) * ((v - u) * (v - u) / 8)
  obtain rfl : q = 1 - p := by linarith
  --> ⊢ p * l0 + (1 - p) * l1 ≤ gs a X (p * u + (1 - p) * v) ∧ gs a X (p * u + (1 - p) * v) ≤ p * u0 + (1 - p) * u1
  refine ⟨?_, by linarith [mul_le_mul_of_nonneg_left h.1.1 p0, mul_le_mul_of_nonneg_left h.1.2 q0]⟩
  --> ⊢ p * l0 + (1 - p) * l1 ≤ gs a X (p * u + (1 - p) * v)
  rcases h.2 with ⟨rfl, rfl⟩ | h
  --> h : … ∧ (0 = 0 ∧ 0 = 0 ∨ … ≤ gs a X u - 0 ∧ … ≤ gs a X v - 0)
  --> ⊢ p * 0 + (1 - p) * 0 ≤ gs a X (p * u + (1 - p) * v)
  · simpa using (gs_pos ..).le
  --> h : max (2 * a * m ^ 2 - 1) 0 * (2 * a * gs a 0 n * ((v - u) * (v - u) / 8)) ≤ gs a X u - l0 ∧ max (2 * a * m ^ 2 - 1) 0 * (2 * a * gs a 0 n * ((v - u) * (v - u) / 8)) ≤ gs a X v - l1
  · linarith [mul_le_mul_of_nonneg_left h.1 p0, mul_le_mul_of_nonneg_left h.2 q0]
def Valid (r : ℕ → ℝ) (J : ℕ) (a X : ℝ) (lo up : ℕ → ℝ) : Prop := 0 ≤ a ∧ (∀ i, 0 ≤ lo i) ∧ (r 0 ≤ X ∧ X ≤ r J ∧ lo 0 = 0 ∧ lo J = 0 ∧ gs a X (r 0) ≤ up 0 ∧ gs a X (r J) ≤ up J) ∧ ∀ i < J, Cell a X (r i) (r (i + 1)) (lo i) (lo (i + 1)) (up i) (up (i + 1))
lemma weights (r J x) : ∃ w : ℕ → ℝ, (∀ i, 0 ≤ w i) ∧ ∑ i ∈ range (J + 1), w i = 1 ∧ ∀ a X lo up, Valid r J a X lo up → ∑ i ∈ range (J + 1), w i * lo i ≤ gs a X x ∧ gs a X x ≤ ∑ i ∈ range (J + 1), w i * up i := by
  have dp (i j) : 0 ≤ dl i j := by unfold dl; /-> ⊢ 0 ≤ if i = j then 1 else 0 -/ positivity
  rcases le_total x (r 0) with l | l
  --> l : x ≤ r 0
  · refine ⟨dl 0, dp 0, by simp [dl], fun a X lo up ⟨a0, _, ⟨h1, _, h3, _, h5, _⟩, _⟩ => ?_⟩
    --> a X : ℝ;  lo up : ℕ → ℝ;  x✝ : Valid r J a X lo up;  a0 : 0 ≤ a;  left✝² : ∀ (i : ℕ), 0 ≤ lo i
    --> h1 : r 0 ≤ X;  left✝¹ : X ≤ r J;  h3 : lo 0 = 0;  left✝ : lo J = 0;  h5 : gs a X (r 0) ≤ up 0
    --> right✝¹ : gs a X (r J) ≤ up J
    --> right✝ : ∀ i < J, Cell a X (r i) (r (i + 1)) (lo i) (lo (i + 1)) (up i) (up (i + 1))
    --> ⊢ ∑ i ∈ range (J + 1), dl 0 i * lo i ≤ gs a X x ∧ gs a X x ≤ ∑ i ∈ range (J + 1), dl 0 i * up i
    simp [dl, h3, (gs_pos ..).le]; /-> ⊢ gs a X x ≤ up 0 -/ exact le_trans (Real.exp_le_exp.2 (mul_le_mul_of_nonpos_left (by nlinarith) (by linarith))) h5
  --> l : r 0 ≤ x
  rcases cover r l J with l | ⟨j, hj, l1, l2⟩
  --> l : r J ≤ x
  · refine ⟨dl J, dp J, by simp [dl], fun a X lo up ⟨a0, _, ⟨_, h1, _, h3, _, h5⟩, _⟩ => ?_⟩
    --> a X : ℝ;  lo up : ℕ → ℝ;  x✝ : Valid r J a X lo up;  a0 : 0 ≤ a;  left✝³ : ∀ (i : ℕ), 0 ≤ lo i
    --> left✝² : r 0 ≤ X;  h1 : X ≤ r J;  left✝¹ : lo 0 = 0;  h3 : lo J = 0;  left✝ : gs a X (r 0) ≤ up 0
    --> h5 : gs a X (r J) ≤ up J
    --> right✝ : ∀ i < J, Cell a X (r i) (r (i + 1)) (lo i) (lo (i + 1)) (up i) (up (i + 1))
    --> ⊢ ∑ i ∈ range (J + 1), dl J i * lo i ≤ gs a X x ∧ gs a X x ≤ ∑ i ∈ range (J + 1), dl J i * up i
    simp [dl, h3, (gs_pos ..).le]; /-> ⊢ gs a X x ≤ up J -/ exact le_trans (Real.exp_le_exp.2 (mul_le_mul_of_nonpos_left (by nlinarith) (by linarith))) h5
  --> j : ℕ;  hj : j < J;  l1 : r j ≤ x;  l2 : x < r (j + 1)
  obtain ⟨p, q, p0, q0, e, rfl⟩ := Icc_subset_segment (𝕜 := ℝ) ⟨l1, l2.le⟩
  --> p q : ℝ;  p0 : 0 ≤ p;  q0 : 0 ≤ q;  e : p + q = 1;  l : r 0 ≤ p • r j + q • r (j + 1)
  --> l1 : r j ≤ p • r j + q • r (j + 1);  l2 : p • r j + q • r (j + 1) < r (j + 1)
  --> ⊢ ∃ w, (∀ (i : ℕ), 0 ≤ w i) ∧ ∑ i ∈ range (J + 1), w i = 1 ∧ ∀ (a X : ℝ) (lo up : ℕ → ℝ), Valid r J a X lo up → ∑ i ∈ range (J + 1), w i * lo i ≤ gs a X (p • r j + q • r (j + 1)) ∧ gs a X (p • r j + q • r (j + 1)) ≤ ∑ i ∈ range (J + 1), w i * up i
  refine ⟨fun i => p * dl j i + q * dl (j + 1) i, fun i => by unfold dl; positivity, by simp [sum_add_distrib, dl, hj, hj.le, e], fun a X lo up h => ?_⟩
  --> a X : ℝ;  lo up : ℕ → ℝ;  h : Valid r J a X lo up
  --> ⊢ ∑ i ∈ range (J + 1), (fun i => p * dl j i + q * dl (j + 1) i) i * lo i ≤ gs a X (p • r j + q • r (j + 1)) ∧ gs a X (p • r j + q • r (j + 1)) ≤ ∑ i ∈ range (J + 1), (fun i => p * dl j i + q * dl (j + 1) i) i * up i
  simpa [add_mul, sum_add_distrib, dl, hj, hj.le] using (h.2.2.2 j hj).use h.1 (l1.trans l2.le) p0 q0 e
lemma weights3 (r : ℕ → ℕ → ℝ) (J : ℕ → ℕ) (x : Space) : ∃ l : (ℕ → ℕ → ℕ → ℝ) →ₗ[ℝ] ℝ, (∀ F c, (∀ i < J 0 + 1, ∀ j < J 1 + 1, ∀ k < J 2 + 1, c ≤ F i j k) → c ≤ l F) ∧
    ∀ a (X : Space) (lo up : T2), (∀ d : Fin 3, Valid (r d) (J d) a (X d) (lo d) (up d)) → l (fun i j k => lo 0 i * lo 1 j * lo 2 k) ≤ ga a X x ∧ ga a X x ≤ l fun i j k => up 0 i * up 1 j * up 2 k := by
  choose w w0 w1 h using fun d : Fin 3 => weights (r d) (J d) (x d)
  --> w : Fin 3 → ℕ → ℝ;  w0 : ∀ (d : Fin 3) (i : ℕ), 0 ≤ w d i
  --> w1 : ∀ (d : Fin 3), ∑ i ∈ range (J ↑d + 1), w d i = 1
  --> h : ∀ (d : Fin 3) (a X : ℝ) (lo up : ℕ → ℝ), Valid (r ↑d) (J ↑d) a X lo up → ∑ i ∈ range (J ↑d + 1), w d i * lo i ≤ gs a X (x.ofLp d) ∧ gs a X (x.ofLp d) ≤ ∑ i ∈ range (J ↑d + 1), w d i * up i
  let L (F : ℕ → ℕ → ℕ → ℝ) := ∑ i ∈ range (J 0 + 1), ∑ j ∈ range (J 1 + 1), ∑ k ∈ range (J 2 + 1), w 0 i * w 1 j * w 2 k * F i j k
  have e (f : T2) : L (fun i j k => f 0 i * f 1 j * f 2 k) = ∏ d : Fin 3, ∑ i ∈ range (J d + 1), w d i * f d i := by
    simp only [L, Fin.prod_univ_three, Fin.val_zero, Fin.val_one, Fin.val_two]; /-> ⊢ ∑ x ∈ range (J 0 + 1), ∑ x_1 ∈ range (J 1 + 1), ∑ x_2 ∈ range (J 2 + 1), w 0 x * w 1 x_1 * w 2 x_2 * (f 0 x * f 1 x_1 * f 2 x_2) = ((∑ x ∈ range (J 0 + 1), w 0 x * f 0 x) * ∑ x ∈ range (J 1 + 1), w 1 x * f 1 x) * ∑ x ∈ range (J 2 + 1), w 2 x * f 2 x -/ reorder
  refine ⟨⟨⟨L, fun F G => by simp only [L, Pi.add_apply]; spread⟩, fun c F => by simp only [L, Pi.smul_apply, smul_eq_mul, RingHom.id_apply]; reorder⟩, fun F c l => ?_, fun a X lo up v => ?_⟩
  --> F : ℕ → ℕ → ℕ → ℝ;  c : ℝ;  l : ∀ i < J 0 + 1, ∀ j < J 1 + 1, ∀ k < J 2 + 1, c ≤ F i j k
  --> ⊢ c ≤ { toFun := L, map_add' := ⋯, map_smul' := ⋯ } F
  · refine le_of_eq_of_le ?_ (sum_le_sum fun i hi => sum_le_sum fun j hj => sum_le_sum fun k hk => mul_le_mul_of_nonneg_left (l i (mem_range.1 hi) j (mem_range.1 hj) k (mem_range.1 hk)) (mul_nonneg (mul_nonneg (w0 0 i) (w0 1 j)) (w0 2 k)))
    --> ⊢ c = ∑ i ∈ range (J 0 + 1), ∑ i_1 ∈ range (J 1 + 1), ∑ i_2 ∈ range (J 2 + 1), w 0 i * w 1 i_1 * w 2 i_2 * c
    simp only [← sum_mul, ← mul_sum]; erw [w1 0, w1 1, w1 2]; /-> ⊢ c = 1 * 1 * 1 * c -/ ring
  --> a : ℝ;  X : Space;  lo up : T2;  v : ∀ (d : Fin 3), Valid (r ↑d) (J ↑d) a (X.ofLp d) (lo ↑d) (up ↑d)
  --> ⊢ ({ toFun := L, map_add' := ⋯, map_smul' := ⋯ } …) ≤ ga a X x ∧ ga a X x ≤ { toFun := L, map_add' := ⋯, map_smul' := ⋯ } …
  · change L _ ≤ _ ∧ _ ≤ L _
    --> ⊢ (L fun i j k => lo 0 i * lo 1 j * lo 2 k) ≤ ga a X x ∧ ga a X x ≤ L fun i j k => up 0 i * up 1 j * up 2 k
    rw [e, e, ga_sep]
    --> ⊢ ∏ d, ∑ i ∈ range (J ↑d + 1), w d i * lo (↑d) i ≤ sep (fun d => gs a (X.ofLp d)) x ∧ sep (fun d => gs a (X.ofLp d)) x ≤ ∏ d, ∑ i ∈ range (J ↑d + 1), w d i * up (↑d) i
    exact ⟨prod_le_prod (fun d _ => sum_nonneg fun i _ => mul_nonneg (w0 d i) ((v d).2.1 i)) fun d _ => (h d _ _ _ _ (v d)).1, prod_le_prod (fun d _ => (gs_pos ..).le) fun d _ => (h d _ _ _ _ (v d)).2⟩
lemma sparse {N n : ℕ} {l : ℕ → ℕ} (h : ∀ t < n, l t < l (t + 1) ∧ l t < N) (f : ℕ → ℕ) : ∑ t ∈ range n, f (l t) ≤ ∑ m ∈ range N, f m := by
  have : StrictMonoOn l (Set.Iic n) := strictMonoOn_Iic_of_lt_succ fun t ht => (h t ht).1
  rw [← sum_image (this.injOn.mono fun t ht => (mem_range.1 ht).le)]
  --> ⊢ ∑ x ∈ image l (range n), f x ≤ ∑ m ∈ range N, f m
  exact sum_le_sum_of_subset (image_subset_iff.2 fun t ht => mem_range.2 (h t (mem_range.1 ht)).2)
lemma chol {n : ℕ} {g e : ℕ → Space → ℝ} {L : T2} (be : ∀ p, BI (e p)) (hg : ∀ p < n, g p = lin (range n) (L p) e) (tri : ∀ p q, p < q → L p q = 0) (d : ∀ p < n, L p p ≠ 0)
    (hL : ∀ p < n, ∀ q ≤ p, ip (g p) (g q) = ∑ k ∈ range n, L p k * L q k) : ON n e := by
  let A : Matrix (Fin n) (Fin n) ℝ := .of fun p q => L p q
  let S : Matrix (Fin n) (Fin n) ℝ := .of fun p q => ip (e p) (e q)
  have u : IsUnit A := by
    rw [Matrix.isUnit_iff_isUnit_det, Matrix.det_of_lowerTriangular A fun p q h => tri _ _ h]; /-> ⊢ IsUnit (∏ i, A i i) -/ exact (prod_ne_zero_iff.2 fun (p : Fin n) _ => d p p.2).isUnit
  have : A * S * A.transpose = A * 1 * A.transpose := by
    rw [mul_one]; ext p q
    --> p q : Fin n  ⊢ (A * S * A.transpose) p q = (A * A.transpose) p q
    have : ip (g p) (g q) = ∑ k ∈ range n, L p k * L q k := by
      rcases le_total p.1 q with l | l
      --> l : ↑p ≤ ↑q
      · rw [ip_comm, hL q q.2 p l]; /-> ⊢ ∑ k ∈ range n, L (↑q) k * L (↑p) k = ∑ k ∈ range n, L (↑p) k * L (↑q) k -/ reorder
      --> l : ↑q ≤ ↑p
      · exact hL p p.2 q l
    rw [hg p p.2, hg q q.2, lin_lin be be] at this; simp only [sum_range] at this
    --> this : ∑ i, ∑ i_1, L ↑p ↑i * L ↑q ↑i_1 * ip (e ↑i) (e ↑i_1) = ∑ i, L ↑p ↑i * L ↑q ↑i
    refine Eq.trans ?_ this; simp only [Matrix.mul_apply, A, S, Matrix.of_apply, Matrix.transpose_apply]; /-> ⊢ ∑ j, (∑ j_1, L ↑p ↑j_1 * ip (e ↑j_1) (e ↑j)) * L ↑q ↑j = ∑ i, ∑ i_1, L ↑p ↑i * L ↑q ↑i_1 * ip (e ↑i) (e ↑i_1) -/ reorder
  have := u.mul_left_cancel (((Matrix.isUnit_transpose A).2 u).mul_right_cancel this)
  --> this : S = 1
  exact ⟨be, fun p hp q hq => by simpa [S, Matrix.one_apply, dl] using congr_fun₂ this ⟨p, hp⟩ ⟨q, hq⟩⟩
end BH
end

/-! ## Bas -/
noncomputable section
open Finset MeasureTheory Function
namespace BH
lemma BC.lin {ι : Type} {s : Finset ι} {c} {f : ι → Space → ℝ} (h : ∀ i, BC (f i)) : BC (lin s c f) := BC.sum s fun i => (h i).cm _
lemma vp_lin {ι : Type} {s : Finset ι} {c} {V : ι → Space → ℝ} (h : ∀ i, BC (V i)) {f g} (a : BI f) (b : BI g) : vp (lin s c V) f g = ∑ i ∈ s, c i * vp (V i) f g :=
  (HI.sum s fun i => (hvp (h i) a b).cm (c i)).eq fun x => by simp only [lin]; /-> ⊢ (∑ i ∈ s, c i * V i x) * (f x * g x) = ∑ i ∈ s, c i * (V i x * (f x * g x)) -/ reorder
lemma vp_ll {V : Space → ℝ} (b : BC V) {u v : ℕ → Space → ℝ} (hu : ∀ a, BI (u a)) (hv : ∀ a, BI (v a)) (s t c d) :
    vp V (lin s c u) (lin t d v) = ∑ a ∈ s, c a * ∑ b ∈ t, d b * vp V (u a) (v b) := by simp only [vp, quad b hu hv]; /-> ⊢ ∑ a ∈ s, ∑ b ∈ t, c a * d b * ∫ (x : Space), V x * (u a x * v b x) = ∑ a ∈ s, c a * ∑ b ∈ t, d b * ∫ (x : Space), V x * (u a x * v b x) -/ reorder
lemma ip_ll {ι κ : Type} {u : ι → Space → ℝ} {v : κ → Space → ℝ} (hu : ∀ a, BI (u a)) (hv : ∀ a, BI (v a)) (s t c d) :
    ip (lin s c u) (lin t d v) = ∑ a ∈ s, c a * ∑ b ∈ t, d b * ip (u a) (v b) := by rw [lin_lin hu hv]; /-> ⊢ ∑ a ∈ s, ∑ b ∈ t, c a * d b * ip (u a) (v b) = ∑ a ∈ s, c a * ∑ b ∈ t, d b * ip (u a) (v b) -/ reorder
def RK (n : ℕ) (c a : ℕ → ℝ) (y : Space) : Space → ℝ := lin (range n) c fun t => ga (a t) y
lemma RK_bc (n c) {a : ℕ → ℝ} (h : ∀ t, 0 ≤ a t) : BC fun z : Space × Space => RK n c a z.1 z.2 :=
  ((BC.lin (s := range n) (c := c) fun t => ga_bc (h t) 0).comp (g := fun z : Space × Space => z.2 - z.1) (by fun_prop)).cg fun z => by simp [RK, lin, ga, ds_eq]
def tn (f u : Space → ℝ) (z : Space × Space) := u z.1 * f z.2
lemma tn_bi {f u} (a : BI f) (b : BI u) : BI (tn f u) :=
  have := (b.bc.comp continuous_fst).mul (a.bc.comp (continuous_snd (X := Space)))
  ⟨this.c, this.b, b.i.mul_prod a.i⟩
def xf (n : ℕ) (C X : T2) : T2 := fun p q => ∑ a ∈ range n, C p a * ∑ b ∈ range n, C q b * X a b
lemma RR_lin {R : Space → Space → ℝ} (h : BC fun z : Space × Space => R z.1 z.2) {g : ℕ → Space → ℝ} (b : ∀ a, BI (g a)) (n) (C : T2) (p q r s) :
    RR R (fun p => lin (range n) (C p) g) p q r s = xf n C (fun a c => xf n C (fun b d => eri R (g a) (g c) (g b) (g d)) q s) p r := by
  have e {f g u v} (a : BI f) (b : BI g) (c : BI u) (d : BI v) : eri R f g u v = ∫ z : Space × Space, R z.1 z.2 * (tn f u z * tn g v z) := by
    rw [Measure.volume_eq_prod, integral_prod _ (h.bi ((tn_bi a c).mul (tn_bi b d))).i]; simp only [eri, ← integral_mul_const, tn]
    --> ⊢ ∫ (y : Space) (a : Space), R y a * (f a * g a) * (u y * v y) = ∫ (x : Space) (y : Space), R x y * (u x * f y * (v x * g y))
    exact icg fun _ => icg fun _ => by ring
  have t (p q) : tn (lin (range n) (C p) g) (lin (range n) (C q) g) = lin (range n ×ˢ range n) (fun t => C p t.1 * C q t.2) fun t => tn (g t.1) (g t.2) := by
    ext; simp only [tn, lin, sum_product]; /-> x✝ : Space × Space  ⊢ (∑ i ∈ range n, C q i * g i x✝.1) * ∑ i ∈ range n, C p i * g i x✝.2 = ∑ x ∈ range n, ∑ x_1 ∈ range n, C p x * C q x_1 * (g x_1 x✝.1 * g x x✝.2) -/ reorder
  rw [RR, e (BI.lin b) (BI.lin b) (BI.lin b) (BI.lin b), t, t, quad h (fun _ => tn_bi (b _) (b _)) fun _ => tn_bi (b _) (b _)]
  --> ⊢ ∑ a ∈ range n ×ˢ range n, ∑ b ∈ range n ×ˢ range n, C p a.1 * C q a.2 * (C r b.1 * C s b.2) * ∫ (x : Space × Space), R x.1 x.2 * (tn (g a.1) (g a.2) x * tn (g b.1) (g b.2) x) = …
  simp only [xf, e (b _) (b _) (b _) (b _), sum_product]; /-> ⊢ ∑ x ∈ range n, ∑ x_1 ∈ range n, ∑ x_2 ∈ range n, ∑ x_3 ∈ range n, C p x * C q x_1 * (C r x_2 * C s x_3) * ∫ (x_4 : Space × Space), R x_4.1 x_4.2 * (tn (g x) (g x_1) x_4 * tn (g x_2) (g x_3) x_4) = ∑ x ∈ range n, C p x * ∑ x_1 ∈ range n, C r x_1 * ∑ x_2 ∈ range n, C q x_2 * ∑ x_3 ∈ range n, C s x_3 * ∫ (z : Space × Space), R z.1 z.2 * (tn (g x) (g x_2) z * tn (g x_1) (g x_3) z) -/ reorder
lemma RR_tp (R e p q r s) : RR R e p q r s = RR R e r s p q := by simp only [RR, eri, mul_comm (e p _), mul_comm (e q _)]
section
variable (S : ℕ → Sys) (I : ℕ → ℕ → ℕ)
def G3 (j : Fin 3 → ℕ) (a : ℕ) : Space → ℝ := sep fun d => (S d).f (I a d) (j d)
def dj (k : ℕ) (d : Fin 3) : Fin 3 → ℕ := fun e => if e = d then k else 0
lemma G3_bi (j a) : BI (G3 S I j a) := sep_bi fun _ => Sys.bi ..
lemma G3_ld (k d a) : LD d (G3 S I (dj k d) a) (G3 S I (dj (k + 1) d) a) := sep_ld (fun t => by simpa [dj] using (S d).der _ k t) fun e h => by simp [dj, h]
lemma G3_h1 (a) : H1 (G3 S I 0 a) fun d => G3 S I (dj 1 d) a := ⟨G3_bi .., fun _ => G3_bi .., fun d => by
  --> ⊢ LD d (G3 S I 0 a) (G3 S I (dj 1 d) a)
  rw [show (0 : Fin 3 → ℕ) = dj 0 d by ext; simp [dj]]; /-> ⊢ LD d (G3 S I (dj 0 d) a) (G3 S I (dj 1 d) a) -/ exact G3_ld S I 0 d a⟩
lemma G3_sm (j a) : ContDiff ℝ (⊤ : ℕ∞) (G3 S I j a) := by
  unfold G3 sep; /-> ⊢ ContDiff ℝ ↑⊤ fun x => ∏ d, (fun d => (S ↑d).f (I a ↑d) (j d)) d (x.ofLp d) -/ exact contDiff_prod fun d _ => ((S d).smooth _ _).comp (EuclideanSpace.proj (𝕜 := ℝ) d).contDiff
lemma vp_sep (w f g) : vp (sep w) (sep f) (sep g) = ∏ d, ∫ x, w d x * (f d x * g d x) := by
  rw [← sep_int]; /-> ⊢ vp (sep w) (sep f) (sep g) = ∫ (x : Space), sep (fun d x => w d x * (f d x * g d x)) x -/ exact icg fun x => by simp only [sep, prod_mul_distrib]
lemma G3_vp (al X i a j b) : vp (ga al X) (G3 S I i a) (G3 S I j b) = ∏ d : Fin 3, (S d).o1 (I a d) (i d) (I b d) (j d) al (X d) := by rw [ga_sep]; /-> ⊢ vp (sep fun d => gs al (X.ofLp d)) (G3 S I i a) (G3 S I j b) = … -/ exact vp_sep ..
lemma G3_ip (i a j b) : ip (G3 S I i a) (G3 S I j b) = ∏ d : Fin 3, (S d).o1 (I a d) (i d) (I b d) (j d) 0 0 :=
  Eq.trans (icg fun x => by simp [ga]) (G3_vp S I 0 0 i a j b)
lemma G3_eri (n k) {al : ℕ → ℝ} (h : ∀ t, 0 ≤ al t) (a c b e) : eri (RK n k al) (G3 S I 0 a) (G3 S I 0 c) (G3 S I 0 b) (G3 S I 0 e) = ∑ t ∈ range n, k t * ∏ d : Fin 3, (S d).e2 (I a d) (I c d) (I b d) (I e d) (al t) := by
  have e1 : (fun y => vp (RK n k al y) (G3 S I 0 a) (G3 S I 0 c)) = lin (range n) k fun t => sep fun d => (S d).o1 (I a d) 0 (I c d) 0 (al t) := by
    ext y; rw [RK, vp_lin (fun t => ga_bc (h t) y) (G3_bi ..) (G3_bi ..)]; simp only [G3_vp]; /-> y : Space  ⊢ ∑ x ∈ range n, k x * ∏ x_1, (S ↑x_1).o1 (I a ↑x_1) (0 x_1) (I c ↑x_1) (0 x_1) (al x) (y.ofLp x_1) = lin (range n) k (fun t => …) y -/ rfl
  change vp (fun y => vp _ _ _) _ _ = _
  --> ⊢ vp (fun y => vp (RK n k al y) (G3 S I 0 a) (G3 S I 0 c)) (G3 S I 0 b) (G3 S I 0 e) = …
  rw [e1, vp_lin (fun t => sep_bc fun d => ?_) (G3_bi ..) (G3_bi ..)]
  --> ⊢ ∑ i ∈ range n, k i * vp (sep fun d => (S ↑d).o1 (I a ↑d) 0 (I c ↑d) 0 (al i)) (G3 S I 0 b) (G3 S I 0 e) = …
  · exact scg fun t _ => congrArg _ (vp_sep ..)
  --> t : ℕ;  d : Fin 3  ⊢ BC ((S ↑d).o1 (I a ↑d) 0 (I c ↑d) 0 (al t))
  · refine BC.cg ?_ fun x => ((S d).o1_eq _ _ _ _ (h t) x).symm
    --> ⊢ BC fun x => (S ↑d).ps (I a ↑d) 0 (I c ↑d) 0 fun c e k => cv k ((S ↑d).p c e) ((S ↑d).P c e) (al t) x
    exact BC.sum _ fun _ => BC.sum _ fun _ => (BC.sum _ fun _ => ((Hm_bc _ (div_nonneg (mul_nonneg (Sys.pp ..).le (h t)) (add_nonneg (Sys.pp ..).le (h t))) _).cm _).cm _).cm _
end
lemma o1_sym (S : Sys) (u v a X) : S.o1 u 0 v 0 a X = S.o1 v 0 u 0 a X := icg fun _ => by ring
lemma tri_sum {n : ℕ} {f : T2} (h : ∀ a < n, ∀ b < n, f a b = f b a) : ∑ a ∈ range n, (2 * ∑ b ∈ range a, f a b + f a a) = ∑ a ∈ range n, ∑ b ∈ range n, f a b := by
  induction n with
  --> h : ∀ a < 0, ∀ b < 0, f a b = f b a
  --> ⊢ ∑ a ∈ range 0, (2 * ∑ b ∈ range a, f a b + f a a) = ∑ a ∈ range 0, ∑ b ∈ range 0, f a b
  | zero => simp
  | succ n ih =>
    --> ih : (∀ a < n, ∀ b < n, f a b = f b a) → ∑ a ∈ range n, (2 * ∑ b ∈ range a, f a b + f a a) = ∑ a ∈ range n, ∑ b ∈ range n, f a b
    --> h : ∀ a < n + 1, ∀ b < n + 1, f a b = f b a
    --> ⊢ ∑ a ∈ range (n + 1), (2 * ∑ b ∈ range a, f a b + f a a) = ∑ a ∈ range (n + 1), ∑ b ∈ range (n + 1), f a b
    rw [sum_range_succ, ih fun a _ b _ => h a (by omega) b (by omega)]; simp only [sum_range_succ, sum_add_distrib]
    --> ⊢ ∑ a ∈ range n, ∑ b ∈ range n, f a b + (2 * ∑ b ∈ range n, f n b + f n n) = ∑ a ∈ range n, ∑ b ∈ range n, f a b + ∑ b ∈ range n, f n b + (∑ x ∈ range n, f x n + f n n)
    rw [rcg (f := fun a => f a n) fun a _ => h a (by omega) n (by omega)]; /-> ⊢ … = … + (∑ a ∈ range n, f n a + f n n) -/ ring
lemma window {n o c : ℕ} {f : ℕ → ℝ} (l : o + c ≤ n) (z : ∀ a < n, ¬(o ≤ a ∧ a < o + c) → f a = 0) : ∑ k ∈ range c, f (o + k) = ∑ a ∈ range n, f a := by
  rw [← sum_subset (s₁ := Ico o (o + c)) (s₂ := range n) (fun a => by simp; omega) fun a h k => z a (mem_range.1 h) (by simpa using k), sum_Ico_eq_sum_range]; /-> ⊢ ∑ k ∈ range c, f (o + k) = ∑ k ∈ range (o + c - o), f (o + k) -/ simp
end BH
end

/-! ## G0 -/
noncomputable section
open Finset MeasureTheory
namespace BH
lemma tr_0 : Numerics.tr 0 = 0 := by rw [Numerics.tr]; /-> ⊢ (if 0 = 0 then 0 else Numerics.tr (0 - 1) + 0) = 0 -/ simp
lemma tr_s (u) : Numerics.tr (u + 1) = Numerics.tr u + (u + 1) := by rw [Numerics.tr]; /-> ⊢ (if u + 1 = 0 then 0 else Numerics.tr (u + 1 - 1) + (u + 1)) = Numerics.tr u + (u + 1) -/ simp
lemma ta_b (k) : Numerics.tr (Numerics.ta k) ≤ k ∧ k < Numerics.tr (Numerics.ta k + 1) := by
  induction k with
  --> ⊢ Numerics.tr (Numerics.ta 0) ≤ 0 ∧ 0 < Numerics.tr (Numerics.ta 0 + 1)
  | zero => rw [Numerics.ta]; /-> ⊢ Numerics.tr (if 0 = 0 then 0 else if Numerics.tr (Numerics.ta (0 - 1) + 1) ≤ 0 then Numerics.ta (0 - 1) + 1 else Numerics.ta (0 - 1)) ≤ 0 ∧ 0 < Numerics.tr ((if 0 = 0 then 0 else if Numerics.tr (Numerics.ta (0 - 1) + 1) ≤ 0 then Numerics.ta (0 - 1) + 1 else Numerics.ta (0 - 1)) + 1) -/ simp [tr_s, tr_0]
  --> ih : Numerics.tr (Numerics.ta k) ≤ k ∧ k < Numerics.tr (Numerics.ta k + 1)
  --> ⊢ Numerics.tr (Numerics.ta (k + 1)) ≤ k + 1 ∧ k + 1 < Numerics.tr (Numerics.ta (k + 1) + 1)
  | succ k ih => rw [Numerics.ta]; simp only [Nat.succ_ne_zero, if_false, Nat.add_sub_cancel]; /-> ⊢ Numerics.tr (if Numerics.tr (Numerics.ta k + 1) ≤ k + 1 then Numerics.ta k + 1 else Numerics.ta k) ≤ k + 1 ∧ k + 1 < Numerics.tr ((if Numerics.tr (Numerics.ta k + 1) ≤ k + 1 then Numerics.ta k + 1 else Numerics.ta k) + 1) -/ split_ifs <;> simp only [tr_s] at * <;> omega
lemma ta_tr {u v} (h : v ≤ u) : Numerics.ta (Numerics.tr u + v) = u ∧ Numerics.tb (Numerics.tr u + v) = v := by
  have m : Monotone Numerics.tr := monotone_nat_of_le_succ fun u => by simp [tr_s]
  obtain ⟨a, b⟩ := ta_b (Numerics.tr u + v)
  --> a : Numerics.tr (Numerics.ta (Numerics.tr u + v)) ≤ Numerics.tr u + v
  --> b : Numerics.tr u + v < Numerics.tr (Numerics.ta (Numerics.tr u + v) + 1)
  have h1 := m.reflect_lt (show Numerics.tr u < Numerics.tr (Numerics.ta (Numerics.tr u + v) + 1) by omega)
  --> h1 : u < Numerics.ta (Numerics.tr u + v) + 1
  have h2 := m.reflect_lt (show Numerics.tr (Numerics.ta (Numerics.tr u + v)) < Numerics.tr (u + 1) by rw [tr_s]; /-> ⊢ Numerics.tr (Numerics.ta (Numerics.tr u + v)) < Numerics.tr u + (u + 1) -/ omega)
  --> h2 : Numerics.ta (Numerics.tr u + v) < u + 1
  have : Numerics.ta (Numerics.tr u + v) = u := by omega
  simp [Numerics.tb, this]
lemma ta_pk (u v) : Numerics.ta (Numerics.pk u v) = max u v := (ta_tr min_le_max).1
lemma tb_pk (u v) : Numerics.tb (Numerics.pk u v) = min u v := (ta_tr min_le_max).2
lemma mxn (f : T2) (h : ∀ u v, f u v = f v u) (u v) : f (max u v) (min u v) = f u v := by rcases le_total u v with l | l <;> simp [l, h v u]
lemma unpk (f : T2) (h : ∀ u v, f u v = f v u) (u v) : f (Numerics.ta (Numerics.pk u v)) (Numerics.tb (Numerics.pk u v)) = f u v := by rw [ta_pk, tb_pk, mxn f h]
lemma de_eq : Numerics.de = dl := by ext; simp [Numerics.de, dl]
lemma hp_eq (k m y) : Numerics.hp k m y = he k m y := by
  induction k using ind2 with
  --> ⊢ Numerics.hp 0 m y = he 0 m y
  | z => rw [Numerics.hp]; /-> ⊢ (if 0 = 0 then 1 else if 0 = 1 then y else if 0 = 2 then y * y + m else y * Numerics.hp (0 - 1) m y + ↑(0 - 1) * m * Numerics.hp (0 - 2) m y) = he 0 m y -/ simp [he]
  | s k a b =>
    --> a : Numerics.hp k m y = he k m y;  b : Numerics.hp (k - 1) m y = he (k - 1) m y
    --> ⊢ Numerics.hp (k + 1) m y = he (k + 1) m y
    rw [Numerics.hp]; rcases k with _ | _ | k
    --> a : Numerics.hp 0 m y = he 0 m y;  b : Numerics.hp (0 - 1) m y = he (0 - 1) m y
    --> ⊢ (if 0 + 1 = 0 then 1 else if 0 + 1 = 1 then y else if 0 + 1 = 2 then y * y + m else y * Numerics.hp (0 + 1 - 1) m y + ↑(0 + 1 - 1) * m * Numerics.hp (0 + 1 - 2) m y) = he (0 + 1) m y
    · simp [he]
    --> a : Numerics.hp (0 + 1) m y = he (0 + 1) m y;  b : Numerics.hp (0 + 1 - 1) m y = he (0 + 1 - 1) m y
    --> ⊢ (if 0 + 1 + 1 = 0 then 1 else if 0 + 1 + 1 = 1 then y else if 0 + 1 + 1 = 2 then y * y + m else y * Numerics.hp (0 + 1 + 1 - 1) m y + ↑(0 + 1 + 1 - 1) * m * Numerics.hp (0 + 1 + 1 - 2) m y) = he (0 + 1 + 1) m y
    · simp [he]
    --> a : Numerics.hp (k + 1 + 1) m y = he (k + 1 + 1) m y
    --> b : Numerics.hp (k + 1 + 1 - 1) m y = he (k + 1 + 1 - 1) m y
    --> ⊢ (if k + 1 + 1 + 1 = 0 then 1 else if k + 1 + 1 + 1 = 1 then y else if k + 1 + 1 + 1 = 2 then y * y + m else y * Numerics.hp (k + 1 + 1 + 1 - 1) m y + ↑(k + 1 + 1 + 1 - 1) * m * Numerics.hp (k + 1 + 1 + 1 - 2) m y) = he (k + 1 + 1 + 1) m y
    · rw [he]; simp at a b; /-> b : Numerics.hp (k + 1) m y = he (k + 1) m y  ⊢ … = y * he (k + 1 + 1) m y + (↑(k + 1) + 1) * m * he (k + 1) m y -/ simp [a, b]
def Rad (L T : ℕ) := RK (Numerics.rn L T) (Numerics.rc L T) (Numerics.ra L T)
lemma ra_pos (L T k) : 0 ≤ Numerics.ra L T k := abs_nonneg _
lemma Rad_bc (L T y) : BC (Rad L T y) := by unfold Rad RK; /-> ⊢ BC (lin (range (Numerics.rn L T)) (Numerics.rc L T) fun t => ga (Numerics.ra L T t) y) -/ exact BC.lin fun k => ga_bc (ra_pos L T k) y
lemma Rad_bc2 (L T) (i j : Fin 10) : BC fun x : Conf => Rad L T (x j) (x i) := (RK_bc _ _ (ra_pos L T)).comp (g := fun x : Conf => (x j, x i)) (by fun_prop)
lemma radial (F : FF) (y x : Space) : ∃ j < Numerics.NJ + 1, Numerics.rr j ≤ ‖x - y‖ ∧ (x ≠ y → Numerics.iv j ≤ 1 / ‖x - y‖) ∧ ∀ L T, Numerics.rlo L T j ≤ Rad L T y x ∧ Rad L T y x ≤ Numerics.rhi L T j := by
  have sq {j} (h : Numerics.rr j ≤ ‖x - y‖) : Numerics.rq j ≤ ds y x := by rw [ds_eq]; /-> ⊢ Numerics.rq j ≤ ‖x - y‖ ^ 2 -/ exact pow_le_pow_left₀ (abs_nonneg _) h 2
  have ab {j L T} (h : |Rad L T y x - Numerics.rmid L T j| ≤ Numerics.rrad L T j) : Numerics.rlo L T j ≤ Rad L T y x ∧ Rad L T y x ≤ Numerics.rhi L T j := by
    rw [abs_le] at h; unfold Numerics.rlo Numerics.rhi; /-> h : -Numerics.rrad L T j ≤ Rad L T y x - Numerics.rmid L T j ∧ Rad L T y x - Numerics.rmid L T j ≤ Numerics.rrad L T j  ⊢ Numerics.rmid L T j - Numerics.rrad L T j ≤ Rad L T y x ∧ Rad L T y x ≤ Numerics.rmid L T j + Numerics.rrad L T j -/ constructor <;> linarith [h.1, h.2]
  rcases cover Numerics.rr (F.rad.1.trans_le (norm_nonneg (x - y))) Numerics.NJ with l | ⟨j, hj, l, u⟩
  --> l : Numerics.rr Numerics.NJ ≤ ‖x - y‖
  · refine ⟨_, by omega, l, by simp [Numerics.iv], fun L T => ab ?_⟩
    --> L T : ℕ  ⊢ |Rad L T y x - Numerics.rmid L T Numerics.NJ| ≤ Numerics.rrad L T Numerics.NJ
    simp only [Numerics.rmid, Numerics.rrad, lt_irrefl, if_false]; /-> ⊢ |Rad L T y x - ∑ k ∈ range (Numerics.rn L T), if Numerics.ra L T k = 0 then Numerics.rc L T k else 0| ≤ ∑ k ∈ range (Numerics.rn L T), if Numerics.ra L T k = 0 then 0 else |Numerics.rc L T k| * Real.exp (-Numerics.ra L T k * Numerics.rq Numerics.NJ) -/ exact RS_tail _ _ (ra_pos L T) (sq l)
  --> j : ℕ;  hj : j < Numerics.NJ;  l : Numerics.rr j ≤ ‖x - y‖;  u : ‖x - y‖ < Numerics.rr (j + 1)
  · refine ⟨j, by omega, l, fun n => ?_, fun L T => ab ?_⟩
    --> n : x ≠ y  ⊢ Numerics.iv j ≤ 1 / ‖x - y‖
    · rw [Numerics.iv, if_pos hj]; /-> ⊢ 1 / Numerics.rr (j + 1) ≤ 1 / ‖x - y‖ -/ exact one_div_le_one_div_of_le (norm_sub_pos_iff.2 n) u.le
    --> L T : ℕ  ⊢ |Rad L T y x - Numerics.rmid L T j| ≤ Numerics.rrad L T j
    simp only [Numerics.rmid, Numerics.rrad, hj, if_true]; /-> ⊢ |Rad L T y x - (Numerics.rv L T (j / Numerics.nsub) - Numerics.rd L T (j / Numerics.nsub) * (Numerics.rq j - Numerics.sb (j / Numerics.nsub)))| ≤ |Numerics.rd L T (j / Numerics.nsub)| * (Numerics.rq (j + 1) - Numerics.rq j) + Numerics.re L T (j / Numerics.nsub) * ((Numerics.rq (j + 1) - Numerics.sb (j / Numerics.nsub)) * (Numerics.rq (j + 1) - Numerics.sb (j / Numerics.nsub))) -/ exact RS_tay _ _ (ra_pos L T) (F.rad.2 j hj) (sq l) (by rw [ds_eq]; /-> ⊢ ‖x - y‖ ^ 2 ≤ Numerics.rq (j + 1) -/ exact pow_le_pow_left₀ (norm_nonneg _) u.le 2)
lemma coul_up {x y : Space} {r i l G η : ℝ} (e : 0 ≤ η) (a : r ≤ ‖x - y‖) (b : x ≠ y → i ≤ 1 / ‖x - y‖) (l0 : 0 ≤ l) (h : 1 ≤ r * l + η * i) (g : l ≤ G) : 1 / ‖x - y‖ ≤ G + η * (ds y x)⁻¹ := by
  rw [ds_eq]; by_cases n : x = y
  --> n : x = y  ⊢ 1 / ‖x - y‖ ≤ G + η * (‖x - y‖ ^ 2)⁻¹
  · simp [n]; /-> ⊢ 0 ≤ G -/ linarith
  --> n : ¬x = y  ⊢ 1 / ‖x - y‖ ≤ G + η * (‖x - y‖ ^ 2)⁻¹
  have p := norm_sub_pos_iff.2 n
  --> p : 0 < ‖x - y‖
  rw [div_le_iff₀ p, show (G + η * (‖x - y‖ ^ 2)⁻¹) * ‖x - y‖ = ‖x - y‖ * G + η * (1 / ‖x - y‖) by field_simp]
  --> ⊢ 1 ≤ ‖x - y‖ * G + η * (1 / ‖x - y‖)
  exact h.trans (add_le_add (mul_le_mul a g l0 p.le) (mul_le_mul_of_nonneg_left (b n) e))
def pt3 (I : ℕ → ℕ) : Space := WithLp.toLp 2 fun d => Numerics.pos (I d)
lemma pt3_ap (I d) : pt3 I d = Numerics.pos (I d) := rfl
lemma pt3_cg {I J : ℕ → ℕ} (h : ∀ d < 3, I d = J d) : pt3 I = pt3 J := by ext d; /-> d : Fin 3  ⊢ (pt3 I).ofLp d = (pt3 J).ofLp d -/ simp [pt3, h d d.2]
lemma Zn_eq {A} (h : A < 7) : Zn A = Numerics.ZT (Numerics.ty A) := by interval_cases A <;> simp [Zn, nuclei, Numerics.ZT, Numerics.ty]
lemma Rn_eq (F : FF) {A} (h : A < 7) : Rn A = pt3 (Numerics.NP A) := by
  have := F.NP
  ext d; /-> d : Fin 3  ⊢ (Rn A).ofLp d = (pt3 (Numerics.NP A)).ofLp d -/ interval_cases A <;> fin_cases d <;> simp only [pt3_ap, this] <;> norm_num [Rn, nuclei, Numerics.pos]
lemma enuc (F : FF) : nuclearRepulsion nuclei = Numerics.ENUC := by
  have e : nuclei = [(Zn 0, Rn 0), (Zn 1, Rn 1), (Zn 2, Rn 2), (Zn 3, Rn 3), (Zn 4, Rn 4), (Zn 5, Rn 5), (Zn 6, Rn 6)] := rfl
  trans ∑ A ∈ range 7, ∑ B ∈ range A, Zn B * Zn A / ‖Rn B - Rn A‖
  --> ⊢ nuclearRepulsion nuclei = ∑ A ∈ range 7, ∑ B ∈ range A, Zn B * Zn A / ‖Rn B - Rn A‖
  · rw [e]; simp [nuclearRepulsion, sum_range_succ]; ring
  --> ⊢ ∑ A ∈ range 7, ∑ B ∈ range A, Zn B * Zn A / ‖Rn B - Rn A‖ = Numerics.ENUC
  refine rcg fun A a => rcg fun B b => ?_
  --> A : ℕ;  a : A < 7;  B : ℕ;  b : B < A
  --> ⊢ Zn B * Zn A / ‖Rn B - Rn A‖ = Numerics.ZT (Numerics.ty B) * Numerics.ZT (Numerics.ty A) / √(∑ d ∈ range 3, (Numerics.pos (Numerics.NP B d) - Numerics.pos (Numerics.NP A d)) ^ 2)
  rw [Zn_eq a, Zn_eq (b.trans a), Rn_eq F a, Rn_eq F (b.trans a), EuclideanSpace.norm_eq, sum_range]; /-> ⊢ … / √(∑ i, ‖(pt3 (Numerics.NP B) - pt3 (Numerics.NP A)).ofLp i‖ ^ 2) = Numerics.ZT (Numerics.ty B) * Numerics.ZT (Numerics.ty A) / √(∑ i, (Numerics.pos (Numerics.NP B ↑i) - Numerics.pos (Numerics.NP A ↑i)) ^ 2) -/ simp [pt3]
end BH
end

/-! ## GSU -/
noncomputable section
open Finset MeasureTheory
namespace BH
def SU (d : ℕ) : Sys := ⟨Numerics.caU d, Numerics.cxU d, Numerics.flU d, Numerics.fnU d, Numerics.fcU d, Numerics.foU d, Numerics.EEU d, fun _ => lt_max_of_lt_right (by norm_num), fun c e i j k => by rw [Numerics.EEU]; rfl⟩
def gU := G3 SU Numerics.ixU 0
lemma bgU (a) : BI (gU a) := G3_bi ..
lemma o1U_eq (d u i v j) {al} (h : 0 ≤ al) (X) : Numerics.o1U d u i v j al X = (SU d).o1 u i v j al X := by
  rw [Sys.o1_eq _ _ _ _ _ h]; refine scg fun r _ => scg fun s _ => congrArg _ ?_
  --> r : ℕ;  x✝¹ : r ∈ range (Numerics.fnU d u);  s : ℕ;  x✝ : s ∈ range (Numerics.fnU d v)
  --> ⊢ Numerics.ocU d (Numerics.fcU d u r) (Numerics.fcU d v s) (Numerics.flU d u + i) (Numerics.flU d v + j) al X = ∑ k ∈ range ((SU d).fl u + i + ((SU d).fl v + j) + 1), (SU d).E ((SU d).fc u r) ((SU d).fc v s) ((SU d).fl u + i) ((SU d).fl v + j) k * (fun c e k => cv k ((SU d).p c e) ((SU d).P c e) al X) ((SU d).fc u r) ((SU d).fc v s) k
  simp only [Numerics.ocU, mul_sum, hp_eq]; refine scg fun k _ => ?_
  --> k : ℕ;  x✝ : k ∈ range (Numerics.flU d u + i + (Numerics.flU d v + j) + 1)  ⊢ (long)
  simp only [cv, Hm, gs, SU, Sys.p, Sys.P, Numerics.ppU, Numerics.pPU, Numerics.PI0, ← two_mul, mul_neg, neg_mul, sq, mul_assoc]; ring
lemma o1U_pk (d u v) {al} (h : 0 ≤ al) (X) : Numerics.o1U d (Numerics.ta (Numerics.pk u v)) 0 (Numerics.tb (Numerics.pk u v)) 0 al X = (SU d).o1 u 0 v 0 al X := by
  rw [o1U_eq _ _ _ _ _ h]; /-> ⊢ (SU d).o1 (Numerics.ta (Numerics.pk u v)) 0 (Numerics.tb (Numerics.pk u v)) 0 al X = (SU d).o1 u 0 v 0 al X -/ exact unpk (fun u v => (SU d).o1 u 0 v 0 al X) (fun _ _ => o1_sym ..) u v
lemma OU_eq (d u i v j) : Numerics.OU d u i v j = (SU d).o1 u i v j 0 0 := o1U_eq _ _ _ _ _ le_rfl _
lemma SSU_eq (a b) : Numerics.SSU a b = ip (gU a) (gU b) := by simp [gU, G3_ip, Numerics.SSU, OU_eq, Fin.prod_univ_three]
lemma HdU_eq (d c e c' e' t k) : Numerics.HdU d (Numerics.pk c e) (Numerics.pk c' e') t k = (SU d).hh c e c' e' (Numerics.ra 5 0 t) k := by
  have a := unpk (Numerics.ppU d) fun _ _ => add_comm _ _
  --> a : ∀ (u v : ℕ), Numerics.ppU d (Numerics.ta (Numerics.pk u v)) (Numerics.tb (Numerics.pk u v)) = Numerics.ppU d u v
  have b := unpk (Numerics.pPU d) fun _ _ => by simp only [Numerics.pPU, Numerics.ppU, add_comm]
  --> b : ∀ (u v : ℕ), Numerics.pPU d (Numerics.ta (Numerics.pk u v)) (Numerics.tb (Numerics.pk u v)) = Numerics.pPU d u v
  have p : (SU d).p = Numerics.ppU d := rfl
  have P : (SU d).P = Numerics.pPU d := rfl
  simp only [Numerics.HdU, Numerics.GmU, Numerics.GyU, Numerics.GgU, Numerics.GqU, Numerics.GsU, Numerics.GrU, a, b, hp_eq, Sys.hh, cv, Hm, gs, p, P, Numerics.PI0]; ring
lemma e2aU_eq (d u v w z t) : Numerics.e2aU d u v w z t = (SU d).e2 u v w z (Numerics.ra 5 0 t) := by
  have c (c e i j w k) : Numerics.e2cU d c e i j w t k = ∑ l ∈ range (i + j + 1), Numerics.EEU d c e i j l * Numerics.HdU d w (Numerics.pk c e) t (k + l) := by
    simp only [Numerics.e2cU]; split_ifs
    --> h✝ : k + i + j < 9 ∧ k + i + j ≤ Numerics.dgcU d w + Numerics.dgcU d (Numerics.pk c e)
    --> ⊢ ∑ l ∈ range (i + j + 1), Numerics.EEU d c e i j l * Numerics.HtU d w (Numerics.pk c e) t (k + l) = …
    exacts [rcg fun l hl => by rw [Numerics.HtU, if_pos (by omega)], rfl]
  rw [Sys.e2_eq _ _ _ _ _ (ra_pos ..)]; simp only [Numerics.e2aU, Numerics.e2bU, c, HdU_eq, Numerics.EsU, Numerics.fpU, Numerics.sgn, Sys.ps]
  generalize (SU d).hh = H; simp only [SU, add_zero]; /-> H : ℕ → ℕ → ℕ → ℕ → ℝ → ℕ → ℝ  ⊢ (long) -/ reorder
lemma e2wU_eq (d u v w z t) : Numerics.e2wU d (Numerics.pk (Numerics.pk u v) (Numerics.pk w z)) t = (SU d).e2 u v w z (Numerics.ra 5 0 t) := by
  rw [Numerics.e2wU, e2aU_eq, unpk (fun x y => (SU d).e2 (Numerics.ta x) (Numerics.tb x) (Numerics.ta y) (Numerics.tb y) (Numerics.ra 5 0 t)) fun _ _ => Sys.e2_sym _ _ _ _ _ (ra_pos ..),
    unpk (fun x y => (SU d).e2 x y _ _ _) fun _ _ => Sys.e2_l .., unpk (fun x y => (SU d).e2 _ _ x y _) fun _ _ => Sys.e2_r ..]
lemma aoU_e (a c b e) : Numerics.aoU a c b e = ∑ t ∈ range (Numerics.rn 5 0), Numerics.rc 5 0 t * ∏ d : Fin 3, (SU d).e2 (Numerics.ixU a d) (Numerics.ixU c d) (Numerics.ixU b d) (Numerics.ixU e d) (Numerics.ra 5 0 t) := by
  simp only [Numerics.aoU, Numerics.ExU, Numerics.EyU, Numerics.EzU, Numerics.upU, e2wU_eq, Fin.prod_univ_three, Fin.val_zero, Fin.val_one, Fin.val_two]; sumperm
lemma aoU_eq (a c b e) : eri (Rad 5 0) (gU a) (gU c) (gU b) (gU e) = Numerics.aoU a c b e := (G3_eri _ _ _ _ (ra_pos 5 0) ..).trans (aoU_e ..).symm
lemma aoU_l (a c b e) : Numerics.aoU a c b e = Numerics.aoU c a b e := by simp only [aoU_e, Sys.e2_l _ (Numerics.ixU a _)]
lemma aoU_s (a c b e) : Numerics.aoU a c b e = Numerics.aoU b e a c := by simp only [aoU_e, Sys.e2_sym _ (Numerics.ixU a _) _ _ _ (ra_pos ..)]
lemma aoU_r (a c b e) : Numerics.aoU a c b e = Numerics.aoU a c e b := by rw [aoU_s, aoU_l, aoU_s]
lemma parU_lt (a) : Numerics.parU a < 2 := by unfold Numerics.parU; /-> ⊢ (if a < Numerics.neU then 0 else 1) < 2 -/ split_ifs <;> omega
def eU (p : ℕ) := lin (range Numerics.nU) (Numerics.CU p) gU
lemma beU (p) : BI (eU p) := by unfold eU; /-> ⊢ BI (lin (range Numerics.nU) (Numerics.CU p) gU) -/ exact BI.lin bgU
lemma RRU_eq (p q r s) : RR (Rad 5 0) eU p q r s = xf Numerics.nU Numerics.CU (fun a c => xf Numerics.nU Numerics.CU (Numerics.aoU a c) q s) p r := by
  have := RR_lin (R := Rad 5 0) (RK_bc _ _ (ra_pos 5 0)) bgU Numerics.nU Numerics.CU p q r s
  --> this : RR (Rad 5 0) (fun p => lin (range Numerics.nU) (Numerics.CU p) gU) p q r s = xf Numerics.nU Numerics.CU (fun a c => xf Numerics.nU Numerics.CU (fun b d => eri (Rad 5 0) (gU a) (gU c) (gU b) (gU d)) q s) p r
  simp only [aoU_eq] at this; /-> this : … = xf Numerics.nU Numerics.CU (fun a c => xf Numerics.nU Numerics.CU (fun b d => Numerics.aoU a c b d) q s) p r -/ exact this
lemma RRU_sw (p q r s) : RR (Rad 5 0) eU p q r s = RR (Rad 5 0) eU q p s r := by
  have : Numerics.aoU = fun a c b d => Numerics.aoU b d a c := by ext; /-> ⊢ Numerics.aoU x✝³ x✝² x✝¹ x✝ = Numerics.aoU x✝¹ x✝ x✝³ x✝² -/ apply aoU_s
  rw [RRU_eq, RRU_eq]; nth_rw 1 [this]; simp only [xf]; /-> ⊢ ∑ x ∈ range Numerics.nU, Numerics.CU p x * ∑ x_1 ∈ range Numerics.nU, Numerics.CU r x_1 * ∑ x_2 ∈ range Numerics.nU, Numerics.CU q x_2 * ∑ x_3 ∈ range Numerics.nU, Numerics.CU s x_3 * Numerics.aoU x_2 x_3 x x_1 = ∑ a ∈ range Numerics.nU, Numerics.CU q a * ∑ b ∈ range Numerics.nU, Numerics.CU s b * ∑ a_1 ∈ range Numerics.nU, Numerics.CU p a_1 * ∑ b_1 ∈ range Numerics.nU, Numerics.CU r b_1 * Numerics.aoU a b a_1 b_1 -/ reorder
def AHU (a c b d : ℕ) : ℝ := (if Numerics.idxU b d ≤ Numerics.idxU a c then if Numerics.idxU b d = Numerics.idxU a c then 1 / 2 else 1 else 0) * Numerics.aoU a c b d
lemma AHU_sum (a c b d) : Numerics.aoU a c b d = AHU a c b d + AHU b d a c := by
  rw [AHU, AHU, aoU_s b]; /-> ⊢ Numerics.aoU a c b d = (if Numerics.idxU b d ≤ Numerics.idxU a c then if Numerics.idxU b d = Numerics.idxU a c then 1 / 2 else 1 else 0) * Numerics.aoU a c b d + (if Numerics.idxU a c ≤ Numerics.idxU b d then if Numerics.idxU a c = Numerics.idxU b d then 1 / 2 else 1 else 0) * Numerics.aoU a c b d -/ split_ifs <;> first | omega | ring
section
variable (F : FF)
include F
lemma ParU {a} (h : a < Numerics.nU) : (SU 2).Par (Numerics.ixU a 2) (Numerics.parU a) := fun x => by
  --> ⊢ (SU 2).f (Numerics.ixU a 2) 0 (-x) = (-1) ^ Numerics.parU a * (SU 2).f (Numerics.ixU a 2) 0 x
  simp only [Sys.f, SU, add_zero]
  rcases F.parU.2 a h with ⟨n, c, l⟩ | ⟨n, r, c, o⟩
  --> n : Numerics.fnU 2 (Numerics.ixU a 2) = 1
  --> c : Numerics.cxU 2 (Numerics.fcU 2 (Numerics.ixU a 2) 0) = 0
  --> l : Numerics.flU 2 (Numerics.ixU a 2) % 2 = Numerics.parU a  ⊢ (long)
  · simp only [n, sum_range_one, Hm_neg, c, ← l, ← neg_one_pow_eq_pow_mod_two, neg_zero]; /-> ⊢ Numerics.foU 2 (Numerics.ixU a 2) 0 * ((-1) ^ Numerics.flU 2 (Numerics.ixU a 2) * Hm (Numerics.flU 2 (Numerics.ixU a 2)) (Numerics.caU 2 (Numerics.fcU 2 (Numerics.ixU a 2) 0)) 0 x) = (-1) ^ Numerics.flU 2 (Numerics.ixU a 2) * (Numerics.foU 2 (Numerics.ixU a 2) 0 * Hm (Numerics.flU 2 (Numerics.ixU a 2)) (Numerics.caU 2 (Numerics.fcU 2 (Numerics.ixU a 2) 0)) 0 x) -/ ring
  --> n : Numerics.fnU 2 (Numerics.ixU a 2) = 2
  --> r : Numerics.rcaU 2 (Numerics.fcU 2 (Numerics.ixU a 2) 1) = Numerics.rcaU 2 (Numerics.fcU 2 (Numerics.ixU a 2) 0)
  --> c : Numerics.cxU 2 (Numerics.fcU 2 (Numerics.ixU a 2) 1) = -Numerics.cxU 2 (Numerics.fcU 2 (Numerics.ixU a 2) 0)
  --> o : Numerics.foU 2 (Numerics.ixU a 2) 1 = Numerics.sgn (Numerics.flU 2 (Numerics.ixU a 2)) * Numerics.sgn (Numerics.parU a) * Numerics.foU 2 (Numerics.ixU a 2) 0
  --> ⊢ (long)
  · simp only [n, sum_range_succ, sum_range_zero, Hm_neg, Numerics.caU, r, c, o, Numerics.sgn, neg_neg]
    rcases neg_one_pow_eq_or ℝ (Numerics.parU a) with e | e <;> rcases neg_one_pow_eq_or ℝ (Numerics.flU 2 (Numerics.ixU a 2)) with f | f <;> rw [e, f] <;> ring
lemma aoU_z {a c b d} (ha : a < Numerics.nU) (hc : c < Numerics.nU) (hb : b < Numerics.nU) (hd : d < Numerics.nU) (h : Numerics.peU b d ≠ Numerics.peU a c) : Numerics.aoU a c b d = 0 := by
  rw [aoU_e]; /-> ⊢ ∑ t ∈ range (Numerics.rn 5 0), Numerics.rc 5 0 t * ∏ d_1, (SU ↑d_1).e2 (Numerics.ixU a ↑d_1) (Numerics.ixU c ↑d_1) (Numerics.ixU b ↑d_1) (Numerics.ixU d ↑d_1) (Numerics.ra 5 0 t) = 0 -/ exact sum_eq_zero fun t _ => mul_eq_zero_of_right _ (prod_eq_zero (mem_univ 2) ((SU 2).e2_par _ (ParU F ha) (ParU F hc) (ParU F hb) (ParU F hd) (by unfold Numerics.peU at h; /-> h : (Numerics.parU b + Numerics.parU d) % 2 ≠ (Numerics.parU a + Numerics.parU c) % 2;  t : ℕ;  x✝ : t ∈ range (Numerics.rn 5 0)  ⊢ (Numerics.parU a + Numerics.parU c + Numerics.parU b + Numerics.parU d) % 2 = 1 -/ omega)))
lemma SSU_z {a b} (ha : a < Numerics.nU) (hb : b < Numerics.nU) (h : Numerics.parU a ≠ Numerics.parU b) : Numerics.SSU a b = 0 := by
  refine mul_eq_zero_of_right _ ?_; rw [OU_eq]
  --> ⊢ (SU 2).o1 (Numerics.ixU a 2) 0 (Numerics.ixU b 2) 0 0 0 = 0
  have : (SU 2).o1 (Numerics.ixU a 2) 0 (Numerics.ixU b 2) 0 0 0 = (-1) ^ (Numerics.parU a + Numerics.parU b) * (SU 2).o1 (Numerics.ixU a 2) 0 (Numerics.ixU b 2) 0 0 0 := by
    nth_rw 1 [Sys.o1, ← integral_neg_eq_self]; /-> ⊢ ∫ (x : ℝ), gs 0 0 (-x) * ((SU 2).f (Numerics.ixU a 2) 0 (-x) * (SU 2).f (Numerics.ixU b 2) 0 (-x)) = … -/ exact int_cm _ fun y => by rw [ParU F ha, ParU F hb]; simp [gs]; /-> y : ℝ  ⊢ (-1) ^ Numerics.parU a * (SU 2).f (Numerics.ixU a 2) 0 y * ((-1) ^ Numerics.parU b * (SU 2).f (Numerics.ixU b 2) 0 y) = … * ((SU 2).f (Numerics.ixU a 2) 0 y * (SU 2).f (Numerics.ixU b 2) 0 y) -/ ring
  rw [(Nat.odd_iff.2 (by have := parU_lt a; have := parU_lt b; omega)).neg_one_pow] at this; /-> this : (SU 2).o1 (Numerics.ixU a 2) 0 (Numerics.ixU b 2) 0 0 0 = -1 * (SU 2).o1 (Numerics.ixU a 2) 0 (Numerics.ixU b 2) 0 0 0 -/ linarith
lemma onU : ON Numerics.nU eU := by
  have tri (p q) (h : p < q) : Numerics.LcU p q = 0 := by rw [Numerics.LcU, if_pos h]
  have o : ON Numerics.nU fun p => lin (range Numerics.nU) (Numerics.CxU p) gU := by
    refine chol (g := fun p => lin (range Numerics.nU) (Numerics.C0U p) gU) (fun _ => BI.lin bgU) (fun p hp => ?_) tri (fun p h => (F.LcU p h).ne') fun p hp q l => ?_
    --> p : ℕ;  hp : p < Numerics.nU
    --> ⊢ lin (range Numerics.nU) (Numerics.C0U p) gU = lin (range Numerics.nU) (Numerics.LcU p) …
    · have e (a) : Numerics.C0U p a = ∑ q ∈ range Numerics.nU, Numerics.LcU p q * Numerics.CxU q a := by
        rw [sum_cut (M := p + 1) hp fun q h => by simp [tri p q h], sum_range_succ, Numerics.CxU.eq_1 p, mul_div_cancel₀ _ (F.LcU p hp).ne']; /-> ⊢ Numerics.C0U p a = ∑ x ∈ range p, Numerics.LcU p x * Numerics.CxU x a + (Numerics.C0U p a - ∑ q ∈ range p, Numerics.LcU p q * Numerics.CxU q a) -/ ring
      ext; simp only [lin, e]; /-> x✝ : Space  ⊢ ∑ x ∈ range Numerics.nU, (∑ q ∈ range Numerics.nU, Numerics.LcU p q * Numerics.CxU q x) * gU x x✝ = ∑ i ∈ range Numerics.nU, Numerics.LcU p i * ∑ i_1 ∈ range Numerics.nU, Numerics.CxU i i_1 * gU i_1 x✝ -/ reorder
    --> p : ℕ;  hp : p < Numerics.nU;  q : ℕ;  l : q ≤ p
    --> ⊢ ip (lin (range Numerics.nU) (Numerics.C0U p) gU) (lin (range Numerics.nU) (Numerics.C0U q) gU) = ∑ k ∈ range Numerics.nU, Numerics.LcU p k * Numerics.LcU q k
    · have e : Numerics.SgU p q = ∑ a ∈ range Numerics.nU, Numerics.C0U p a * ∑ b ∈ range Numerics.nU, Numerics.C0U q b * ip (gU a) (gU b) := rcg fun a ha => congrArg _ <| rcg fun b hb => by
        --> a : ℕ;  ha : a < Numerics.nU;  b : ℕ;  hb : b < Numerics.nU
        --> ⊢ (if Numerics.parU a = Numerics.parU b then Numerics.SSU a b else 0) * Numerics.C0U q b = Numerics.C0U q b * ip (gU a) (gU b)
        rw [← SSU_eq, mul_comm]; split_ifs with h; rfl; /-> h : ¬Numerics.parU a = Numerics.parU b  ⊢ Numerics.C0U q b * 0 = Numerics.C0U q b * Numerics.SSU a b -/ rw [SSU_z F ha hb h]
      rw [ip_ll bgU bgU, ← e, sum_cut (M := q + 1) (by omega) fun k h => by simp [tri q k h], sum_range_succ]
      --> ⊢ Numerics.SgU p q = ∑ x ∈ range q, Numerics.LcU p x * Numerics.LcU q x + Numerics.LcU p q * Numerics.LcU q q
      have d := F.LcU q (by omega)
      --> d : 0 < Numerics.LcU q q
      rcases l.lt_or_eq with l | rfl
      --> l : q < p
      · rw [Numerics.LcU.eq_1 p q, if_neg (by omega), if_neg (by omega), div_mul_cancel₀ _ d.ne']; /-> ⊢ Numerics.SgU p q = … + (Numerics.SgU p q - ∑ k ∈ range q, Numerics.LcU p k * Numerics.LcU q k) -/ ring
      --> hp : q < Numerics.nU;  l : q ≤ q
      --> e : Numerics.SgU q q = ∑ a ∈ range Numerics.nU, Numerics.C0U q a * …
      --> ⊢ Numerics.SgU q q = ∑ x ∈ range q, Numerics.LcU q x * Numerics.LcU q x + Numerics.LcU q q * Numerics.LcU q q
      · rw [Numerics.LcU.eq_1 q q, if_neg (by omega), if_pos rfl] at d ⊢; rw [Real.mul_self_sqrt (Real.sqrt_pos.1 d).le]; /-> d : 0 < √(Numerics.SgU q q - ∑ k ∈ range q, Numerics.LcU q k * Numerics.LcU q k)  ⊢ Numerics.SgU q q = … + (Numerics.SgU q q - ∑ k ∈ range q, Numerics.LcU q k * Numerics.LcU q k) -/ ring
  have e (p) (hp : p < Numerics.nU) : eU p = lin (range Numerics.nU) (Numerics.CxU p) gU := funext fun x => rcg fun a ha => by
    --> p : ℕ;  hp : p < Numerics.nU;  x : Space;  a : ℕ;  ha : a < Numerics.nU
    --> ⊢ Numerics.CU p a * gU a x = Numerics.CxU p a * gU a x
    rcases F.CxU p hp a ha with h | h <;> simp [Numerics.CU, h]
  exact ⟨beU, fun p hp q hq => by rw [e p hp, e q hq]; /-> p : ℕ;  hp : p < Numerics.nU;  q : ℕ;  hq : q < Numerics.nU  ⊢ ip (lin (range Numerics.nU) (Numerics.CxU p) gU) (lin (range Numerics.nU) (Numerics.CxU q) gU) = dl p q -/ exact o.o p hp q hq⟩
lemma blkU {e} (h : e < 2) : Numerics.offU e + Numerics.cntU e ≤ Numerics.nU ∧ ∀ a < Numerics.nU, (Numerics.parU a = e ↔ Numerics.offU e ≤ a ∧ a < Numerics.offU e + Numerics.cntU e) := by
  have := F.parU.1; unfold Numerics.offU Numerics.cntU Numerics.parU; /-> this : Numerics.neU ≤ Numerics.nU  ⊢ ((if e = 0 then 0 else Numerics.neU) + if e = 0 then Numerics.neU else Numerics.nU - Numerics.neU) ≤ Numerics.nU ∧ ∀ a < Numerics.nU, (if a < Numerics.neU then 0 else 1) = e ↔ (if e = 0 then 0 else Numerics.neU) ≤ a ∧ a < (if e = 0 then 0 else Numerics.neU) + if e = 0 then Numerics.neU else Numerics.nU - Numerics.neU -/ refine ⟨?_, fun a _ => ?_⟩ <;> split_ifs <;> omega
lemma bsU (p) (f : ℕ → ℝ) : ∑ k ∈ range (Numerics.cntU (Numerics.poU p % 2)), Numerics.CU p (Numerics.offU (Numerics.poU p % 2) + k) * f (Numerics.offU (Numerics.poU p % 2) + k) = ∑ a ∈ range Numerics.nU, Numerics.CU p a * f a :=
  have b := blkU F (Nat.mod_lt (Numerics.poU p) two_pos)
  window (f := fun a => Numerics.CU p a * f a) b.1 fun a h n => by rw [Numerics.CU, if_neg (mt (b.2 a h).1 n), zero_mul]
lemma ERU_eq {a c b d} (ha : a < Numerics.nU) (hc : c < Numerics.nU) (hb : b < Numerics.nU) (hd : d < Numerics.nU) (h : Numerics.peU b d = Numerics.peU a c) (l : Numerics.idxU b d ≤ Numerics.idxU a c) :
    Numerics.ERU (Numerics.peU a c) (Numerics.tr (Numerics.idxU a c) + Numerics.idxU b d) = AHU a c b d := by
  obtain ⟨_, a1, a2, a3⟩ := F.idxU a ha c hc
  --> left✝ : Numerics.idxU a c = Numerics.idxU c a
  --> a1 : Numerics.idxU a c < Numerics.npaU (Numerics.peU a c)
  --> a2 : Numerics.paU (Numerics.peU a c) (Numerics.idxU a c) = max a c
  --> a3 : Numerics.pbU (Numerics.peU a c) (Numerics.idxU a c) = min a c
  obtain ⟨_, _, b2, b3⟩ := F.idxU b hb d hd
  --> left✝¹ : Numerics.idxU b d = Numerics.idxU d b
  --> left✝ : Numerics.idxU b d < Numerics.npaU (Numerics.peU b d)
  --> b2 : Numerics.paU (Numerics.peU b d) (Numerics.idxU b d) = max b d
  --> b3 : Numerics.pbU (Numerics.peU b d) (Numerics.idxU b d) = min b d
  rw [h] at b2 b3
  --> b2 : Numerics.paU (Numerics.peU a c) (Numerics.idxU b d) = max b d
  --> b3 : Numerics.pbU (Numerics.peU a c) (Numerics.idxU b d) = min b d
  rw [Numerics.ERU, (ta_tr l).1, (ta_tr l).2, if_pos a1, a2, a3, b2, b3, AHU, if_pos l, mxn (Numerics.aoU _ _) (aoU_r _ _), mxn (Numerics.aoU · · b d) fun _ _ => aoU_l ..]
lemma rowU {a c b} (ha : a < Numerics.nU) (hc : c < Numerics.nU) (hb : b < Numerics.nU) (f : ℕ → ℝ) :
    ∑ k ∈ range (min (Numerics.cntU ((Numerics.peU a c + Numerics.parU b) % 2)) (Numerics.limU (Numerics.peU a c) (Numerics.idxU a c) b - Numerics.offU ((Numerics.peU a c + Numerics.parU b) % 2))),
      (if Numerics.idxU b (Numerics.offU ((Numerics.peU a c + Numerics.parU b) % 2) + k) ≤ Numerics.idxU a c then Numerics.ERU (Numerics.peU a c) (Numerics.tr (Numerics.idxU a c) + Numerics.idxU b (Numerics.offU ((Numerics.peU a c + Numerics.parU b) % 2) + k)) * f (Numerics.offU ((Numerics.peU a c + Numerics.parU b) % 2) + k) else 0) = ∑ d ∈ range Numerics.nU, f d * AHU a c b d := by
  have L := F.limU (Numerics.peU a c) (Nat.mod_lt _ two_pos) _ (F.idxU a ha c hc).2.1 b hb
  --> L : ∀ k < Numerics.cntU ((Numerics.peU a c + Numerics.parU b) % 2), Numerics.offU ((Numerics.peU a c + Numerics.parU b) % 2) + k < Numerics.limU (Numerics.peU a c) (Numerics.idxU a c) b ∨ Numerics.idxU a c < Numerics.idxU b (Numerics.offU ((Numerics.peU a c + Numerics.parU b) % 2) + k)
  obtain ⟨b1, b2⟩ := blkU F (Nat.mod_lt (Numerics.peU a c + Numerics.parU b) two_pos)
  --> b1 : Numerics.offU ((Numerics.peU a c + Numerics.parU b) % 2) + Numerics.cntU ((Numerics.peU a c + Numerics.parU b) % 2) ≤ Numerics.nU
  --> b2 : ∀ a_1 < Numerics.nU, Numerics.parU a_1 = (Numerics.peU a c + Numerics.parU b) % 2 ↔ Numerics.offU ((Numerics.peU a c + Numerics.parU b) % 2) ≤ a_1 ∧ a_1 < Numerics.offU ((Numerics.peU a c + Numerics.parU b) % 2) + Numerics.cntU ((Numerics.peU a c + Numerics.parU b) % 2)
  have b3 (d) (h : d < Numerics.nU) := (show Numerics.peU b d = Numerics.peU a c ↔ _ by have := parU_lt d; unfold Numerics.peU; omega).trans (b2 d h)
  --> b3 : ∀ d < Numerics.nU, Numerics.peU b d = Numerics.peU a c ↔ Numerics.offU ((Numerics.peU a c + Numerics.parU b) % 2) ≤ d ∧ d < Numerics.offU ((Numerics.peU a c + Numerics.parU b) % 2) + Numerics.cntU ((Numerics.peU a c + Numerics.parU b) % 2)
  generalize Numerics.offU _ = o at *; generalize Numerics.cntU _ = m at *; generalize Numerics.limU _ _ _ = t at *
  --> o m : ℕ;  b1 : o + m ≤ Numerics.nU
  --> b2 : ∀ a_1 < Numerics.nU, Numerics.parU a_1 = (Numerics.peU a c + Numerics.parU b) % 2 ↔ o ≤ a_1 ∧ a_1 < o + m
  --> b3 : ∀ d < Numerics.nU, Numerics.peU b d = Numerics.peU a c ↔ o ≤ d ∧ d < o + m;  t : ℕ
  --> L : ∀ k < m, o + k < t ∨ Numerics.idxU a c < Numerics.idxU b (o + k)
  --> ⊢ (∑ k ∈ range (min m (t - o)), if Numerics.idxU b (o + k) ≤ Numerics.idxU a c then Numerics.ERU (Numerics.peU a c) (Numerics.tr (Numerics.idxU a c) + Numerics.idxU b (o + k)) * f (o + k) else 0) = …
  rw [← window (n := Numerics.nU) (o := o) (c := min m (t - o)) (by omega) fun d hd n => ?_]
  --> ⊢ … = ∑ k ∈ range (min m (t - o)), f (o + k) * AHU a c b (o + k)
  · refine rcg fun k hk => ?_
    --> k : ℕ;  hk : k < min m (t - o)  ⊢ (if … then … else 0) = f (o + k) * AHU a c b (o + k)
    split_ifs with l
    --> l : Numerics.idxU b (o + k) ≤ Numerics.idxU a c  ⊢ … = f (o + k) * AHU a c b (o + k)
    · rw [ERU_eq F ha hc hb (by omega) ((b3 _ (by omega)).2 (by omega)) l, mul_comm]
    --> l : ¬Numerics.idxU b (o + k) ≤ Numerics.idxU a c  ⊢ 0 = f (o + k) * AHU a c b (o + k)
    · simp [AHU, l]
  --> d : ℕ;  hd : d < Numerics.nU;  n : ¬(o ≤ d ∧ d < o + min m (t - o))  ⊢ f d * AHU a c b d = 0
  · by_cases h : Numerics.peU b d = Numerics.peU a c
    --> h : Numerics.peU b d = Numerics.peU a c
    · have w := (b3 d hd).1 h
      --> w : o ≤ d ∧ d < o + m
      have := L (d - o) (by omega); rw [show o + (d - o) = d by omega] at this
      --> this : d < t ∨ Numerics.idxU a c < Numerics.idxU b d
      rw [AHU, if_neg (by omega)]; /-> ⊢ f d * (0 * Numerics.aoU a c b d) = 0 -/ simp
    --> h : ¬Numerics.peU b d = Numerics.peU a c
    · simp [AHU, aoU_z F ha hc hb hd h]
lemma RzU_eq (sy : ∀ p q i j, Numerics.zmU p q i j = Numerics.zmU q p j i) (p q) {i j} (hi : i < 5) (hj : j < 5) : Numerics.RzU p q i j = mm Numerics.nU (RR (Rad 5 0) eU) Numerics.zmU p q i j := by
  have lh {a b i j} (ha : a < Numerics.nU) (hb : b < Numerics.nU) (hi : i < 5) (hj : j < 5) : Numerics.LHU a b i j = ∑ c ∈ range Numerics.nU, ∑ d ∈ range Numerics.nU, Numerics.zaU i j c d * AHU a c b d := by
    rw [Numerics.LHU]; split_ifs with h
    --> h : Numerics.peU a b = (Numerics.poU i + Numerics.poU j) % 2
    --> ⊢ ∑ c ∈ range Numerics.nU, Numerics.LrU (Numerics.peU a c) (Numerics.idxU a c) b i j c = …
    · exact rcg fun c hc => rowU F ha hc hb _
    --> h : ¬Numerics.peU a b = (Numerics.poU i + Numerics.poU j) % 2
    --> ⊢ 0 = ∑ c ∈ range Numerics.nU, ∑ d ∈ range Numerics.nU, Numerics.zaU i j c d * AHU a c b d
    · refine (sum_eq_zero fun c hc => sum_eq_zero fun d hd => ?_).symm
      --> c : ℕ;  hc : c ∈ range Numerics.nU;  d : ℕ;  hd : d ∈ range Numerics.nU
      --> ⊢ Numerics.zaU i j c d * AHU a c b d = 0
      rw [mem_range] at hc hd
      --> hc : c < Numerics.nU;  hd : d < Numerics.nU  ⊢ (fun d => Numerics.zaU i j c d * AHU a c b d) d = 0
      rcases F.zaU i hi j hj c hc d hd with z | z
      --> z : Numerics.peU c d = (Numerics.poU i + Numerics.poU j) % 2
      · simp [AHU, aoU_z F ha hc hb hd (by unfold Numerics.peU at *; /-> h : ¬(Numerics.parU a + Numerics.parU b) % 2 = (Numerics.poU i + Numerics.poU j) % 2;  z : (Numerics.parU c + Numerics.parU d) % 2 = (Numerics.poU i + Numerics.poU j) % 2  ⊢ (Numerics.parU b + Numerics.parU d) % 2 ≠ (Numerics.parU a + Numerics.parU c) % 2 -/ omega)]
      --> z : Numerics.zaU i j c d = 0
      · simp [z]
  have zs (c d) : Numerics.zaU j i d c = Numerics.zaU i j c d := by simp only [Numerics.zaU, Numerics.zhU, Numerics.ztU, sy _ _ j i]; /-> ⊢ ∑ x ∈ range Numerics.nU, Numerics.CU x d * ∑ x_1 ∈ range Numerics.nU, Numerics.CU x_1 c * Numerics.zmU x_1 x i j = ∑ p ∈ range Numerics.nU, Numerics.CU p c * ∑ q ∈ range Numerics.nU, Numerics.CU q d * Numerics.zmU p q i j -/ reorder
  have lf {a b} (ha : a < Numerics.nU) (hb : b < Numerics.nU) : Numerics.LFU i j a b = ∑ c ∈ range Numerics.nU, ∑ d ∈ range Numerics.nU, Numerics.zaU i j c d * Numerics.aoU a c b d := by
    rw [Numerics.LFU, lh hb ha hj hi, sum_comm, lh ha hb hi hj]; simp only [zs, AHU_sum]; /-> ⊢ ∑ c ∈ range Numerics.nU, ∑ d ∈ range Numerics.nU, Numerics.zaU i j c d * AHU a c b d + ∑ x ∈ range Numerics.nU, ∑ x_1 ∈ range Numerics.nU, Numerics.zaU i j x x_1 * AHU b x_1 a x = ∑ x ∈ range Numerics.nU, ∑ x_1 ∈ range Numerics.nU, Numerics.zaU i j x x_1 * (AHU a x b x_1 + AHU b x_1 a x) -/ spread
  rw [Numerics.RzU, bsU F p (Numerics.LQU i j q)]; simp only [Numerics.LQU, bsU F q (Numerics.LFU i j _)]
  --> ⊢ ∑ x ∈ range Numerics.nU, Numerics.CU p x * ∑ a ∈ range Numerics.nU, Numerics.CU q a * Numerics.LFU i j x a = …
  rw [rcg fun a ha => congrArg _ (rcg fun b hb => congrArg _ (lf ha hb))]
  --> ⊢ ∑ a ∈ range Numerics.nU, Numerics.CU p a * ∑ a_1 ∈ range Numerics.nU, Numerics.CU q a_1 * ∑ c ∈ range Numerics.nU, ∑ d ∈ range Numerics.nU, Numerics.zaU i j c d * Numerics.aoU a c a_1 d = …
  simp only [mm, RRU_eq, xf, Numerics.zaU, Numerics.zhU, Numerics.ztU, mul_sum, sum_mul]; rw [pull6, pull6]; sumperm
end
end BH
end

/-! ## GU -/
noncomputable section
open Finset MeasureTheory
namespace BH
local notation "WU" => RR (Rad 5 0) eU
lemma Q1_eq (F : FF) {a c b} (ha : a < Numerics.nU) (hc : c < Numerics.nU) (hb : b < Numerics.nU) (i) : Numerics.Q1 (Numerics.pk a c) b i = ∑ d ∈ range Numerics.nU, Numerics.CU i d * Numerics.aoU a c b d := by
  have key {a c} (ha : a < Numerics.nU) (hc : c < Numerics.nU) : Numerics.q1f i b a c = ∑ d ∈ range Numerics.nU, Numerics.CU i d * Numerics.aoU a c b d := by
    simp only [Numerics.q1f]; split_ifs with h
    --> h : (Numerics.peU a c + Numerics.parU b) % 2 = Numerics.poU i % 2
    --> ⊢ ∑ k ∈ range (Numerics.cntU (Numerics.poU i % 2)), Numerics.CU i (Numerics.offU (Numerics.poU i % 2) + k) * Numerics.ef (Numerics.peU a c) (Numerics.idxU a c) (Numerics.idxU b (Numerics.offU (Numerics.poU i % 2) + k)) = …
    · rw [bsU F i fun d => Numerics.ef _ _ (Numerics.idxU b d)]; refine rcg fun d hd => ?_
      --> d : ℕ;  hd : d < Numerics.nU
      --> ⊢ Numerics.CU i d * Numerics.ef (Numerics.peU a c) (Numerics.idxU a c) (Numerics.idxU b d) = …
      rw [Numerics.CU]; split_ifs with k; swap; /-> k : ¬Numerics.parU d = Numerics.poU i % 2  ⊢ 0 * Numerics.ef (Numerics.peU a c) (Numerics.idxU a c) (Numerics.idxU b d) = 0 * Numerics.aoU a c b d -/ simp
      --> k : Numerics.parU d = Numerics.poU i % 2
      --> ⊢ Numerics.CxU i d * … = Numerics.CxU i d * Numerics.aoU a c b d
      have e : Numerics.peU b d = Numerics.peU a c := by unfold Numerics.peU at *; /-> h : ((Numerics.parU a + Numerics.parU c) % 2 + Numerics.parU b) % 2 = Numerics.poU i % 2  ⊢ (Numerics.parU b + Numerics.parU d) % 2 = (Numerics.parU a + Numerics.parU c) % 2 -/ omega
      congr 1; rw [Numerics.ef, Numerics.pk]
      --> ⊢ (if Numerics.idxU a c = Numerics.idxU b d then 2 * Numerics.ERU (Numerics.peU a c) (Numerics.tr (max (Numerics.idxU a c) (Numerics.idxU b d)) + min (Numerics.idxU a c) (Numerics.idxU b d)) else Numerics.ERU (Numerics.peU a c) (Numerics.tr (max (Numerics.idxU a c) (Numerics.idxU b d)) + min (Numerics.idxU a c) (Numerics.idxU b d))) = Numerics.aoU a c b d
      rcases le_or_gt (Numerics.idxU b d) (Numerics.idxU a c) with l | l
      --> l : Numerics.idxU b d ≤ Numerics.idxU a c
      · rw [max_eq_left l, min_eq_right l, ERU_eq F ha hc hb hd e l, AHU]; /-> ⊢ (if … then 2 * ((if Numerics.idxU b d ≤ Numerics.idxU a c then if Numerics.idxU b d = Numerics.idxU a c then 1 / 2 else 1 else 0) * Numerics.aoU a c b d) else (if Numerics.idxU b d ≤ Numerics.idxU a c then if Numerics.idxU b d = Numerics.idxU a c then 1 / 2 else 1 else 0) * Numerics.aoU a c b d) = Numerics.aoU a c b d -/ split_ifs <;> first | omega | ring
      --> l : Numerics.idxU a c < Numerics.idxU b d
      · rw [max_eq_right l.le, min_eq_left l.le, ← e, ERU_eq F hb hd ha hc e.symm l.le, AHU, aoU_s]; /-> ⊢ (if … then 2 * ((if Numerics.idxU a c ≤ Numerics.idxU b d then if Numerics.idxU a c = Numerics.idxU b d then 1 / 2 else 1 else 0) * Numerics.aoU a c b d) else (if Numerics.idxU a c ≤ Numerics.idxU b d then if Numerics.idxU a c = Numerics.idxU b d then 1 / 2 else 1 else 0) * Numerics.aoU a c b d) = Numerics.aoU a c b d -/ split_ifs <;> first | omega | ring
    --> h : ¬(Numerics.peU a c + Numerics.parU b) % 2 = Numerics.poU i % 2
    --> ⊢ 0 = ∑ d ∈ range Numerics.nU, Numerics.CU i d * Numerics.aoU a c b d
    · refine (sum_eq_zero fun d hd => ?_).symm
      --> d : ℕ;  hd : d ∈ range Numerics.nU  ⊢ Numerics.CU i d * Numerics.aoU a c b d = 0
      rw [Numerics.CU]; split_ifs with k; swap; /-> k : ¬Numerics.parU d = Numerics.poU i % 2  ⊢ 0 * Numerics.aoU a c b d = 0 -/ simp
      --> k : Numerics.parU d = Numerics.poU i % 2  ⊢ Numerics.CxU i d * Numerics.aoU a c b d = 0
      rw [aoU_z F ha hc hb (mem_range.1 hd) (by unfold Numerics.peU at *; omega), mul_zero]
  rw [Numerics.Q1, ta_pk, tb_pk, key (by omega) (by omega)]; /-> ⊢ ∑ d ∈ range Numerics.nU, Numerics.CU i d * Numerics.aoU (max a c) (min a c) b d = … -/ exact scg fun d _ => congrArg _ (mxn (Numerics.aoU · · b d) (fun _ _ => aoU_l ..) a c)
lemma Wd_eq (F : FF) (j i r p) : Numerics.Wd j i r p = WU p j r i := by
  rw [RRU_eq, Numerics.Wd, bsU F p (Numerics.Jb j i r)]; refine rcg fun a ha => congrArg _ ?_
  --> a : ℕ;  ha : a < Numerics.nU
  --> ⊢ Numerics.Jb j i r a = ∑ b ∈ range Numerics.nU, Numerics.CU r b * (fun a c => xf Numerics.nU Numerics.CU (Numerics.aoU a c) j i) a b
  rw [Numerics.Jb, bsU F r (Numerics.Ja j i a)]; refine rcg fun c hc => congrArg _ ?_
  --> c : ℕ;  hc : c < Numerics.nU
  --> ⊢ Numerics.Ja j i a c = (fun a c => xf Numerics.nU Numerics.CU (Numerics.aoU a c) j i) a c
  rw [Numerics.Ja, bsU F j (Numerics.Q1 _ · i)]; /-> ⊢ ∑ a_1 ∈ range Numerics.nU, Numerics.CU j a_1 * Numerics.Q1 (Numerics.pk a c) a_1 i = … -/ exact rcg fun b hb => congrArg _ (Q1_eq F ha hc hb i)
lemma Wx_eq (F : FF) (j i r p) : Numerics.Wx j i r p = WU p r j i := by
  rw [RRU_eq, Numerics.Wx, bsU F p (Numerics.Kb j i r)]; refine rcg fun a ha => congrArg _ ?_
  --> a : ℕ;  ha : a < Numerics.nU
  --> ⊢ Numerics.Kb j i r a = ∑ b ∈ range Numerics.nU, Numerics.CU j b * (fun a c => xf Numerics.nU Numerics.CU (Numerics.aoU a c) r i) a b
  rw [Numerics.Kb, bsU F r (Numerics.Ka j i a), rcg fun b hb => by rw [Numerics.Ka, bsU F j fun c => Numerics.Q1 (Numerics.pk a c) b i, rcg fun c hc => by rw [Q1_eq F ha hc hb i]]]
  --> ⊢ ∑ a_1 ∈ range Numerics.nU, Numerics.CU r a_1 * ∑ a_2 ∈ range Numerics.nU, Numerics.CU j a_2 * ∑ d ∈ range Numerics.nU, Numerics.CU i d * Numerics.aoU a a_2 a_1 d = …
  simp only [xf]; /-> ⊢ … = ∑ b ∈ range Numerics.nU, Numerics.CU j b * ∑ a_1 ∈ range Numerics.nU, Numerics.CU r a_1 * ∑ b_1 ∈ range Numerics.nU, Numerics.CU i b_1 * Numerics.aoU a b a_1 b_1 -/ reorder
lemma WU_x (p q r s) : WU p q r s = WU p s r q := by simp only [RR, eri, mul_comm (eU q _)]
theorem upper_bound (F : FF) {L : ℝ} (lb : ∀ ψ, (molecule 10 5 nuclei).IsState ψ → L ≤ (molecule 10 5 nuclei).energy ψ) : L ≤ quantity ∧ quantity < Numerics.upper := by
  obtain ⟨hn, e0, pw⟩ := F.up
  --> hn : Numerics.nU = 5 + Numerics.mU;  e0 : 0 ≤ Numerics.etaU
  --> pw : ∀ j < Numerics.NJ + 1, 0 ≤ Numerics.rlo 5 0 j ∧ 1 ≤ Numerics.rr j * Numerics.rlo 5 0 j + Numerics.etaU * Numerics.iv j ∧ Numerics.rhi 5 1 j ≤ Numerics.iv j
  have hh (p q) : (1 / 2 + 18 * Numerics.etaU) * ∑ d, ip (lin (range Numerics.nU) (Numerics.CU p) (G3 SU Numerics.ixU (dj 1 d))) (lin (range Numerics.nU) (Numerics.CU q) (G3 SU Numerics.ixU (dj 1 d))) - vp (lin (range 7) Zn fun A => Rad 5 1 (Rn A)) (eU p) (eU q) = Numerics.hU p q := by
    have e (a b) : Numerics.hA a b = (1 / 2 + 18 * Numerics.etaU) * ∑ d, ip (G3 SU Numerics.ixU (dj 1 d) a) (G3 SU Numerics.ixU (dj 1 d) b) - vp (lin (range 7) Zn fun A => Rad 5 1 (Rn A)) (gU a) (gU b) := by
      refine csub ?_ ?_
      --> ⊢ (1 / 2 + 18 * Numerics.etaU) * (Numerics.OD a b 0 1 * Numerics.OD a b 1 0 * Numerics.OD a b 2 0 + Numerics.OD a b 0 0 * Numerics.OD a b 1 1 * Numerics.OD a b 2 0 + Numerics.OD a b 0 0 * Numerics.OD a b 1 0 * Numerics.OD a b 2 1) = …
      · simp [G3_ip, Fin.sum_univ_three, Fin.prod_univ_three, dj, Numerics.OD, OU_eq]
      --> ⊢ ∑ A ∈ range 7, Numerics.ZT (Numerics.ty A) * ∑ t ∈ range (Numerics.rn 5 1), Numerics.rc 5 1 t * (Numerics.ON 0 (Numerics.ixU a 0) (Numerics.ixU b 0) A t * Numerics.ON 1 (Numerics.ixU a 1) (Numerics.ixU b 1) A t * Numerics.ON 2 (Numerics.ixU a 2) (Numerics.ixU b 2) A t) = …
      · rw [vp_lin (fun _ => Rad_bc ..) (bgU a) (bgU b)]; refine rcg fun A h => ?_
        --> A : ℕ;  h : A < 7  ⊢ … = Zn A * vp (Rad 5 1 (Rn A)) (gU a) (gU b)
        rw [Zn_eq h, Rn_eq F h, Rad, RK, vp_lin (fun _ => ga_bc (ra_pos ..) _) (bgU a) (bgU b)]
        --> ⊢ … = Numerics.ZT (Numerics.ty A) * ∑ i ∈ range (Numerics.rn 5 1), Numerics.rc 5 1 i * vp (ga (Numerics.ra 5 1 i) (pt3 (Numerics.NP A))) (gU a) (gU b)
        simp [gU, G3_vp, Numerics.ON, o1U_eq, ra_pos, Fin.prod_univ_three, pt3_ap]
    simp only [eU, ip_ll (G3_bi _ _ _) (G3_bi _ _ _), vp_ll (BC.lin fun _ => Rad_bc ..) bgU bgU, Numerics.hU, Numerics.hB, e]
    generalize 1 / 2 + 18 * Numerics.etaU = k; spread; /-> k : ℝ  ⊢ (long) -/ termwise
  have st (p q r s) : Numerics.tt p q r s = Numerics.tt q p s r := add_comm _ _
  obtain ⟨v, m, n, e⟩ := cid Numerics.mU (h := Numerics.hU) (fun p q => by rw [← hh, ← hh, vp_comm]; simp only [ip_comm (lin _ (Numerics.CU p) _)]) RRU_sw (RR_tp _ _) st
  --> v : FV;  m : v ∈ SV (5 + Numerics.mU)
  --> n : (FB v) v = 1 + s4 Numerics.mU Numerics.mU 5 5 Numerics.tt (uu Numerics.tt)
  have s := F.uscope
  --> s : 0 < Numerics.uscope
  rw [Numerics.scope_eq, Numerics.uslack, lt_min_iff] at s
  --> s : 0 < Numerics.nrm ∧ 0 < Numerics.upper - (Numerics.ENUC + Numerics.ehf + Numerics.ecor / Numerics.nrm)
  have n' : 1 + s4 Numerics.mU Numerics.mU 5 5 Numerics.tt (uu Numerics.tt) = Numerics.nrm := rfl
  rw [n'] at n e; rw [← hn] at m e
  --> m : v ∈ SV Numerics.nU;  n : (FB v) v = Numerics.nrm
  obtain ⟨l, u⟩ := cont_up lb (onU F) (fun p => by unfold eU lin; exact ContDiff.sum fun a _ => contDiff_const.mul (G3_sm SU Numerics.ixU 0 a)) (fun p => H1.lin (G3_h1 SU Numerics.ixU) (range Numerics.nU) (Numerics.CU p)) (fun A => Rad_bc 5 1 (Rn A)) (Rad_bc2 5 0) e0
    (fun A _ x h => by obtain ⟨j, a, _, c, d⟩ := radial F (Rn A) x; /-> A : ℕ;  x✝ : A < 7;  x : Space;  h : x ≠ Rn A;  j : ℕ;  a : j < Numerics.NJ + 1;  left✝ : Numerics.rr j ≤ ‖x - Rn A‖;  c : x ≠ Rn A → Numerics.iv j ≤ 1 / ‖x - Rn A‖;  d : ∀ (L T : ℕ), Numerics.rlo L T j ≤ Rad L T (Rn A) x ∧ Rad L T (Rn A) x ≤ Numerics.rhi L T j  ⊢ Rad 5 1 (Rn A) x ≤ 1 / ‖x - Rn A‖ -/ exact (d 5 1).2.trans ((pw j a).2.2.trans (c h)))
    (fun x y => by obtain ⟨j, a, b, c, d⟩ := radial F y x; exact coul_up e0 b c (pw j a).1 (pw j a).2.1 (d 5 0).1) m (n ▸ s.1)
  --> l : L ≤ quantity
  --> u : quantity * (FB v) v ≤ nuclearRepulsion nuclei * (FB v) v + dot2 Numerics.nU (fun p q => (1 / 2 + 18 * Numerics.etaU) * ∑ d, ip (lin (range Numerics.nU) (Numerics.CU p) fun x => G3 SU Numerics.ixU (dj 1 d) x) (lin (range Numerics.nU) (Numerics.CU q) fun x => G3 SU Numerics.ixU (dj 1 d) x) - ∫ (y : Space), (∑ A ∈ range 7, Zn A * Rad 5 1 (Rn A) y) * (eU p y * eU q y)) (r1 v) + dot4 Numerics.nU WU (r2 v) / 2
  have c : Numerics.ecor = 2 * s4 Numerics.mU Numerics.mU 5 5 Numerics.tt (fun c d k l => 4 * WU (5 + c) (5 + d) k l - 2 * WU (5 + c) (5 + d) l k) + 2 * s4 Numerics.mU Numerics.mU 5 5 Numerics.tt (sig Numerics.mU Numerics.hU WU (uu Numerics.tt))
      + s4 Numerics.mU Numerics.mU 5 5 Numerics.tt fun c d k l => ∑ a ∈ range Numerics.mU, ∑ b ∈ range Numerics.mU, WU (5 + a) (5 + b) (5 + c) (5 + d) * uu Numerics.tt a b k l := by
    simp only [s4, mul_sum _ _ (2:ℝ), ← sum_add_distrib]; refine rcg fun c _ => rcg fun d _ => rcg fun k hk => rcg fun l hl => ?_
    --> c : ℕ;  x✝¹ : c < Numerics.mU;  d : ℕ;  x✝ : d < Numerics.mU;  k : ℕ;  hk : k < 5;  l : ℕ;  hl : l < 5
    --> ⊢ (if Numerics.tt c d k l = 0 then 0 else Numerics.tt c d k l * (2 * (4 * Numerics.Wx k l (5 + d) (5 + c) - 2 * Numerics.Wx l k (5 + d) (5 + c)) + 2 * Numerics.sg c d k l + Numerics.RzU (5 + c) (5 + d) k l)) = 2 * (Numerics.tt c d k l * (4 * WU (5 + c) (5 + d) k l - 2 * WU (5 + c) (5 + d) l k)) + 2 * (Numerics.tt c d k l * sig Numerics.mU Numerics.hU WU (uu Numerics.tt) c d k l) + Numerics.tt c d k l * …
    have a : Numerics.sg c d k l = sig Numerics.mU Numerics.hU WU (uu Numerics.tt) c d k l := by
      have x (j i r p) := (Wx_eq F j i r p).trans (WU_x ..)
      --> x : ∀ (j i r p : ℕ), Numerics.Wx j i r p = WU p i j r
      simp only [Numerics.sg, Numerics.Wr, Numerics.FU, Wd_eq F, x, sig, fock, Numerics.ut, uu]
    have b : Numerics.RzU (5 + c) (5 + d) k l = ∑ a ∈ range Numerics.mU, ∑ b ∈ range Numerics.mU, WU (5 + a) (5 + b) (5 + c) (5 + d) * uu Numerics.tt a b k l := by
      rw [RzU_eq F (fun p q i j => by simp only [Numerics.zmU, Numerics.ut, st (q - 5)]; split_ifs <;> rfl) _ _ hk hl, mm, hn]
      --> ⊢ ∑ a ∈ range (5 + Numerics.mU), ∑ b ∈ range (5 + Numerics.mU), WU (5 + c) (5 + d) a b * Numerics.zmU a b k l = …
      simp [split5, Numerics.zmU, Numerics.ut, uu, RR_tp _ _ (5 + c)]
    rw [a, b, Wx_eq F, Wx_eq F]; split_ifs with z; simp [z]; /-> z : ¬Numerics.tt c d k l = 0  ⊢ Numerics.tt c d k l * (2 * … + 2 * … + …) = 2 * (Numerics.tt c d k l * (4 * WU (5 + c) (5 + d) k l - 2 * WU (5 + c) (5 + d) l k)) + 2 * (Numerics.tt c d k l * sig Numerics.mU Numerics.hU WU (uu Numerics.tt) c d k l) + Numerics.tt c d k l * ∑ a ∈ range Numerics.mU, ∑ b ∈ range Numerics.mU, WU (5 + a) (5 + b) (5 + c) (5 + d) * uu Numerics.tt a b k l -/ ring
  refine ⟨l, lt_of_le_of_lt ?_ (sub_pos.1 s.2)⟩
  --> ⊢ quantity ≤ Numerics.ENUC + Numerics.ehf + Numerics.ecor / Numerics.nrm
  rw [← funext₂ hh] at e; rw [n, enuc F, add_assoc] at u; erw [e] at u
  have f : Numerics.ehf = eHF Numerics.hU WU := by simp only [Numerics.ehf, Wd_eq F, eHF]
  rw [funext₂ hh] at u
  rw [add_div' _ _ _ s.1.ne', le_div_iff₀ s.1, c, f]; linarith
end BH
end

/-! ## GP -/
noncomputable section
open Finset MeasureTheory
namespace BH
def tG (L m : ℕ) := ga (Numerics.tA L m) (pt3 (Numerics.tI L m))
def GSum (L : ℕ) := lin (range (Numerics.nt L)) (Numerics.tc L) (tG L)
lemma tA_pos (L m) : 0 ≤ Numerics.tA L m := abs_nonneg _
lemma tG_bc (L m) : BC (tG L m) := ga_bc (tA_pos ..) _
lemma GSum_bc (L) : BC (GSum L) := by unfold GSum; /-> ⊢ BC (lin (range (Numerics.nt L)) (Numerics.tc L) (tG L)) -/ exact BC.lin (tG_bc L)
def fK (c : ℕ) (x : Space) := Numerics.kc c * ga (Numerics.ka c) (pt3 (Numerics.kI c)) x
lemma ka_pos (c) : 0 ≤ Numerics.ka c := ra_pos ..
lemma fK_bc (c) : BC (fK c) := (ga_bc (ka_pos c) _).cm _
def vK := lin (range Numerics.nK) Numerics.qq fK
lemma vK_bc : BC vK := by unfold vK; /-> ⊢ BC (lin (range Numerics.nK) Numerics.qq fK) -/ exact BC.lin  fK_bc
def gG (m : ℕ) := ga (Numerics.gA m) (pt3 (Numerics.gI m))
def NS (L : ℕ) (x : Space) := ∑ A ∈ range 7, Rad L (Numerics.ty A) (Rn A) x
lemma ty_lt (A) : Numerics.ty A < 2 := by unfold Numerics.ty; split_ifs <;> omega
lemma flat1 (F : FF) {L} {c a : ℕ → ℝ} {I : ℕ → ℕ → ℕ} (z : Numerics.of L 0 = 0)
    (h : ∀ A < 7, Numerics.of L (A + 1) = Numerics.of L A + Numerics.rn L (Numerics.ty A) ∧ ∀ k < Numerics.rn L (Numerics.ty A), c (Numerics.of L A + k) = Numerics.rc L (Numerics.ty A) k ∧ a (Numerics.of L A + k) = Numerics.ra L (Numerics.ty A) k ∧ ∀ d < 3, I (Numerics.of L A + k) d = Numerics.NP A d) (x) :
    ∑ m ∈ range (Numerics.of L 7), c m * ga (a m) (pt3 (I m)) x = NS L x := by
  suffices ∀ n ≤ 7, ∑ m ∈ range (Numerics.of L n), c m * ga (a m) (pt3 (I m)) x = ∑ A ∈ range n, Rad L (Numerics.ty A) (Rn A) x from this 7 le_rfl
  intro n l
  --> n : ℕ;  l : n ≤ 7
  induction n with
  --> l : 0 ≤ 7
  --> ⊢ ∑ m ∈ range (Numerics.of L 0), c m * ga (a m) (pt3 (I m)) x = ∑ A ∈ range 0, Rad L (Numerics.ty A) (Rn A) x
  | zero => simp [z]
  | succ n ih =>
    --> ih : n ≤ 7 → ∑ m ∈ range (Numerics.of L n), c m * ga (a m) (pt3 (I m)) x = ∑ A ∈ range n, Rad L (Numerics.ty A) (Rn A) x
    --> l : n + 1 ≤ 7
    --> ⊢ ∑ m ∈ range (Numerics.of L (n + 1)), c m * ga (a m) (pt3 (I m)) x = ∑ A ∈ range (n + 1), Rad L (Numerics.ty A) (Rn A) x
    rw [(h n l).1, sum_range_add, ih (by omega), sum_range_succ]; congr 1
    --> ⊢ ∑ x_1 ∈ range (Numerics.rn L (Numerics.ty n)), c (Numerics.of L n + x_1) * ga (a (Numerics.of L n + x_1)) (pt3 (I (Numerics.of L n + x_1))) x = Rad L (Numerics.ty n) (Rn n) x
    refine rcg fun k hk => ?_
    --> k : ℕ;  hk : k < Numerics.rn L (Numerics.ty n)
    --> ⊢ c (Numerics.of L n + k) * ga (a (Numerics.of L n + k)) (pt3 (I (Numerics.of L n + k))) x = Numerics.rc L (Numerics.ty n) k * (fun t => ga (Numerics.ra L (Numerics.ty n) t) (Rn n)) k x
    obtain ⟨p, q, r⟩ := (h n l).2 k hk
    --> p : c (Numerics.of L n + k) = Numerics.rc L (Numerics.ty n) k
    --> q : a (Numerics.of L n + k) = Numerics.ra L (Numerics.ty n) k
    --> r : ∀ d < 3, I (Numerics.of L n + k) d = Numerics.NP n d
    rw [p, q, pt3_cg r, Rn_eq F l]
lemma flat2 {o} {c a k : ℕ → ℝ} {I : ℕ → ℕ → ℕ} (h : ∀ e < Numerics.nq, c (o + e) = k e ∧ a (o + e) = Numerics.ka e ∧ ∀ d < 3, I (o + e) d = Numerics.kI e d) (x) :
    ∑ m ∈ range Numerics.nq, c (o + m) * ga (a (o + m)) (pt3 (I (o + m))) x = ∑ e ∈ range Numerics.nq, k e * ga (Numerics.ka e) (pt3 (Numerics.kI e)) x :=
  rcg fun e he => by rw [(h e he).1, (h e he).2.1, pt3_cg (h e he).2.2]
lemma vK_eq (F : FF) (x) : ∑ e ∈ range Numerics.nq, Numerics.q0 e * Numerics.kc e * ga (Numerics.ka e) (pt3 (Numerics.kI e)) x = vK x := by
  simp only [vK, lin, Numerics.qq, ite_mul, zero_mul, sum_lt F.pos.2.2.2.1, fK, mul_assoc]
lemma W_eq (F : FF) (x) : GSum 0 x = NS 0 x + vK x + Numerics.sh := by
  rw [GSum, lin, F.sz.1, sum_range_succ, sum_range_add]; simp only [tG]
  rw [flat1 F F.fl0.1 F.fl0.2.1, flat2 F.fl0.2.2, vK_eq F, F.sz.2.1]; /-> ⊢ NS 0 x + vK x + Numerics.tc 0 (Numerics.of 0 7 + Numerics.nq) * ga 0 (pt3 (Numerics.tI 0 (Numerics.of 0 7 + Numerics.nq))) x = NS 0 x + vK x + Numerics.sh -/ simp [ga, Numerics.sh]
lemma D_eq (F : FF) (x) : GSum 1 x = NS 1 x := by rw [GSum, F.sz.2.2.1]; /-> ⊢ lin (range (Numerics.of 1 7)) (Numerics.tc 1) (tG 1) x = NS 1 x -/ exact flat1 F F.fl1.1 F.fl1.2 x
lemma Q_eq (F : FF) (x) : ∑ m ∈ range Numerics.oP, Numerics.gq m * gG m x = NS 2 x + vK x := by
  rw [Numerics.oP, sum_range_add]; simp only [gG]; /-> ⊢ ∑ x_1 ∈ range (Numerics.of 2 7), Numerics.gq x_1 * ga (Numerics.gA x_1) (pt3 (Numerics.gI x_1)) x + ∑ x_1 ∈ range Numerics.nq, Numerics.gq (Numerics.of 2 7 + x_1) * ga (Numerics.gA (Numerics.of 2 7 + x_1)) (pt3 (Numerics.gI (Numerics.of 2 7 + x_1))) x = NS 2 x + vK x -/ rw [flat1 F F.fl2.1 F.fl2.2.1, flat2 F.fl2.2.2, vK_eq F]
lemma P_eq (F : FF) (x) : ∑ m ∈ range Numerics.oP, Numerics.gp m * gG m x = NS 3 x := by
  rw [Numerics.oP, ← F.sz.2.2.2.1, sum_range_add]; simp only [gG]; rw [flat1 F F.fl3.1 F.fl3.2.1, flat2 F.fl3.2.2]; /-> ⊢ NS 3 x + ∑ e ∈ range Numerics.nq, 0 * ga (Numerics.ka e) (pt3 (Numerics.kI e)) x = NS 3 x -/ simp
lemma one_of {p : Prop} [Decidable p] (h : (if p then 1 else 0 : ℕ) = 1) : p := by simpa using h
def Qf (x : Space) := ∑ m ∈ range Numerics.oP, Numerics.gq m * gG m x + ∑ m ∈ range Numerics.nP, Numerics.gp (Numerics.oP + m) * (Numerics.gA (Numerics.oP + m) * gG (Numerics.oP + m) x) + (Numerics.sh - 7 * Numerics.er1)
lemma grid (F : FF) (x) : ∑ m ∈ range Numerics.nG, Numerics.gp m * gG m x + 7 * Numerics.er2 ≤ 2 * Numerics.kap ∧ ∀ s t, 2 * s * t ≤ Qf x * s ^ 2 + GSum 2 x * t ^ 2 := by
  obtain ⟨l, mono, enc⟩ := weights3 Numerics.xg Numerics.ng x
  --> l : (ℕ → ℕ → ℕ → ℝ) →ₗ[ℝ] ℝ
  --> mono : ∀ (F : ℕ → ℕ → ℕ → ℝ) (c : ℝ), (∀ i < Numerics.ng 0 + 1, ∀ j < Numerics.ng 1 + 1, ∀ k < Numerics.ng 2 + 1, c ≤ F i j k) → c ≤ l F
  --> enc : ∀ (a : ℝ) (X : Space) (lo up : T2), (∀ (d : Fin 3), Valid (Numerics.xg ↑d) (Numerics.ng ↑d) a (X.ofLp d) (lo ↑d) (up ↑d)) → (l fun i j k => lo 0 i * lo 1 j * lo 2 k) ≤ ga a X x ∧ ga a X x ≤ l fun i j k => up 0 i * up 1 j * up 2 k
  let T (f : T2) : ℕ → ℕ → ℕ → ℝ := fun i j k => f 0 i * f 1 j * f 2 k
  have E1 (m) (h : m < Numerics.nG) : l (T (Numerics.glo m)) ≤ gG m x ∧ gG m x ≤ l (T (Numerics.gup m)) := enc _ _ _ _ fun d =>
    have v := F.v1 m h d d.2
    ⟨v.1, fun i => by unfold Numerics.glo; positivity, v.2.1, fun i h => by have := one_of (v.2.2 i h); /-> m : ℕ;  h✝ : m < Numerics.nG;  d : Fin 3;  i : ℕ;  h : i < Numerics.ng ↑d  ⊢ Cell (Numerics.gA m) ((pt3 (Numerics.gI m)).ofLp d) (Numerics.xg (↑d) i) (Numerics.xg (↑d) (i + 1)) (Numerics.glo m (↑d) i) (Numerics.glo m (↑d) (i + 1)) (Numerics.gup m (↑d) i) (Numerics.gup m (↑d) (i + 1)) -/ exact this⟩
  have E2 (m) (h : m < Numerics.nO) : l (T (Numerics.olo m)) ≤ tG 2 m x ∧ tG 2 m x ≤ l (T (Numerics.ou m)) := enc _ _ _ _ fun d =>
    have v := F.v2 m h d d.2
    ⟨v.1, fun i => abs_nonneg _, v.2.1, fun i h => by have := one_of (v.2.2 i h); /-> m : ℕ;  h✝ : m < Numerics.nO;  d : Fin 3;  i : ℕ;  h : i < Numerics.ng ↑d  ⊢ Cell (Numerics.tA 2 m) ((pt3 (Numerics.tI 2 m)).ofLp d) (Numerics.xg (↑d) i) (Numerics.xg (↑d) (i + 1)) (Numerics.olo m (↑d) i) (Numerics.olo m (↑d) (i + 1)) (Numerics.ou m (↑d) i) (Numerics.ou m (↑d) (i + 1)) -/ exact this⟩
  have ln (i hi j hj) := one_of (F.line i hi j hj)
  have gp (m) : 0 ≤ gG m x := (ga_pos ..).le
  constructor
  --> ⊢ ∑ m ∈ range Numerics.nG, Numerics.gp m * gG m x + 7 * Numerics.er2 ≤ 2 * Numerics.kap
  · have := mono (-∑ m ∈ range Numerics.nG, ((Numerics.cpl m : ℝ) / 8192) • T (Numerics.gup m)) (7 * Numerics.er2 - 2 * Numerics.kap) fun i hi j hj k hk => by
      --> i : ℕ;  hi : i < Numerics.ng 0 + 1;  j : ℕ;  hj : j < Numerics.ng 1 + 1;  k : ℕ
      --> hk : k < Numerics.ng 2 + 1
      --> ⊢ 7 * Numerics.er2 - 2 * Numerics.kap ≤ (-∑ m ∈ range Numerics.nG, (↑(Numerics.cpl m) / 8192) • T (Numerics.gup m)) i j k
      obtain ⟨sp, h⟩ := ln i hi j hj
      --> sp : ∀ t < Numerics.nls (i / 8) (j / 8), Numerics.ls i j t < Numerics.ls i j (t + 1) ∧ Numerics.ls i j t < Numerics.nG
      have h := (h k hk).1
      have s := (Nat.cast_le (α := ℝ)).2 (sparse sp fun m => Numerics.cpl m * Numerics.gu 0 i m * Numerics.gu 1 j m * (17400 - Numerics.gu 2 k m))
      --> s : ↑(∑ t ∈ range (Numerics.nls (i / 8) (j / 8)), Numerics.cpl (Numerics.ls i j t) * Numerics.gu 0 i (Numerics.ls i j t) * Numerics.gu 1 j (Numerics.ls i j t) * (17400 - Numerics.gu 2 k (Numerics.ls i j t))) ≤ ↑(∑ m ∈ range Numerics.nG, Numerics.cpl m * Numerics.gu 0 i m * Numerics.gu 1 j m * (17400 - Numerics.gu 2 k m))
      push_cast at s h
      --> s : ∑ x ∈ …, ↑(Numerics.cpl (Numerics.ls i j x)) * ↑(Numerics.gu 0 i (Numerics.ls i j x)) * ↑(Numerics.gu 1 j (Numerics.ls i j x)) * ↑(17400 - Numerics.gu 2 k (Numerics.ls i j x)) ≤ ∑ x ∈ range Numerics.nG, ↑(Numerics.cpl x) * ↑(Numerics.gu 0 i x) * ↑(Numerics.gu 1 j x) * ↑(17400 - Numerics.gu 2 k x)
      rw [rcg fun t ht => by rw [Nat.cast_sub ((F.cq.2.2 _ (sp t ht).2).2 k hk)], rcg (n := Numerics.nG) fun t ht => by rw [Nat.cast_sub ((F.cq.2.2 _ ht).2 k hk)]] at s
      --> s : ∑ a ∈ …, ↑(Numerics.cpl (Numerics.ls i j a)) * ↑(Numerics.gu 0 i (Numerics.ls i j a)) * ↑(Numerics.gu 1 j (Numerics.ls i j a)) * (↑17400 - ↑(Numerics.gu 2 k (Numerics.ls i j a))) ≤ ∑ a ∈ range Numerics.nG, ↑(Numerics.cpl a) * ↑(Numerics.gu 0 i a) * ↑(Numerics.gu 1 j a) * (↑17400 - ↑(Numerics.gu 2 k a))
      simp only [mul_sub, sum_sub_distrib, ← sum_mul, Nat.cast_ofNat] at s
      simp only [Pi.neg_apply, Finset.sum_apply, Pi.smul_apply, smul_eq_mul]
      --> ⊢ 7 * Numerics.er2 - 2 * Numerics.kap ≤ -∑ x ∈ range Numerics.nG, ↑(Numerics.cpl x) / 8192 * T (Numerics.gup x) i j k
      rw [show ∑ m ∈ range Numerics.nG, (Numerics.cpl m : ℝ) / 8192 * T (Numerics.gup m) i j k = (∑ m ∈ range Numerics.nG, (Numerics.cpl m : ℝ) * Numerics.gu 0 i m * Numerics.gu 1 j m * Numerics.gu 2 k m) / 36028797018963968 by simp only [T, Numerics.gup]; /-> ⊢ ∑ m ∈ range Numerics.nG, ↑(Numerics.cpl m) / 8192 * (↑(Numerics.gu 0 i m) / 16384 * (↑(Numerics.gu 1 j m) / 16384) * (↑(Numerics.gu 2 k m) / 16384)) = … -/ reorder]
      --> ⊢ 7 * Numerics.er2 - 2 * Numerics.kap ≤ -((∑ m ∈ range Numerics.nG, ↑(Numerics.cpl m) * ↑(Numerics.gu 0 i m) * ↑(Numerics.gu 1 j m) * ↑(Numerics.gu 2 k m)) / 36028797018963968)
      linarith
    --> this : 7 * Numerics.er2 - 2 * Numerics.kap ≤ l (-∑ m ∈ range Numerics.nG, (↑(Numerics.cpl m) / 8192) • T (Numerics.gup m))
    simp only [map_neg, map_sum, map_smul, smul_eq_mul] at this
    --> this : 7 * Numerics.er2 - 2 * Numerics.kap ≤ -∑ x ∈ range Numerics.nG, ↑(Numerics.cpl x) / 8192 * l (T (Numerics.gup x))
    have := sum_le_sum fun m h => mul_le_mul (F.cq.2.2 m (mem_range.1 h)).1 (E1 m (mem_range.1 h)).2 (gp m) (by positivity)
    --> this : ∑ i ∈ range Numerics.nG, Numerics.gp i * gG i x ≤ ∑ i ∈ range Numerics.nG, ↑(Numerics.cpl i) / 8192 * l (T (Numerics.gup i))
    linarith
  --> ⊢ ∀ (s t : ℝ), 2 * s * t ≤ Qf x * s ^ 2 + GSum 2 x * t ^ 2
  intro s t
  --> s t : ℝ
  let Q := ∑ m ∈ range Numerics.nG, ((Numerics.cq m : ℝ) / 8192) • T (Numerics.glo m) - ∑ m ∈ range Numerics.oP, ((Numerics.cn m : ℝ) / 8192) • T (Numerics.gup m)
  let O := ∑ m ∈ range Numerics.nO, Numerics.tc 2 m • T (Numerics.osel · · m)
  have a := mono (s ^ 2 • Q + t ^ 2 • O) (2 * s * t - (Numerics.sh - 7 * Numerics.er1) * s ^ 2 - Numerics.tc 2 Numerics.nO * t ^ 2) fun i hi j hj k hk => by
    --> i : ℕ;  hi : i < Numerics.ng 0 + 1;  j : ℕ;  hj : j < Numerics.ng 1 + 1;  k : ℕ
    --> hk : k < Numerics.ng 2 + 1
    --> ⊢ 2 * s * t - (Numerics.sh - 7 * Numerics.er1) * s ^ 2 - Numerics.tc 2 Numerics.nO * t ^ 2 ≤ (s ^ 2 • Q + t ^ 2 • O) i j k
    obtain ⟨sp, h⟩ := ln i hi j hj
    --> sp : ∀ t < Numerics.nls (i / 8) (j / 8), Numerics.ls i j t < Numerics.ls i j (t + 1) ∧ Numerics.ls i j t < Numerics.nG
    have h := one_of (h k hk).2
    have sr := (Nat.cast_le (α := ℝ)).2 (sparse sp fun m => Numerics.cq m * Numerics.gl 0 i m * Numerics.gl 1 j m * Numerics.gl 2 k m)
    --> sr : ↑(∑ t ∈ range (Numerics.nls (i / 8) (j / 8)), Numerics.cq (Numerics.ls i j t) * Numerics.gl 0 i (Numerics.ls i j t) * Numerics.gl 1 j (Numerics.ls i j t) * Numerics.gl 2 k (Numerics.ls i j t)) ≤ ↑(∑ m ∈ range Numerics.nG, Numerics.cq m * Numerics.gl 0 i m * Numerics.gl 1 j m * Numerics.gl 2 k m)
    have am {q w : ℝ} (h : 0 < q ∧ 1 ≤ q * w) {q'} (l : q ≤ q') : 2 * s * t ≤ q' * s ^ 2 + w * t ^ 2 := by
      have : 2 * s * t ≤ q * s ^ 2 + w * t ^ 2 := le_of_mul_le_mul_left (by nlinarith [sq_nonneg (q * s - t), mul_le_mul_of_nonneg_right h.2 (sq_nonneg t)]) h.1
      linarith [mul_le_mul_of_nonneg_right l (sq_nonneg s)]
    have e : Q i j k = (∑ m ∈ range Numerics.nG, (Numerics.cq m : ℝ) * Numerics.gl 0 i m * Numerics.gl 1 j m * Numerics.gl 2 k m) / 36028797018963968 - (∑ m ∈ range Numerics.oP, (Numerics.cn m : ℝ) * Numerics.gu 0 i m * Numerics.gu 1 j m * Numerics.gu 2 k m) / 36028797018963968 := by
      simp only [Q, Pi.sub_apply, Finset.sum_apply, Pi.smul_apply, smul_eq_mul, T, Numerics.glo, Numerics.gup]; /-> ⊢ ∑ x ∈ range Numerics.nG, ↑(Numerics.cq x) / 8192 * (↑(Numerics.gl 0 i x) / 16384 * (↑(Numerics.gl 1 j x) / 16384) * (↑(Numerics.gl 2 k x) / 16384)) - ∑ x ∈ range Numerics.oP, ↑(Numerics.cn x) / 8192 * (↑(Numerics.gu 0 i x) / 16384 * (↑(Numerics.gu 1 j x) / 16384) * (↑(Numerics.gu 2 k x) / 16384)) = … -/ termwise
    have := am h (q' := Q i j k + (Numerics.sh - 7 * Numerics.er1)) (by rw [e]; push_cast at sr ⊢; /-> sr : ∑ x ∈ …, ↑(Numerics.cq (Numerics.ls i j x)) * ↑(Numerics.gl 0 i (Numerics.ls i j x)) * ↑(Numerics.gl 1 j (Numerics.ls i j x)) * ↑(Numerics.gl 2 k (Numerics.ls i j x)) ≤ ∑ x ∈ range Numerics.nG, ↑(Numerics.cq x) * ↑(Numerics.gl 0 i x) * ↑(Numerics.gl 1 j x) * ↑(Numerics.gl 2 k x)  ⊢ (long) -/ linarith only [sr])
    --> this : 2 * s * t ≤ (Q i j k + (Numerics.sh - 7 * Numerics.er1)) * s ^ 2 + (∑ m ∈ range Numerics.nO, (fun m => Numerics.tc 2 m * Numerics.osel 0 i m * Numerics.osel 1 j m) m * Numerics.osel 2 k m + Numerics.tc 2 Numerics.nO) * t ^ 2
    simp only [O, Pi.add_apply, Finset.sum_apply, Pi.smul_apply, smul_eq_mul, T, ← mul_assoc] at this ⊢; /-> this : 2 * s * t ≤ … + (∑ x ∈ range Numerics.nO, Numerics.tc 2 x * Numerics.osel 0 i x * Numerics.osel 1 j x * Numerics.osel 2 k x + Numerics.tc 2 Numerics.nO) * t ^ 2  ⊢ … ≤ s ^ 2 * Q i j k + t ^ 2 * ∑ x ∈ range Numerics.nO, Numerics.tc 2 x * Numerics.osel 0 i x * Numerics.osel 1 j x * Numerics.osel 2 k x -/ linarith only [this]
  --> a : 2 * s * t - (Numerics.sh - 7 * Numerics.er1) * s ^ 2 - Numerics.tc 2 Numerics.nO * t ^ 2 ≤ l (s ^ 2 • Q + t ^ 2 • O)
  have b : l Q + (Numerics.sh - 7 * Numerics.er1) ≤ Qf x := by
    simp only [Q, Qf, map_sub, map_sum, map_smul, smul_eq_mul]; rw [Numerics.nG, sum_range_add, add_sub_right_comm, ← sum_sub_distrib]
    have c (m) (h : m < Numerics.oP + Numerics.nP) := mul_le_mul_of_nonneg_left (E1 m h).1 (show 0 ≤ (Numerics.cq m : ℝ) / 8192 by positivity)
    --> c : ∀ m < Numerics.oP + Numerics.nP, ↑(Numerics.cq m) / 8192 * l (T (Numerics.glo m)) ≤ ↑(Numerics.cq m) / 8192 * gG m x
    --> ⊢ (long)
    refine add_le_add (add_le_add (sum_le_sum fun m h => ?_) (sum_le_sum fun m h => ?_)) le_rfl <;> rw [mem_range] at h
    --> m : ℕ;  h : m < Numerics.oP
    --> ⊢ ↑(Numerics.cq m) / 8192 * l (T (Numerics.glo m)) - ↑(Numerics.cn m) / 8192 * l (T (Numerics.gup m)) ≤ Numerics.gq m * gG m x
    · linarith only [c m (by omega), mul_le_mul_of_nonneg_right (F.cq.1 m h) (gp m), mul_le_mul_of_nonneg_left (E1 m (by unfold Numerics.nG; omega)).2 (show 0 ≤ (Numerics.cn m : ℝ) / 8192 by positivity)]
    --> m : ℕ;  h : m < Numerics.nP
    --> ⊢ ↑(Numerics.cq (Numerics.oP + m)) / 8192 * l (T (Numerics.glo (Numerics.oP + m))) ≤ Numerics.gp (Numerics.oP + m) * (Numerics.gA (Numerics.oP + m) * gG (Numerics.oP + m) x)
    · linarith only [c (Numerics.oP + m) (by omega), mul_le_mul_of_nonneg_right (F.cq.2.1 m h) (gp (Numerics.oP + m))]
  have c : l O + Numerics.tc 2 Numerics.nO ≤ GSum 2 x := by
    rw [GSum, lin, F.sz.2.2.2.2.1, sum_range_succ]; simp only [O, map_sum, map_smul, smul_eq_mul]
    --> ⊢ ∑ x ∈ range Numerics.nO, Numerics.tc 2 x * l (T fun x1 x2 => Numerics.osel x1 x2 x) + Numerics.tc 2 Numerics.nO ≤ ∑ x_1 ∈ range Numerics.nO, Numerics.tc 2 x_1 * tG 2 x_1 x + Numerics.tc 2 Numerics.nO * tG 2 Numerics.nO x
    refine add_le_add (sum_le_sum fun m h => ?_) (by simp [tG, F.sz.2.2.2.2.2.1, ga])
    --> m : ℕ;  h : m ∈ range Numerics.nO
    --> ⊢ Numerics.tc 2 m * l (T fun x1 x2 => Numerics.osel x1 x2 m) ≤ Numerics.tc 2 m * tG 2 m x
    unfold Numerics.osel; split_ifs with p
    --> p : 0 ≤ Numerics.tc 2 m
    --> ⊢ Numerics.tc 2 m * l (T fun x1 x2 => Numerics.olo m x1 x2) ≤ Numerics.tc 2 m * tG 2 m x
    exacts [mul_le_mul_of_nonneg_left (E2 m (mem_range.1 h)).1 p, mul_le_mul_of_nonpos_left (E2 m (mem_range.1 h)).2 (not_le.1 p).le]
  simp only [map_add, map_smul, smul_eq_mul] at a
  --> a : … ≤ s ^ 2 * l Q + t ^ 2 * l O
  linarith only [a, mul_le_mul_of_nonneg_right b (sq_nonneg s), mul_le_mul_of_nonneg_right c (sq_nonneg t)]
def bP (k : ℕ) := ga (Numerics.bA k) (pt3 (Numerics.gI (Numerics.oP + k)))
lemma bA_pos (k) : 0 < Numerics.bA k := by unfold Numerics.bA; /-> ⊢ 0 < if 0 < Numerics.gA (Numerics.oP + k) then Numerics.gA (Numerics.oP + k) else 1 -/ split_ifs <;> positivity
lemma bP_bi (k) : BI (bP k) := ga_bi (bA_pos k) _
lemma bA_eq (F : FF) {k} (h : k < Numerics.nP) : Numerics.gA (Numerics.oP + k) = Numerics.bA k := (if_pos (F.sz.2.2.2.2.2.2 k h).1).symm
lemma Qf_eq (F : FF) (x) : Qf x = NS 2 x + vK x + ∑ m ∈ range Numerics.nP, Numerics.gp (Numerics.oP + m) * (Numerics.bA m * bP m x) + (Numerics.sh - 7 * Numerics.er1) := by
  rw [Qf, Q_eq F, rcg fun m h => by rw [gG, bA_eq F h]]; /-> ⊢ NS 2 x + vK x + ∑ a ∈ range Numerics.nP, Numerics.gp (Numerics.oP + a) * (Numerics.bA a * ga (Numerics.bA a) (pt3 (Numerics.gI (Numerics.oP + a))) x) + (Numerics.sh - 7 * Numerics.er1) = … -/ rfl
lemma NS_bc (L) : BC (NS L) := BC.sum _ fun _ => Rad_bc ..
lemma Qf_bc (F : FF) : BC Qf := ((((NS_bc 2).add vK_bc).add (BC.sum _ fun m => ((bP_bi m).bc.cm _).cm _)).add (BC.const _)).cg fun x => (Qf_eq F x).symm
lemma crude0 (F : FF) {w w'} (h : H1 w w') : vp Qf w w ≤ Numerics.kap * (∫ x, gr w' x) + vp (GSum 0) w w - 5 * vp (GSum 1) w w + ∑ k ∈ range Numerics.nP, Numerics.gp (Numerics.oP + k) * (Numerics.bA k / √(Real.pi / Numerics.bA k) ^ 3) * ip (bP k) w ^ 2 := by
  let Ok (p q : Space → ℝ) (r : ℝ) := ∃ v, HI (fun x => 1 / 2 * (p x * gr w' x) - q x * (w x * w x)) v ∧ 0 ≤ v + r
  have base {p q r} (a : BC p) (b : BC q) (l : 0 ≤ WF w w' p q + r) : Ok p q r := ⟨_, ((hip a h.g).cm _).sub (hip b (h.b.mul h.b)), by unfold WF at l; /-> p q : Space → ℝ;  r : ℝ;  a : BC p;  b : BC q;  l : 0 ≤ (ip p (gr w') / 2 - ip q fun x => w x * w x) + r  ⊢ 0 ≤ (1 / 2 * ip p (gr w') - ip q fun x => w x * w x) + r -/ linarith⟩
  have sm {n} {p q : ℕ → Space → ℝ} {r c : ℕ → ℝ} (c0 : ∀ k < n, 0 ≤ c k) (o : ∀ k < n, Ok (p k) (q k) (r k)) : Ok (lin (range n) c p) (lin (range n) c q) (∑ k ∈ range n, c k * r k) := by
    simp only [← mem_range] at c0 o; choose! v a b using o
    --> c0 : ∀ k ∈ range n, 0 ≤ c k;  v : ℕ → ℝ
    --> a : ∀ k ∈ range n, HI (fun x => 1 / 2 * (p k x * gr w' x) - q k x * (w x * w x)) (v k)
    --> b : ∀ k ∈ range n, 0 ≤ v k + r k
    have e : (fun x => 1 / 2 * (lin (range n) c p x * gr w' x) - lin (range n) c q x * (w x * w x)) = fun x => ∑ k ∈ range n, c k * (1 / 2 * (p k x * gr w' x) - q k x * (w x * w x)) := by ext; simp only [lin]; spread; /-> x✝ : Space  ⊢ 1 / 2 * ((∑ i ∈ range n, c i * p i x✝) * gr w' x✝) - (∑ i ∈ range n, c i * q i x✝) * (w x✝ * w x✝) = ∑ x ∈ range n, c x * (1 / 2 * (p x x✝ * gr w' x✝)) - ∑ x ∈ range n, c x * (q x x✝ * (w x✝ * w x✝)) -/ termwise
    refine ⟨∑ k ∈ range n, c k * v k, e ▸ ⟨integrable_finsetSum _ fun k l => ((a k l).cm _).1, (integral_finsetSum _ fun k l => ((a k l).cm _).1).trans (scg fun k l => ((a k l).cm _).2)⟩, ?_⟩
    --> ⊢ 0 ≤ ∑ k ∈ range n, c k * v k + ∑ k ∈ range n, c k * r k
    simp only [← sum_add_distrib, ← mul_add]; /-> ⊢ 0 ≤ ∑ x ∈ range n, c x * (v x + r x) -/ exact sum_nonneg fun k l => mul_nonneg (c0 k l) (b k l)
  have fld (T) (hT : T < 2) (c) : Ok (Rad 7 T c) (Rad 6 T c) 0 := by
    have f := F.pos.2.2.2.2.2.2.2 T hT
    --> f : ∀ k < Numerics.nf T, 0 < Numerics.fa T k ∧ 0 ≤ Numerics.fal T k ∧ 0 ≤ Numerics.flam T k
    have := sm (fun k l => (f k l).2.2) fun k l =>
      have a := (f k l).1
      have b := ((ga_bc (show 0 ≤ 49 / 50 * Numerics.fa T k by positivity) c).sub (ga_bc a.le c)).cm (50 / Numerics.fa T k)
      base b (((ga_bc a.le c).cm _).sub (b.cm _)) ((cusp h a (f k l).2.1 c b fun x => by
        --> k : ℕ;  l : k < Numerics.nf T;  a : 0 < Numerics.fa T k
        --> b : BC fun x => 50 / Numerics.fa T k * (ga (49 / 50 * Numerics.fa T k) c x - ga (Numerics.fa T k) c x)
        --> x : Space
        --> ⊢ ds c x * ga (Numerics.fa T k) c x ≤ 50 / Numerics.fa T k * (ga (49 / 50 * Numerics.fa T k) c x - ga (Numerics.fa T k) c x)
        rw [show ga (49 / 50 * Numerics.fa T k) c x = Real.exp (Numerics.fa T k / 50 * ds c x) * ga (Numerics.fa T k) c x by simp only [ga, ← Real.exp_add]; ring_nf, div_mul_eq_mul_div, le_div_iff₀ a]
        --> ⊢ ds c x * ga (Numerics.fa T k) c x * Numerics.fa T k ≤ 50 * (Real.exp (Numerics.fa T k / 50 * ds c x) * ga (Numerics.fa T k) c x - ga (Numerics.fa T k) c x)
        linarith [mul_le_mul_of_nonneg_right (Real.add_one_le_exp (Numerics.fa T k / 50 * ds c x)) (ga_pos (Numerics.fa T k) c x).le]).trans_eq (add_zero _).symm)
    have e (L) (l : ¬L < 6) (x) : Rad L T c x = ∑ k ∈ range (Numerics.nf T), Numerics.flam T k * ((if L = 6 then (3 * Numerics.fal T k - Numerics.fal T k * Numerics.fal T k) / 2 else 0) * ga (Numerics.fa T k) c x + Numerics.fco L T k * (50 / Numerics.fa T k * (ga (49 / 50 * Numerics.fa T k) c x - ga (Numerics.fa T k) c x))) := by
      rw [Rad, RK, lin, Numerics.rn, if_neg l, sum_range_add, ← sum_add_distrib]; refine rcg fun k hk => ?_
      --> k : ℕ;  hk : k < Numerics.nf T
      --> ⊢ Numerics.rc L T k * ga (Numerics.ra L T k) c x + Numerics.rc L T (Numerics.nf T + k) * ga (Numerics.ra L T (Numerics.nf T + k)) c x = …
      have a := (f k hk).1
      --> a : 0 < Numerics.fa T k
      simp only [Numerics.rc, Numerics.ra, l, hk, if_true, if_false, show ¬Numerics.nf T + k < Numerics.nf T by omega, Nat.add_sub_cancel_left]
      --> ⊢ Numerics.flam T k * (… - Numerics.fco L T k * (50 / Numerics.fa T k)) * ga |Numerics.fa T k| c x + Numerics.flam T k * (Numerics.fco L T k * (50 / Numerics.fa T k)) * ga |49 / 50 * Numerics.fa T k| c x = Numerics.flam T k * ((if L = 6 then (3 * Numerics.fal T k - Numerics.fal T k * Numerics.fal T k) / 2 else 0) * ga (Numerics.fa T k) c x + …)
      rw [abs_of_pos a, abs_of_pos (by positivity)]; /-> ⊢ … * ga (Numerics.fa T k) c x + … * ga (49 / 50 * Numerics.fa T k) c x = … -/ ring
    convert this using 1
    --> ⊢ Rad 7 T c = lin (range (Numerics.nf T)) (Numerics.flam T) fun k x => 50 / Numerics.fa T k * (ga (49 / 50 * Numerics.fa T k) c x - ga (Numerics.fa T k) c x)
    · ext x; /-> x : Space  ⊢ Rad 7 T c x = lin (range (Numerics.nf T)) (Numerics.flam T) (fun k x => …) x -/ simp [e 7 (by omega), lin, Numerics.fco]
    --> ⊢ Rad 6 T c = lin (range (Numerics.nf T)) (Numerics.flam T) fun k x => (3 * Numerics.fal T k - Numerics.fal T k * Numerics.fal T k) / 2 * ga (Numerics.fa T k) c x - Numerics.fa T k * Numerics.fal T k * (50 / Numerics.fa T k * (ga (49 / 50 * Numerics.fa T k) c x - ga (Numerics.fa T k) c x))
    · ext x; simp only [e 6 (by omega), lin, Numerics.fco, if_true]; /-> x : Space  ⊢ (long) -/ sumperm
    --> ⊢ 0 = ∑ k ∈ range (Numerics.nf T), Numerics.flam T k * 0
    · simp
  obtain ⟨u, u1, u2⟩ := sm (n := 7) (fun _ _ => zero_le_one) fun A _ => fld _ (ty_lt A) (Rn A)
  --> u : ℝ
  --> u1 : HI (fun x => 1 / 2 * (lin (range 7) (fun x => 1) (fun A => Rad 7 (Numerics.ty A) (Rn A)) x * gr w' x) - lin (range 7) (fun x => 1) (fun A => Rad 6 (Numerics.ty A) (Rn A)) x * (w x * w x)) u
  --> u2 : 0 ≤ u + ∑ k ∈ range 7, 1 * 0
  obtain ⟨v, v1, v2⟩ := sm (fun k l => (F.sz.2.2.2.2.2.2 k l).2) fun k _ => base (bP_bi k).bc ((bP_bi k).bc.cm (Numerics.bA k)) (poin h (bA_pos k) _)
  --> v : ℝ
  --> v1 : HI (fun x => 1 / 2 * (lin (range Numerics.nP) (fun k => Numerics.gp (Numerics.oP + k)) bP x * gr w' x) - lin (range Numerics.nP) (fun k => Numerics.gp (Numerics.oP + k)) (fun k x => Numerics.bA k * bP k x) x * (w x * w x)) v
  --> v2 : 0 ≤ v + ∑ k ∈ range Numerics.nP, Numerics.gp (Numerics.oP + k) * (Numerics.bA k / √(Real.pi / Numerics.bA k) ^ 3 * ip (ga (Numerics.bA k) (pt3 (Numerics.gI (Numerics.oP + k)))) w ^ 2)
  have := ((((((h.g.hi.cm Numerics.kap).add (hvp (GSum_bc 0) h.b h.b)).sub ((hvp (GSum_bc 1) h.b h.b).cm 5)).sub (hvp (Qf_bc F) h.b h.b)).sub u1).sub v1).pos fun x => by
    --> x : Space  ⊢ (long)
    have r (A) : Rad 2 (Numerics.ty A) (Rn A) x - Numerics.er1 ≤ Rad 0 (Numerics.ty A) (Rn A) x - 5 * Rad 1 (Numerics.ty A) (Rn A) x + Rad 6 (Numerics.ty A) (Rn A) x ∧ Rad 7 (Numerics.ty A) (Rn A) x ≤ Rad 3 (Numerics.ty A) (Rn A) x + Numerics.er2 := by
      obtain ⟨j, a, _, _, d⟩ := radial F (Rn A) x
      --> j : ℕ;  a : j < Numerics.NJ + 1;  left✝¹ : Numerics.rr j ≤ ‖x - Rn A‖
      --> left✝ : x ≠ Rn A → Numerics.iv j ≤ 1 / ‖x - Rn A‖
      --> d : ∀ (L T : ℕ), Numerics.rlo L T j ≤ Rad L T (Rn A) x ∧ Rad L T (Rn A) x ≤ Numerics.rhi L T j
      obtain ⟨_, p, q⟩ := (F.rads j a).2.2 _ (ty_lt A)
      --> left✝ : Numerics.cok ((Numerics.cw (Numerics.ty A) - Numerics.rhi 0 (Numerics.ty A) j + Numerics.rlo 1 (Numerics.ty A) j) / Numerics.ZT (Numerics.ty A)) j = 1
      --> p : Numerics.rhi 2 (Numerics.ty A) j - Numerics.er1 ≤ Numerics.rlo 0 (Numerics.ty A) j - 5 * Numerics.rhi 1 (Numerics.ty A) j + Numerics.rlo 6 (Numerics.ty A) j
      --> q : Numerics.rhi 7 (Numerics.ty A) j ≤ Numerics.rlo 3 (Numerics.ty A) j + Numerics.er2
      have d := (d · (Numerics.ty A))
      --> d : ∀ (x_1 : ℕ), Numerics.rlo x_1 (Numerics.ty A) j ≤ Rad x_1 (Numerics.ty A) (Rn A) x ∧ Rad x_1 (Numerics.ty A) (Rn A) x ≤ Numerics.rhi x_1 (Numerics.ty A) j
      exact ⟨by linarith only [p, (d 2).2, (d 0).1, (d 1).2, (d 6).1], by linarith only [q, (d 7).2, (d 3).1]⟩
    have r1 := mul_le_mul_of_nonneg_right (sum_le_sum fun A (_ : A ∈ range 7) => (r A).1) (mul_self_nonneg (w x))
    --> r1 : (∑ i ∈ range 7, (Rad 2 (Numerics.ty i) (Rn i) x - Numerics.er1)) * (w x * w x) ≤ (∑ i ∈ range 7, (Rad 0 (Numerics.ty i) (Rn i) x - 5 * Rad 1 (Numerics.ty i) (Rn i) x + Rad 6 (Numerics.ty i) (Rn i) x)) * (w x * w x)
    --> ⊢ (long)
    have r2 := mul_le_mul_of_nonneg_right (sum_le_sum fun A (_ : A ∈ range 7) => (r A).2) (gr_pos w' x)
    --> r2 : (∑ i ∈ range 7, Rad 7 (Numerics.ty i) (Rn i) x) * gr w' x ≤ (∑ i ∈ range 7, (Rad 3 (Numerics.ty i) (Rn i) x + Numerics.er2)) * gr w' x
    --> ⊢ (long)
    have g := mul_le_mul_of_nonneg_right (grid F x).1 (gr_pos w' x)
    --> g : (∑ m ∈ range Numerics.nG, Numerics.gp m * gG m x + 7 * Numerics.er2) * gr w' x ≤ 2 * Numerics.kap * gr w' x
    --> ⊢ (long)
    rw [Numerics.nG, sum_range_add, P_eq F, rcg fun m h => by rw [gG, bA_eq F h]] at g
    --> g : (NS 3 x + ∑ a ∈ range Numerics.nP, Numerics.gp (Numerics.oP + a) * ga (Numerics.bA a) (pt3 (Numerics.gI (Numerics.oP + a))) x + 7 * Numerics.er2) * gr w' x ≤ 2 * Numerics.kap * gr w' x
    --> ⊢ (long)
    simp only [sum_add_distrib, sum_sub_distrib, ← mul_sum, sum_const, card_range, nsmul_eq_mul, Nat.cast_ofNat] at r1 r2
    --> r1 : (∑ x_1 ∈ range 7, Rad 2 (Numerics.ty x_1) (Rn x_1) x - 7 * Numerics.er1) * (w x * w x) ≤ (∑ x_1 ∈ range 7, Rad 0 (Numerics.ty x_1) (Rn x_1) x - 5 * ∑ i ∈ range 7, Rad 1 (Numerics.ty i) (Rn i) x + ∑ x_1 ∈ range 7, Rad 6 (Numerics.ty x_1) (Rn x_1) x) * (w x * w x)
    --> r2 : … ≤ (∑ x_1 ∈ range 7, Rad 3 (Numerics.ty x_1) (Rn x_1) x + 7 * Numerics.er2) * gr w' x  ⊢ (long)
    simp only [W_eq F, D_eq F, Qf_eq F, NS, lin, one_mul, bP] at g ⊢
    --> g : (∑ A ∈ range 7, Rad 3 (Numerics.ty A) (Rn A) x + … + 7 * Numerics.er2) * gr w' x ≤ 2 * Numerics.kap * gr w' x
    --> ⊢ (long)
    linarith only [r1, r2, g]
  --> this : 0 ≤ (Numerics.kap * ∫ (x : Space), gr w' x) + vp (GSum 0) w w - 5 * vp (GSum 1) w w - vp Qf w w - u - v
  simp only [mul_zero, sum_const_zero, mul_assoc, bP] at u2 v2 ⊢; /-> u2 : 0 ≤ u + 0  ⊢ vp Qf w w ≤ … + ∑ k ∈ range Numerics.nP, Numerics.gp (Numerics.oP + k) * (Numerics.bA k / √(Real.pi / Numerics.bA k) ^ 3 * ip (ga (Numerics.bA k) (pt3 (Numerics.gI (Numerics.oP + k)))) w ^ 2) -/ linarith only [u2, v2, this]
end BH
end

/-! ## GSL -/
noncomputable section
open Finset MeasureTheory
namespace BH
def SL (d : ℕ) : Sys := ⟨Numerics.caL d, Numerics.cxL d, Numerics.flL d, Numerics.fnL d, Numerics.fcL d, Numerics.foL d, Numerics.EEL d, fun _ => lt_max_of_lt_right (by norm_num), fun c e i j k => by rw [Numerics.EEL]; rfl⟩
def gL := G3 SL Numerics.ixL 0
lemma bgL (a) : BI (gL a) := G3_bi ..
lemma o1L_eq (d u i v j) {al} (h : 0 ≤ al) (X) : Numerics.o1L d u i v j al X = (SL d).o1 u i v j al X := by
  rw [Sys.o1_eq _ _ _ _ _ h]; refine scg fun r _ => scg fun s _ => congrArg _ ?_
  --> r : ℕ;  x✝¹ : r ∈ range (Numerics.fnL d u);  s : ℕ;  x✝ : s ∈ range (Numerics.fnL d v)
  --> ⊢ Numerics.ocL d (Numerics.fcL d u r) (Numerics.fcL d v s) (Numerics.flL d u + i) (Numerics.flL d v + j) al X = ∑ k ∈ range ((SL d).fl u + i + ((SL d).fl v + j) + 1), (SL d).E ((SL d).fc u r) ((SL d).fc v s) ((SL d).fl u + i) ((SL d).fl v + j) k * (fun c e k => cv k ((SL d).p c e) ((SL d).P c e) al X) ((SL d).fc u r) ((SL d).fc v s) k
  simp only [Numerics.ocL, mul_sum, hp_eq]; refine scg fun k _ => ?_
  --> k : ℕ;  x✝ : k ∈ range (Numerics.flL d u + i + (Numerics.flL d v + j) + 1)  ⊢ (long)
  simp only [cv, Hm, gs, SL, Sys.p, Sys.P, Numerics.ppL, Numerics.pPL, Numerics.PI0, ← two_mul, mul_neg, neg_mul, sq, mul_assoc]; ring
lemma o1L_pk (d u v) {al} (h : 0 ≤ al) (X) : Numerics.o1L d (Numerics.ta (Numerics.pk u v)) 0 (Numerics.tb (Numerics.pk u v)) 0 al X = (SL d).o1 u 0 v 0 al X := by
  rw [o1L_eq _ _ _ _ _ h]; /-> ⊢ (SL d).o1 (Numerics.ta (Numerics.pk u v)) 0 (Numerics.tb (Numerics.pk u v)) 0 al X = (SL d).o1 u 0 v 0 al X -/ exact unpk (fun u v => (SL d).o1 u 0 v 0 al X) (fun _ _ => o1_sym ..) u v
lemma OL_eq (d u i v j) : Numerics.OL d u i v j = (SL d).o1 u i v j 0 0 := o1L_eq _ _ _ _ _ le_rfl _
lemma SSL_eq (a b) : Numerics.SSL a b = ip (gL a) (gL b) := by simp [gL, G3_ip, Numerics.SSL, OL_eq, Fin.prod_univ_three]
lemma HdL_eq (d c e c' e' t k) : Numerics.HdL d (Numerics.pk c e) (Numerics.pk c' e') t k = (SL d).hh c e c' e' (Numerics.ra 4 0 t) k := by
  have a := unpk (Numerics.ppL d) fun _ _ => add_comm _ _
  --> a : ∀ (u v : ℕ), Numerics.ppL d (Numerics.ta (Numerics.pk u v)) (Numerics.tb (Numerics.pk u v)) = Numerics.ppL d u v
  have b := unpk (Numerics.pPL d) fun _ _ => by simp only [Numerics.pPL, Numerics.ppL, add_comm]
  --> b : ∀ (u v : ℕ), Numerics.pPL d (Numerics.ta (Numerics.pk u v)) (Numerics.tb (Numerics.pk u v)) = Numerics.pPL d u v
  have p : (SL d).p = Numerics.ppL d := rfl
  have P : (SL d).P = Numerics.pPL d := rfl
  simp only [Numerics.HdL, Numerics.GmL, Numerics.GyL, Numerics.GgL, Numerics.GqL, Numerics.GsL, Numerics.GrL, a, b, hp_eq, Sys.hh, cv, Hm, gs, p, P, Numerics.PI0]; ring
lemma e2aL_eq (d u v w z t) : Numerics.e2aL d u v w z t = (SL d).e2 u v w z (Numerics.ra 4 0 t) := by
  have c (c e i j w k) : Numerics.e2cL d c e i j w t k = ∑ l ∈ range (i + j + 1), Numerics.EEL d c e i j l * Numerics.HdL d w (Numerics.pk c e) t (k + l) := by
    simp only [Numerics.e2cL]; split_ifs
    --> h✝ : k + i + j < 9 ∧ k + i + j ≤ Numerics.dgcL d w + Numerics.dgcL d (Numerics.pk c e)
    --> ⊢ ∑ l ∈ range (i + j + 1), Numerics.EEL d c e i j l * Numerics.HtL d w (Numerics.pk c e) t (k + l) = …
    exacts [rcg fun l hl => by rw [Numerics.HtL, if_pos (by omega)], rfl]
  rw [Sys.e2_eq _ _ _ _ _ (ra_pos ..)]; simp only [Numerics.e2aL, Numerics.e2bL, c, HdL_eq, Numerics.EsL, Numerics.fpL, Numerics.sgn, Sys.ps]
  generalize (SL d).hh = H; simp only [SL, add_zero]; reorder
lemma e2wL_eq (d u v w z t) : Numerics.e2wL d (Numerics.pk (Numerics.pk u v) (Numerics.pk w z)) t = (SL d).e2 u v w z (Numerics.ra 4 0 t) := by
  rw [Numerics.e2wL, e2aL_eq, unpk (fun x y => (SL d).e2 (Numerics.ta x) (Numerics.tb x) (Numerics.ta y) (Numerics.tb y) (Numerics.ra 4 0 t)) fun _ _ => Sys.e2_sym _ _ _ _ _ (ra_pos ..),
    unpk (fun x y => (SL d).e2 x y _ _ _) fun _ _ => Sys.e2_l .., unpk (fun x y => (SL d).e2 _ _ x y _) fun _ _ => Sys.e2_r ..]
lemma aoL_e (a c b e) : Numerics.aoL a c b e = ∑ t ∈ range (Numerics.rn 4 0), Numerics.rc 4 0 t * ∏ d : Fin 3, (SL d).e2 (Numerics.ixL a d) (Numerics.ixL c d) (Numerics.ixL b d) (Numerics.ixL e d) (Numerics.ra 4 0 t) := by
  simp only [Numerics.aoL, Numerics.ExL, Numerics.EyL, Numerics.EzL, Numerics.upL, e2wL_eq, Fin.prod_univ_three, Fin.val_zero, Fin.val_one, Fin.val_two]; sumperm
lemma aoL_eq (a c b e) : eri (Rad 4 0) (gL a) (gL c) (gL b) (gL e) = Numerics.aoL a c b e := (G3_eri _ _ _ _ (ra_pos 4 0) ..).trans (aoL_e ..).symm
lemma aoL_l (a c b e) : Numerics.aoL a c b e = Numerics.aoL c a b e := by simp only [aoL_e, Sys.e2_l _ (Numerics.ixL a _)]
lemma aoL_s (a c b e) : Numerics.aoL a c b e = Numerics.aoL b e a c := by simp only [aoL_e, Sys.e2_sym _ (Numerics.ixL a _) _ _ _ (ra_pos ..)]
lemma aoL_r (a c b e) : Numerics.aoL a c b e = Numerics.aoL a c e b := by rw [aoL_s, aoL_l, aoL_s]
lemma parL_lt (a) : Numerics.parL a < 2 := by unfold Numerics.parL; /-> ⊢ (if a < Numerics.neL then 0 else 1) < 2 -/ split_ifs <;> omega
def eL (p : ℕ) := lin (range Numerics.nL) (Numerics.CL p) gL
lemma beL (p) : BI (eL p) := by unfold eL; /-> ⊢ BI (lin (range Numerics.nL) (Numerics.CL p) gL) -/ exact BI.lin bgL
lemma RRL_eq (p q r s) : RR (Rad 4 0) eL p q r s = xf Numerics.nL Numerics.CL (fun a c => xf Numerics.nL Numerics.CL (Numerics.aoL a c) q s) p r := by
  have := RR_lin (R := Rad 4 0) (RK_bc _ _ (ra_pos 4 0)) bgL Numerics.nL Numerics.CL p q r s
  --> this : RR (Rad 4 0) (fun p => lin (range Numerics.nL) (Numerics.CL p) gL) p q r s = xf Numerics.nL Numerics.CL (fun a c => xf Numerics.nL Numerics.CL (fun b d => eri (Rad 4 0) (gL a) (gL c) (gL b) (gL d)) q s) p r
  simp only [aoL_eq] at this; /-> this : … = xf Numerics.nL Numerics.CL (fun a c => xf Numerics.nL Numerics.CL (fun b d => Numerics.aoL a c b d) q s) p r -/ exact this
lemma RRL_sw (p q r s) : RR (Rad 4 0) eL p q r s = RR (Rad 4 0) eL q p s r := by
  have : Numerics.aoL = fun a c b d => Numerics.aoL b d a c := by ext; /-> ⊢ Numerics.aoL x✝³ x✝² x✝¹ x✝ = Numerics.aoL x✝¹ x✝ x✝³ x✝² -/ apply aoL_s
  rw [RRL_eq, RRL_eq]; nth_rw 1 [this]; simp only [xf]; /-> ⊢ ∑ x ∈ range Numerics.nL, Numerics.CL p x * ∑ x_1 ∈ range Numerics.nL, Numerics.CL r x_1 * ∑ x_2 ∈ range Numerics.nL, Numerics.CL q x_2 * ∑ x_3 ∈ range Numerics.nL, Numerics.CL s x_3 * Numerics.aoL x_2 x_3 x x_1 = ∑ a ∈ range Numerics.nL, Numerics.CL q a * ∑ b ∈ range Numerics.nL, Numerics.CL s b * ∑ a_1 ∈ range Numerics.nL, Numerics.CL p a_1 * ∑ b_1 ∈ range Numerics.nL, Numerics.CL r b_1 * Numerics.aoL a b a_1 b_1 -/ reorder
def AHL (a c b d : ℕ) : ℝ := (if Numerics.idxL b d ≤ Numerics.idxL a c then if Numerics.idxL b d = Numerics.idxL a c then 1 / 2 else 1 else 0) * Numerics.aoL a c b d
lemma AHL_sum (a c b d) : Numerics.aoL a c b d = AHL a c b d + AHL b d a c := by
  rw [AHL, AHL, aoL_s b]; /-> ⊢ Numerics.aoL a c b d = (if Numerics.idxL b d ≤ Numerics.idxL a c then if Numerics.idxL b d = Numerics.idxL a c then 1 / 2 else 1 else 0) * Numerics.aoL a c b d + (if Numerics.idxL a c ≤ Numerics.idxL b d then if Numerics.idxL a c = Numerics.idxL b d then 1 / 2 else 1 else 0) * Numerics.aoL a c b d -/ split_ifs <;> first | omega | ring
section
variable (F : FF)
include F
lemma ParL {a} (h : a < Numerics.nL) : (SL 2).Par (Numerics.ixL a 2) (Numerics.parL a) := fun x => by
  --> ⊢ (SL 2).f (Numerics.ixL a 2) 0 (-x) = (-1) ^ Numerics.parL a * (SL 2).f (Numerics.ixL a 2) 0 x
  simp only [Sys.f, SL, add_zero]
  rcases F.parL.2 a h with ⟨n, c, l⟩ | ⟨n, r, c, o⟩
  --> n : Numerics.fnL 2 (Numerics.ixL a 2) = 1
  --> c : Numerics.cxL 2 (Numerics.fcL 2 (Numerics.ixL a 2) 0) = 0
  --> l : Numerics.flL 2 (Numerics.ixL a 2) % 2 = Numerics.parL a  ⊢ (long)
  · simp only [n, sum_range_one, Hm_neg, c, ← l, ← neg_one_pow_eq_pow_mod_two, neg_zero]; /-> ⊢ Numerics.foL 2 (Numerics.ixL a 2) 0 * ((-1) ^ Numerics.flL 2 (Numerics.ixL a 2) * Hm (Numerics.flL 2 (Numerics.ixL a 2)) (Numerics.caL 2 (Numerics.fcL 2 (Numerics.ixL a 2) 0)) 0 x) = (-1) ^ Numerics.flL 2 (Numerics.ixL a 2) * (Numerics.foL 2 (Numerics.ixL a 2) 0 * Hm (Numerics.flL 2 (Numerics.ixL a 2)) (Numerics.caL 2 (Numerics.fcL 2 (Numerics.ixL a 2) 0)) 0 x) -/ ring
  --> n : Numerics.fnL 2 (Numerics.ixL a 2) = 2
  --> r : Numerics.rcaL 2 (Numerics.fcL 2 (Numerics.ixL a 2) 1) = Numerics.rcaL 2 (Numerics.fcL 2 (Numerics.ixL a 2) 0)
  --> c : Numerics.cxL 2 (Numerics.fcL 2 (Numerics.ixL a 2) 1) = -Numerics.cxL 2 (Numerics.fcL 2 (Numerics.ixL a 2) 0)
  --> o : Numerics.foL 2 (Numerics.ixL a 2) 1 = Numerics.sgn (Numerics.flL 2 (Numerics.ixL a 2)) * Numerics.sgn (Numerics.parL a) * Numerics.foL 2 (Numerics.ixL a 2) 0
  --> ⊢ (long)
  · simp only [n, sum_range_succ, sum_range_zero, Hm_neg, Numerics.caL, r, c, o, Numerics.sgn, neg_neg]
    rcases neg_one_pow_eq_or ℝ (Numerics.parL a) with e | e <;> rcases neg_one_pow_eq_or ℝ (Numerics.flL 2 (Numerics.ixL a 2)) with f | f <;> rw [e, f] <;> ring
lemma aoL_z {a c b d} (ha : a < Numerics.nL) (hc : c < Numerics.nL) (hb : b < Numerics.nL) (hd : d < Numerics.nL) (h : Numerics.peL b d ≠ Numerics.peL a c) : Numerics.aoL a c b d = 0 := by
  rw [aoL_e]; /-> ⊢ ∑ t ∈ range (Numerics.rn 4 0), Numerics.rc 4 0 t * ∏ d_1, (SL ↑d_1).e2 (Numerics.ixL a ↑d_1) (Numerics.ixL c ↑d_1) (Numerics.ixL b ↑d_1) (Numerics.ixL d ↑d_1) (Numerics.ra 4 0 t) = 0 -/ exact sum_eq_zero fun t _ => mul_eq_zero_of_right _ (prod_eq_zero (mem_univ 2) ((SL 2).e2_par _ (ParL F ha) (ParL F hc) (ParL F hb) (ParL F hd) (by unfold Numerics.peL at h; /-> h : (Numerics.parL b + Numerics.parL d) % 2 ≠ (Numerics.parL a + Numerics.parL c) % 2;  t : ℕ;  x✝ : t ∈ range (Numerics.rn 4 0)  ⊢ (Numerics.parL a + Numerics.parL c + Numerics.parL b + Numerics.parL d) % 2 = 1 -/ omega)))
lemma SSL_z {a b} (ha : a < Numerics.nL) (hb : b < Numerics.nL) (h : Numerics.parL a ≠ Numerics.parL b) : Numerics.SSL a b = 0 := by
  refine mul_eq_zero_of_right _ ?_; rw [OL_eq]
  --> ⊢ (SL 2).o1 (Numerics.ixL a 2) 0 (Numerics.ixL b 2) 0 0 0 = 0
  have : (SL 2).o1 (Numerics.ixL a 2) 0 (Numerics.ixL b 2) 0 0 0 = (-1) ^ (Numerics.parL a + Numerics.parL b) * (SL 2).o1 (Numerics.ixL a 2) 0 (Numerics.ixL b 2) 0 0 0 := by
    nth_rw 1 [Sys.o1, ← integral_neg_eq_self]; /-> ⊢ ∫ (x : ℝ), gs 0 0 (-x) * ((SL 2).f (Numerics.ixL a 2) 0 (-x) * (SL 2).f (Numerics.ixL b 2) 0 (-x)) = … -/ exact int_cm _ fun y => by rw [ParL F ha, ParL F hb]; simp [gs]; /-> y : ℝ  ⊢ (-1) ^ Numerics.parL a * (SL 2).f (Numerics.ixL a 2) 0 y * ((-1) ^ Numerics.parL b * (SL 2).f (Numerics.ixL b 2) 0 y) = … * ((SL 2).f (Numerics.ixL a 2) 0 y * (SL 2).f (Numerics.ixL b 2) 0 y) -/ ring
  rw [(Nat.odd_iff.2 (by have := parL_lt a; have := parL_lt b; omega)).neg_one_pow] at this; /-> this : (SL 2).o1 (Numerics.ixL a 2) 0 (Numerics.ixL b 2) 0 0 0 = -1 * (SL 2).o1 (Numerics.ixL a 2) 0 (Numerics.ixL b 2) 0 0 0 -/ linarith
lemma onL : ON Numerics.nL eL := by
  have tri (p q) (h : p < q) : Numerics.LcL p q = 0 := by rw [Numerics.LcL, if_pos h]
  have o : ON Numerics.nL fun p => lin (range Numerics.nL) (Numerics.CxL p) gL := by
    refine chol (g := fun p => lin (range Numerics.nL) (Numerics.C0L p) gL) (fun _ => BI.lin bgL) (fun p hp => ?_) tri (fun p h => (F.LcL p h).ne') fun p hp q l => ?_
    --> p : ℕ;  hp : p < Numerics.nL
    --> ⊢ lin (range Numerics.nL) (Numerics.C0L p) gL = lin (range Numerics.nL) (Numerics.LcL p) …
    · have e (a) : Numerics.C0L p a = ∑ q ∈ range Numerics.nL, Numerics.LcL p q * Numerics.CxL q a := by
        rw [sum_cut (M := p + 1) hp fun q h => by simp [tri p q h], sum_range_succ, Numerics.CxL.eq_1 p, mul_div_cancel₀ _ (F.LcL p hp).ne']; /-> ⊢ Numerics.C0L p a = ∑ x ∈ range p, Numerics.LcL p x * Numerics.CxL x a + (Numerics.C0L p a - ∑ q ∈ range p, Numerics.LcL p q * Numerics.CxL q a) -/ ring
      ext; simp only [lin, e]; /-> x✝ : Space  ⊢ ∑ x ∈ range Numerics.nL, (∑ q ∈ range Numerics.nL, Numerics.LcL p q * Numerics.CxL q x) * gL x x✝ = ∑ i ∈ range Numerics.nL, Numerics.LcL p i * ∑ i_1 ∈ range Numerics.nL, Numerics.CxL i i_1 * gL i_1 x✝ -/ reorder
    --> p : ℕ;  hp : p < Numerics.nL;  q : ℕ;  l : q ≤ p
    --> ⊢ ip (lin (range Numerics.nL) (Numerics.C0L p) gL) (lin (range Numerics.nL) (Numerics.C0L q) gL) = ∑ k ∈ range Numerics.nL, Numerics.LcL p k * Numerics.LcL q k
    · have e : Numerics.SgL p q = ∑ a ∈ range Numerics.nL, Numerics.C0L p a * ∑ b ∈ range Numerics.nL, Numerics.C0L q b * ip (gL a) (gL b) := rcg fun a ha => congrArg _ <| rcg fun b hb => by
        --> a : ℕ;  ha : a < Numerics.nL;  b : ℕ;  hb : b < Numerics.nL
        --> ⊢ (if Numerics.parL a = Numerics.parL b then Numerics.SSL a b else 0) * Numerics.C0L q b = Numerics.C0L q b * ip (gL a) (gL b)
        rw [← SSL_eq, mul_comm]; split_ifs with h; rfl; /-> h : ¬Numerics.parL a = Numerics.parL b  ⊢ Numerics.C0L q b * 0 = Numerics.C0L q b * Numerics.SSL a b -/ rw [SSL_z F ha hb h]
      rw [ip_ll bgL bgL, ← e, sum_cut (M := q + 1) (by omega) fun k h => by simp [tri q k h], sum_range_succ]
      --> ⊢ Numerics.SgL p q = ∑ x ∈ range q, Numerics.LcL p x * Numerics.LcL q x + Numerics.LcL p q * Numerics.LcL q q
      have d := F.LcL q (by omega)
      --> d : 0 < Numerics.LcL q q
      rcases l.lt_or_eq with l | rfl
      --> l : q < p
      · rw [Numerics.LcL.eq_1 p q, if_neg (by omega), if_neg (by omega), div_mul_cancel₀ _ d.ne']; /-> ⊢ Numerics.SgL p q = … + (Numerics.SgL p q - ∑ k ∈ range q, Numerics.LcL p k * Numerics.LcL q k) -/ ring
      --> hp : q < Numerics.nL;  l : q ≤ q
      --> e : Numerics.SgL q q = ∑ a ∈ range Numerics.nL, Numerics.C0L q a * …
      --> ⊢ Numerics.SgL q q = ∑ x ∈ range q, Numerics.LcL q x * Numerics.LcL q x + Numerics.LcL q q * Numerics.LcL q q
      · rw [Numerics.LcL.eq_1 q q, if_neg (by omega), if_pos rfl] at d ⊢; rw [Real.mul_self_sqrt (Real.sqrt_pos.1 d).le]; /-> d : 0 < √(Numerics.SgL q q - ∑ k ∈ range q, Numerics.LcL q k * Numerics.LcL q k)  ⊢ Numerics.SgL q q = … + (Numerics.SgL q q - ∑ k ∈ range q, Numerics.LcL q k * Numerics.LcL q k) -/ ring
  have e (p) (hp : p < Numerics.nL) : eL p = lin (range Numerics.nL) (Numerics.CxL p) gL := funext fun x => rcg fun a ha => by
    --> p : ℕ;  hp : p < Numerics.nL;  x : Space;  a : ℕ;  ha : a < Numerics.nL
    --> ⊢ Numerics.CL p a * gL a x = Numerics.CxL p a * gL a x
    rcases F.CxL p hp a ha with h | h <;> simp [Numerics.CL, h]
  exact ⟨beL, fun p hp q hq => by rw [e p hp, e q hq]; /-> p : ℕ;  hp : p < Numerics.nL;  q : ℕ;  hq : q < Numerics.nL  ⊢ ip (lin (range Numerics.nL) (Numerics.CxL p) gL) (lin (range Numerics.nL) (Numerics.CxL q) gL) = dl p q -/ exact o.o p hp q hq⟩
lemma blkL {e} (h : e < 2) : Numerics.offL e + Numerics.cntL e ≤ Numerics.nL ∧ ∀ a < Numerics.nL, (Numerics.parL a = e ↔ Numerics.offL e ≤ a ∧ a < Numerics.offL e + Numerics.cntL e) := by
  have := F.parL.1; unfold Numerics.offL Numerics.cntL Numerics.parL; /-> this : Numerics.neL ≤ Numerics.nL  ⊢ ((if e = 0 then 0 else Numerics.neL) + if e = 0 then Numerics.neL else Numerics.nL - Numerics.neL) ≤ Numerics.nL ∧ ∀ a < Numerics.nL, (if a < Numerics.neL then 0 else 1) = e ↔ (if e = 0 then 0 else Numerics.neL) ≤ a ∧ a < (if e = 0 then 0 else Numerics.neL) + if e = 0 then Numerics.neL else Numerics.nL - Numerics.neL -/ refine ⟨?_, fun a _ => ?_⟩ <;> split_ifs <;> omega
lemma bsL (p) (f : ℕ → ℝ) : ∑ k ∈ range (Numerics.cntL (Numerics.poL p % 2)), Numerics.CL p (Numerics.offL (Numerics.poL p % 2) + k) * f (Numerics.offL (Numerics.poL p % 2) + k) = ∑ a ∈ range Numerics.nL, Numerics.CL p a * f a :=
  have b := blkL F (Nat.mod_lt (Numerics.poL p) two_pos)
  window (f := fun a => Numerics.CL p a * f a) b.1 fun a h n => by rw [Numerics.CL, if_neg (mt (b.2 a h).1 n), zero_mul]
lemma ERL_eq {a c b d} (ha : a < Numerics.nL) (hc : c < Numerics.nL) (hb : b < Numerics.nL) (hd : d < Numerics.nL) (h : Numerics.peL b d = Numerics.peL a c) (l : Numerics.idxL b d ≤ Numerics.idxL a c) :
    Numerics.ERL (Numerics.peL a c) (Numerics.tr (Numerics.idxL a c) + Numerics.idxL b d) = AHL a c b d := by
  obtain ⟨_, a1, a2, a3⟩ := F.idxL a ha c hc
  --> left✝ : Numerics.idxL a c = Numerics.idxL c a
  --> a1 : Numerics.idxL a c < Numerics.npaL (Numerics.peL a c)
  --> a2 : Numerics.paL (Numerics.peL a c) (Numerics.idxL a c) = max a c
  --> a3 : Numerics.pbL (Numerics.peL a c) (Numerics.idxL a c) = min a c
  obtain ⟨_, _, b2, b3⟩ := F.idxL b hb d hd
  --> left✝¹ : Numerics.idxL b d = Numerics.idxL d b
  --> left✝ : Numerics.idxL b d < Numerics.npaL (Numerics.peL b d)
  --> b2 : Numerics.paL (Numerics.peL b d) (Numerics.idxL b d) = max b d
  --> b3 : Numerics.pbL (Numerics.peL b d) (Numerics.idxL b d) = min b d
  rw [h] at b2 b3
  --> b2 : Numerics.paL (Numerics.peL a c) (Numerics.idxL b d) = max b d
  --> b3 : Numerics.pbL (Numerics.peL a c) (Numerics.idxL b d) = min b d
  rw [Numerics.ERL, (ta_tr l).1, (ta_tr l).2, if_pos a1, a2, a3, b2, b3, AHL, if_pos l, mxn (Numerics.aoL _ _) (aoL_r _ _), mxn (Numerics.aoL · · b d) fun _ _ => aoL_l ..]
lemma rowL {a c b} (ha : a < Numerics.nL) (hc : c < Numerics.nL) (hb : b < Numerics.nL) (f : ℕ → ℝ) :
    ∑ k ∈ range (min (Numerics.cntL ((Numerics.peL a c + Numerics.parL b) % 2)) (Numerics.limL (Numerics.peL a c) (Numerics.idxL a c) b - Numerics.offL ((Numerics.peL a c + Numerics.parL b) % 2))),
      (if Numerics.idxL b (Numerics.offL ((Numerics.peL a c + Numerics.parL b) % 2) + k) ≤ Numerics.idxL a c then Numerics.ERL (Numerics.peL a c) (Numerics.tr (Numerics.idxL a c) + Numerics.idxL b (Numerics.offL ((Numerics.peL a c + Numerics.parL b) % 2) + k)) * f (Numerics.offL ((Numerics.peL a c + Numerics.parL b) % 2) + k) else 0) = ∑ d ∈ range Numerics.nL, f d * AHL a c b d := by
  have L := F.limL (Numerics.peL a c) (Nat.mod_lt _ two_pos) _ (F.idxL a ha c hc).2.1 b hb
  --> L : ∀ k < Numerics.cntL ((Numerics.peL a c + Numerics.parL b) % 2), Numerics.offL ((Numerics.peL a c + Numerics.parL b) % 2) + k < Numerics.limL (Numerics.peL a c) (Numerics.idxL a c) b ∨ Numerics.idxL a c < Numerics.idxL b (Numerics.offL ((Numerics.peL a c + Numerics.parL b) % 2) + k)
  obtain ⟨b1, b2⟩ := blkL F (Nat.mod_lt (Numerics.peL a c + Numerics.parL b) two_pos)
  --> b1 : Numerics.offL ((Numerics.peL a c + Numerics.parL b) % 2) + Numerics.cntL ((Numerics.peL a c + Numerics.parL b) % 2) ≤ Numerics.nL
  --> b2 : ∀ a_1 < Numerics.nL, Numerics.parL a_1 = (Numerics.peL a c + Numerics.parL b) % 2 ↔ Numerics.offL ((Numerics.peL a c + Numerics.parL b) % 2) ≤ a_1 ∧ a_1 < Numerics.offL ((Numerics.peL a c + Numerics.parL b) % 2) + Numerics.cntL ((Numerics.peL a c + Numerics.parL b) % 2)
  have b3 (d) (h : d < Numerics.nL) := (show Numerics.peL b d = Numerics.peL a c ↔ _ by have := parL_lt d; unfold Numerics.peL; omega).trans (b2 d h)
  --> b3 : ∀ d < Numerics.nL, Numerics.peL b d = Numerics.peL a c ↔ Numerics.offL ((Numerics.peL a c + Numerics.parL b) % 2) ≤ d ∧ d < Numerics.offL ((Numerics.peL a c + Numerics.parL b) % 2) + Numerics.cntL ((Numerics.peL a c + Numerics.parL b) % 2)
  generalize Numerics.offL _ = o at *; generalize Numerics.cntL _ = m at *; generalize Numerics.limL _ _ _ = t at *
  --> o m : ℕ;  b1 : o + m ≤ Numerics.nL
  --> b2 : ∀ a_1 < Numerics.nL, Numerics.parL a_1 = (Numerics.peL a c + Numerics.parL b) % 2 ↔ o ≤ a_1 ∧ a_1 < o + m
  --> b3 : ∀ d < Numerics.nL, Numerics.peL b d = Numerics.peL a c ↔ o ≤ d ∧ d < o + m;  t : ℕ
  --> L : ∀ k < m, o + k < t ∨ Numerics.idxL a c < Numerics.idxL b (o + k)
  --> ⊢ (∑ k ∈ range (min m (t - o)), if Numerics.idxL b (o + k) ≤ Numerics.idxL a c then Numerics.ERL (Numerics.peL a c) (Numerics.tr (Numerics.idxL a c) + Numerics.idxL b (o + k)) * f (o + k) else 0) = …
  rw [← window (n := Numerics.nL) (o := o) (c := min m (t - o)) (by omega) fun d hd n => ?_]
  --> ⊢ … = ∑ k ∈ range (min m (t - o)), f (o + k) * AHL a c b (o + k)
  · refine rcg fun k hk => ?_
    --> k : ℕ;  hk : k < min m (t - o)  ⊢ (if … then … else 0) = f (o + k) * AHL a c b (o + k)
    split_ifs with l
    --> l : Numerics.idxL b (o + k) ≤ Numerics.idxL a c  ⊢ … = f (o + k) * AHL a c b (o + k)
    · rw [ERL_eq F ha hc hb (by omega) ((b3 _ (by omega)).2 (by omega)) l, mul_comm]
    --> l : ¬Numerics.idxL b (o + k) ≤ Numerics.idxL a c  ⊢ 0 = f (o + k) * AHL a c b (o + k)
    · simp [AHL, l]
  --> d : ℕ;  hd : d < Numerics.nL;  n : ¬(o ≤ d ∧ d < o + min m (t - o))  ⊢ f d * AHL a c b d = 0
  · by_cases h : Numerics.peL b d = Numerics.peL a c
    --> h : Numerics.peL b d = Numerics.peL a c
    · have w := (b3 d hd).1 h
      --> w : o ≤ d ∧ d < o + m
      have := L (d - o) (by omega); rw [show o + (d - o) = d by omega] at this
      --> this : d < t ∨ Numerics.idxL a c < Numerics.idxL b d
      rw [AHL, if_neg (by omega)]; /-> ⊢ f d * (0 * Numerics.aoL a c b d) = 0 -/ simp
    --> h : ¬Numerics.peL b d = Numerics.peL a c
    · simp [AHL, aoL_z F ha hc hb hd h]
lemma RzL_eq (sy : ∀ p q i j, Numerics.zmL p q i j = Numerics.zmL q p j i) (p q) {i j} (hi : i < 5) (hj : j < 5) : Numerics.RzL p q i j = mm Numerics.nL (RR (Rad 4 0) eL) Numerics.zmL p q i j := by
  have lh {a b i j} (ha : a < Numerics.nL) (hb : b < Numerics.nL) (hi : i < 5) (hj : j < 5) : Numerics.LHL a b i j = ∑ c ∈ range Numerics.nL, ∑ d ∈ range Numerics.nL, Numerics.zaL i j c d * AHL a c b d := by
    rw [Numerics.LHL]; split_ifs with h
    --> h : Numerics.peL a b = (Numerics.poL i + Numerics.poL j) % 2
    --> ⊢ ∑ c ∈ range Numerics.nL, Numerics.LrL (Numerics.peL a c) (Numerics.idxL a c) b i j c = …
    · exact rcg fun c hc => rowL F ha hc hb _
    --> h : ¬Numerics.peL a b = (Numerics.poL i + Numerics.poL j) % 2
    --> ⊢ 0 = ∑ c ∈ range Numerics.nL, ∑ d ∈ range Numerics.nL, Numerics.zaL i j c d * AHL a c b d
    · refine (sum_eq_zero fun c hc => sum_eq_zero fun d hd => ?_).symm
      --> c : ℕ;  hc : c ∈ range Numerics.nL;  d : ℕ;  hd : d ∈ range Numerics.nL
      --> ⊢ Numerics.zaL i j c d * AHL a c b d = 0
      rw [mem_range] at hc hd
      --> hc : c < Numerics.nL;  hd : d < Numerics.nL  ⊢ (fun d => Numerics.zaL i j c d * AHL a c b d) d = 0
      rcases F.zaL i hi j hj c hc d hd with z | z
      --> z : Numerics.peL c d = (Numerics.poL i + Numerics.poL j) % 2
      · simp [AHL, aoL_z F ha hc hb hd (by unfold Numerics.peL at *; /-> h : ¬(Numerics.parL a + Numerics.parL b) % 2 = (Numerics.poL i + Numerics.poL j) % 2;  z : (Numerics.parL c + Numerics.parL d) % 2 = (Numerics.poL i + Numerics.poL j) % 2  ⊢ (Numerics.parL b + Numerics.parL d) % 2 ≠ (Numerics.parL a + Numerics.parL c) % 2 -/ omega)]
      --> z : Numerics.zaL i j c d = 0
      · simp [z]
  have zs (c d) : Numerics.zaL j i d c = Numerics.zaL i j c d := by simp only [Numerics.zaL, Numerics.zhL, Numerics.ztL, sy _ _ j i]; /-> ⊢ ∑ x ∈ range Numerics.nL, Numerics.CL x d * ∑ x_1 ∈ range Numerics.nL, Numerics.CL x_1 c * Numerics.zmL x_1 x i j = ∑ p ∈ range Numerics.nL, Numerics.CL p c * ∑ q ∈ range Numerics.nL, Numerics.CL q d * Numerics.zmL p q i j -/ reorder
  have lf {a b} (ha : a < Numerics.nL) (hb : b < Numerics.nL) : Numerics.LFL i j a b = ∑ c ∈ range Numerics.nL, ∑ d ∈ range Numerics.nL, Numerics.zaL i j c d * Numerics.aoL a c b d := by
    rw [Numerics.LFL, lh hb ha hj hi, sum_comm, lh ha hb hi hj]; simp only [zs, AHL_sum]; /-> ⊢ ∑ c ∈ range Numerics.nL, ∑ d ∈ range Numerics.nL, Numerics.zaL i j c d * AHL a c b d + ∑ x ∈ range Numerics.nL, ∑ x_1 ∈ range Numerics.nL, Numerics.zaL i j x x_1 * AHL b x_1 a x = ∑ x ∈ range Numerics.nL, ∑ x_1 ∈ range Numerics.nL, Numerics.zaL i j x x_1 * (AHL a x b x_1 + AHL b x_1 a x) -/ spread
  rw [Numerics.RzL, bsL F p (Numerics.LQL i j q)]; simp only [Numerics.LQL, bsL F q (Numerics.LFL i j _)]
  --> ⊢ ∑ x ∈ range Numerics.nL, Numerics.CL p x * ∑ a ∈ range Numerics.nL, Numerics.CL q a * Numerics.LFL i j x a = …
  rw [rcg fun a ha => congrArg _ (rcg fun b hb => congrArg _ (lf ha hb))]
  --> ⊢ ∑ a ∈ range Numerics.nL, Numerics.CL p a * ∑ a_1 ∈ range Numerics.nL, Numerics.CL q a_1 * ∑ c ∈ range Numerics.nL, ∑ d ∈ range Numerics.nL, Numerics.zaL i j c d * Numerics.aoL a c a_1 d = …
  simp only [mm, RRL_eq, xf, Numerics.zaL, Numerics.zhL, Numerics.ztL, mul_sum, sum_mul]; rw [pull6, pull6]; sumperm
end
end BH
end

/-! ## GO -/
noncomputable section
open Finset MeasureTheory
namespace BH
lemma mkx {a b : ℝ} (ha : 0 ≤ a) (hb : 0 ≤ b) (X Y x) : gs a X x * gs b Y x = Numerics.mk a X b Y * gs (a + b) (Numerics.mx a X b Y) x := by
  unfold Numerics.mk Numerics.mx; split_ifs with z
  --> z : a + b = 0  ⊢ gs a X x * gs b Y x = 1 * gs (a + b) 0 x
  · obtain ⟨rfl, rfl⟩ : a = 0 ∧ b = 0 := ⟨by linarith, by linarith⟩
    --> ⊢ gs 0 X x * gs 0 Y x = 1 * gs (0 + 0) 0 x
    simp [gs]
  --> z : ¬a + b = 0
  --> ⊢ gs a X x * gs b Y x = Numerics.gau (a * b / (a + b)) X Y * gs (a + b) ((a * X + b * Y) / (a + b)) x
  · exact gs_mul (lt_of_le_of_ne (by positivity) (Ne.symm z)) ..
def o2 (d u v : ℕ) (a X b Y : ℝ) := ∫ x, gs a X x * gs b Y x * ((SL d).f u 0 x * (SL d).f v 0 x)
lemma o2_eq {a b : ℝ} (ha : 0 ≤ a) (hb : 0 ≤ b) (d u v X Y) : Numerics.mk a X b Y * Numerics.o1L d (Numerics.ta (Numerics.pk u v)) 0 (Numerics.tb (Numerics.pk u v)) 0 (a + b) (Numerics.mx a X b Y) = o2 d u v a X b Y := by
  rw [o1L_pk _ _ _ (add_nonneg ha hb)]; /-> ⊢ Numerics.mk a X b Y * (SL d).o1 u 0 v 0 (a + b) (Numerics.mx a X b Y) = o2 d u v a X b Y -/ exact (int_cm _ fun x => by rw [mkx ha hb, mul_assoc]).symm
lemma o2_3 (p X q Y a b) : ip (fun x => ga p X x * gL a x) (fun x => ga q Y x * gL b x) = ∏ d : Fin 3, o2 d (Numerics.ixL a d) (Numerics.ixL b d) p (X d) q (Y d) := by
  simp only [o2]; rw [← sep_int]; /-> ⊢ … = ∫ (x : Space), sep (fun d x => gs p (X.ofLp d) x * gs q (Y.ofLp d) x * ((SL ↑d).f (Numerics.ixL a ↑d) 0 x * (SL ↑d).f (Numerics.ixL b ↑d) 0 x)) x -/ exact icg fun x => by simp only [ga_sep, gL, G3, sep, prod_mul_distrib, Pi.zero_apply]; /-> x : Space  ⊢ ((∏ x_1, gs p (X.ofLp x_1) (x.ofLp x_1)) * ∏ x_1, (SL ↑x_1).f (Numerics.ixL a ↑x_1) 0 (x.ofLp x_1)) * ((∏ x_1, gs q (Y.ofLp x_1) (x.ofLp x_1)) * ∏ x_1, (SL ↑x_1).f (Numerics.ixL b ↑x_1) 0 (x.ofLp x_1)) = ((∏ x_1, gs p (X.ofLp x_1) (x.ofLp x_1)) * ∏ x_1, gs q (Y.ofLp x_1) (x.ofLp x_1)) * ((∏ x_1, (SL ↑x_1).f (Numerics.ixL a ↑x_1) 0 (x.ofLp x_1)) * ∏ x_1, (SL ↑x_1).f (Numerics.ixL b ↑x_1) 0 (x.ofLp x_1)) -/ ring
lemma O0_eq {L m} (h : m < Numerics.nt L) (d a b) : Numerics.O0 L d (Numerics.upL a b d) m = (SL d).o1 (Numerics.ixL a d) 0 (Numerics.ixL b d) 0 (Numerics.tA L m) (Numerics.pos (Numerics.tI L m d)) := (if_pos h).trans (o1L_pk _ _ _ (tA_pos ..) _)
lemma GM_eq (L a b) : vp (GSum L) (gL a) (gL b) = Numerics.GM L a b := by
  rw [GSum, vp_lin (tG_bc L) (bgL a) (bgL b)]; refine rcg fun m h => ?_
  --> m : ℕ;  h : m < Numerics.nt L
  --> ⊢ Numerics.tc L m * vp (tG L m) (gL a) (gL b) = Numerics.tc L m * (Numerics.O0 L 0 (Numerics.upL a b 0) m * Numerics.O0 L 1 (Numerics.upL a b 1) m * Numerics.O0 L 2 (Numerics.upL a b 2) m)
  simp [O0_eq h, tG, gL, G3_vp, Fin.prod_univ_three, pt3_ap]
def lap (a : ℕ) (x : Space) := ∑ d, G3 SL Numerics.ixL (dj 2 d) a x
lemma lap_bi (a) : BI (lap a) := BI.sum _ fun _ => G3_bi ..
lemma ip_lap (i a b) : ip (G3 SL Numerics.ixL i a) (lap b) = Numerics.SL a b (i 0) (i 1) (i 2) := by
  unfold lap; rw [ip_sum (G3_bi ..) fun _ => (G3_bi ..).bc]
  --> ⊢ ∑ i_1, ip (G3 SL Numerics.ixL i a) (G3 SL Numerics.ixL (dj 2 i_1) b) = Numerics.SL a b (i 0) (i 1) (i 2)
  simp [G3_ip, Fin.sum_univ_three, Fin.prod_univ_three, dj, Numerics.SL, Numerics.OE, OL_eq]
lemma WL_eq (F : FF) (a b) : vp (GSum 0) (gL a) (lap b) = Numerics.WL a b := by
  rw [GSum, vp_lin (tG_bc 0) (bgL a) (lap_bi b)]; refine rcg fun m h => congrArg _ ?_
  --> m : ℕ;  h : m < Numerics.nt 0  ⊢ (long)
  have o (d) (hd : d < 3) (u v) : Numerics.O2 d u v (Numerics.wi d m) = (SL d).o1 u 0 v 2 (Numerics.tA 0 m) (Numerics.pos (Numerics.tI 0 m d)) := by
    obtain ⟨p, q, r, _⟩ := F.wrep d hd m h
    --> p : Numerics.wi d m < Numerics.nw1 d
    --> q : Numerics.tA 0 (Numerics.wrep d (Numerics.wi d m)) = Numerics.tA 0 m
    --> r : Numerics.tI 0 (Numerics.wrep d (Numerics.wi d m)) d = Numerics.tI 0 m d
    --> right✝ : Numerics.tw d (Numerics.wrep d (Numerics.wi d m)) = Numerics.tw d m
    rw [Numerics.O2, if_pos p, Numerics.tX, q, r, o1L_eq _ _ _ _ _ (tA_pos ..)]
  refine ((HI.sum univ fun d => hvp (tG_bc 0 m) (bgL a) (G3_bi SL Numerics.ixL (dj 2 d) b)).eq fun x => by simp only [lap, mul_sum]).trans ?_
  simp [O0_eq h, o, tG, gL, G3_vp, Fin.prod_univ_three, Fin.sum_univ_three, dj, pt3_ap]
lemma ParB (F : FF) {a} (h : a < Numerics.nBL) : (SL 2).Par (Numerics.ixL a 2) (Numerics.pB a) := fun x => by
  --> ⊢ (SL 2).f (Numerics.ixL a 2) 0 (-x) = (-1) ^ Numerics.pB a * (SL 2).f (Numerics.ixL a 2) 0 x
  simp only [Sys.f, SL, add_zero]
  rcases F.mir.1 a h with ⟨n, c, l⟩ | ⟨n, r, c, o⟩
  --> n : Numerics.fnL 2 (Numerics.ixL a 2) = 1
  --> c : Numerics.cxL 2 (Numerics.fcL 2 (Numerics.ixL a 2) 0) = 0
  --> l : Numerics.flL 2 (Numerics.ixL a 2) % 2 = Numerics.pB a  ⊢ (long)
  · simp only [n, sum_range_one, Hm_neg, c, ← l, ← neg_one_pow_eq_pow_mod_two, neg_zero]; ring
  --> n : Numerics.fnL 2 (Numerics.ixL a 2) = 2
  --> r : Numerics.rcaL 2 (Numerics.fcL 2 (Numerics.ixL a 2) 1) = Numerics.rcaL 2 (Numerics.fcL 2 (Numerics.ixL a 2) 0)
  --> c : Numerics.cxL 2 (Numerics.fcL 2 (Numerics.ixL a 2) 1) = -Numerics.cxL 2 (Numerics.fcL 2 (Numerics.ixL a 2) 0)
  --> o : Numerics.foL 2 (Numerics.ixL a 2) 1 = Numerics.sgn (Numerics.flL 2 (Numerics.ixL a 2)) * Numerics.sgn (Numerics.pB a) * Numerics.foL 2 (Numerics.ixL a 2) 0
  --> ⊢ (long)
  · simp only [n, sum_range_succ, sum_range_zero, Hm_neg, Numerics.caL, r, c, o, Numerics.sgn, neg_neg]
    rcases neg_one_pow_eq_or ℝ (Numerics.pB a) with e | e <;> rcases neg_one_pow_eq_or ℝ (Numerics.flL 2 (Numerics.ixL a 2)) with f | f <;> rw [e, f] <;> ring
lemma WW_z (F : FF) {a b} (h : a < Numerics.nBL ∧ b < Numerics.nBL ∧ (Numerics.pB a + Numerics.pB b) % 2 = 1) :
    ∑ m ∈ range (Numerics.nt 0), ∑ l ∈ range (Numerics.nt 0), Numerics.tc 0 m * Numerics.tc 0 l * ip (fun x => tG 0 m x * gL a x) (fun x => tG 0 l x * gL b x) = 0 := by
  have s {f g : ℕ → ℝ} (e : ∀ m < Numerics.nt 0, f (Numerics.mir m) = -g m) : ∑ m ∈ range (Numerics.nt 0), f m = -∑ m ∈ range (Numerics.nt 0), g m := by
    have k (m) (h : m ∈ range (Numerics.nt 0)) := F.mir.2 m (mem_range.1 h)
    --> k : ∀ m ∈ range (Numerics.nt 0), Numerics.mir m < Numerics.nt 0 ∧ Numerics.mir (Numerics.mir m) = m ∧ Numerics.tc 0 (Numerics.mir m) = Numerics.tc 0 m ∧ Numerics.tA 0 (Numerics.mir m) = Numerics.tA 0 m ∧ Numerics.tI 0 (Numerics.mir m) 0 = Numerics.tI 0 m 0 ∧ Numerics.tI 0 (Numerics.mir m) 1 = Numerics.tI 0 m 1 ∧ Numerics.tI 0 (Numerics.mir m) 2 + Numerics.tI 0 m 2 = 200000
    rw [← sum_neg_distrib]
    --> ⊢ ∑ m ∈ range (Numerics.nt 0), f m = ∑ x ∈ range (Numerics.nt 0), -g x
    exact (sum_nbij' Numerics.mir Numerics.mir (fun m h => mem_range.2 (k m h).1) (fun m h => mem_range.2 (k m h).1) (fun m h => (k m h).2.1) (fun m h => (k m h).2.1) fun m h => (e m (mem_range.1 h)).symm).symm
  refine self_eq_neg.1 (s fun m hm => s fun l hl => ?_)
  --> m : ℕ;  hm : m < Numerics.nt 0;  l : ℕ;  hl : l < Numerics.nt 0
  --> ⊢ (Numerics.tc 0 (Numerics.mir m) * Numerics.tc 0 (Numerics.mir l) * ip (fun x => tG 0 (Numerics.mir m) x * gL a x) fun x => tG 0 (Numerics.mir l) x * gL b x) = -(Numerics.tc 0 m * Numerics.tc 0 l * …)
  have z {m} (h : m < Numerics.nt 0) : Numerics.pos (Numerics.tI 0 (Numerics.mir m) 2) = -Numerics.pos (Numerics.tI 0 m 2) := by
    have := congrArg (Nat.cast (R := ℝ)) (F.mir.2 m h).2.2.2.2.2.2; push_cast at this; unfold Numerics.pos; /-> this : ↑(Numerics.tI 0 (Numerics.mir m) 2) + ↑(Numerics.tI 0 m 2) = 200000  ⊢ (↑(Numerics.tI 0 (Numerics.mir m) 2) - 100000) / 1000 = -((↑(Numerics.tI 0 m 2) - 100000) / 1000) -/ linarith
  have o (p X q Y) : o2 2 (Numerics.ixL a 2) (Numerics.ixL b 2) p (-X) q (-Y) = (-1) ^ (Numerics.pB a + Numerics.pB b) * o2 2 (Numerics.ixL a 2) (Numerics.ixL b 2) p X q Y := by
    nth_rw 1 [o2, ← integral_neg_eq_self]; /-> ⊢ ∫ (x : ℝ), gs p (-X) (-x) * gs q (-Y) (-x) * ((SL 2).f (Numerics.ixL a 2) 0 (-x) * (SL 2).f (Numerics.ixL b 2) 0 (-x)) = … -/ exact int_cm _ fun y => by rw [ParB F h.1, ParB F h.2.1]; simp only [gs]; /-> y : ℝ  ⊢ Real.exp (-p * (-y - -X) ^ 2) * Real.exp (-q * (-y - -Y) ^ 2) * ((-1) ^ Numerics.pB a * (SL 2).f (Numerics.ixL a 2) 0 y * ((-1) ^ Numerics.pB b * (SL 2).f (Numerics.ixL b 2) 0 y)) = … * (Real.exp (-p * (y - X) ^ 2) * Real.exp (-q * (y - Y) ^ 2) * ((SL 2).f (Numerics.ixL a 2) 0 y * (SL 2).f (Numerics.ixL b 2) 0 y)) -/ ring_nf
  rw [(Nat.odd_iff.2 h.2.2).neg_one_pow] at o
  --> o : ∀ (p X q Y : ℝ), … = -1 * …
  simp only [tG, o2_3, Fin.prod_univ_three, pt3_ap, Fin.val_zero, Fin.val_one, Fin.val_two, (F.mir.2 m hm).2.2, (F.mir.2 l hl).2.2, z hm, z hl, o]; ring
lemma WW_eq (F : FF) (a b) : Numerics.WW (Numerics.pk a b) = ip (fun x => GSum 0 x * gL a x) fun x => GSum 0 x * gL b x := by
  refine Eq.trans ?_ (unpk (fun a b => ip (fun x => GSum 0 x * gL a x) fun x => GSum 0 x * gL b x) (fun _ _ => ip_comm ..) a b)
  --> ⊢ Numerics.WW (Numerics.pk a b) = ip (fun x => GSum 0 x * gL (Numerics.ta (Numerics.pk a b)) x) fun x => GSum 0 x * gL (Numerics.tb (Numerics.pk a b)) x
  rw [Numerics.WW]; generalize Numerics.ta (Numerics.pk a b) = a'; generalize Numerics.tb (Numerics.pk a b) = b'
  --> a' b' : ℕ
  --> ⊢ (if a' < Numerics.nBL ∧ b' < Numerics.nBL ∧ (Numerics.pB a' + Numerics.pB b') % 2 = 1 then 0 else Numerics.WWf a' b') = ip (fun x => GSum 0 x * gL a' x) fun x => GSum 0 x * gL b' x
  have e (a) : (fun x => GSum 0 x * gL a x) = lin (range (Numerics.nt 0)) (Numerics.tc 0) fun m x => tG 0 m x * gL a x := by ext; simp only [GSum, lin]; /-> x✝ : Space  ⊢ (∑ i ∈ range (Numerics.nt 0), Numerics.tc 0 i * tG 0 i x✝) * gL a x✝ = ∑ x ∈ range (Numerics.nt 0), Numerics.tc 0 x * (tG 0 x x✝ * gL a x✝) -/ reorder
  simp only [Numerics.WWf]
  --> ⊢ (if … then 0 else ∑ m ∈ range (Numerics.nt 0), (2 * ∑ l ∈ range m, Numerics.W3 (Numerics.upL a' b' 0) (Numerics.upL a' b' 1) (Numerics.upL a' b' 2) m l + Numerics.W3 (Numerics.upL a' b' 0) (Numerics.upL a' b' 1) (Numerics.upL a' b' 2) m m)) = …
  rw [e, e, lin_lin (fun m => (tG_bc 0 m).bi (bgL _)) fun m => (tG_bc 0 m).bi (bgL _)]
  --> ⊢ … = ∑ a ∈ range (Numerics.nt 0), ∑ b ∈ range (Numerics.nt 0), Numerics.tc 0 a * Numerics.tc 0 b * ip (fun x => tG 0 a x * gL a' x) fun x => tG 0 b x * gL b' x
  split_ifs with z
  --> z : a' < Numerics.nBL ∧ b' < Numerics.nBL ∧ (Numerics.pB a' + Numerics.pB b') % 2 = 1
  --> ⊢ 0 = ∑ a ∈ range (Numerics.nt 0), ∑ b ∈ range (Numerics.nt 0), Numerics.tc 0 a * Numerics.tc 0 b * ip (fun x => tG 0 a x * gL a' x) fun x => tG 0 b x * gL b' x
  · exact (WW_z F z).symm
  --> z : ¬(a' < Numerics.nBL ∧ b' < Numerics.nBL ∧ (Numerics.pB a' + Numerics.pB b') % 2 = 1)
  --> ⊢ ∑ m ∈ range (Numerics.nt 0), (2 * ∑ l ∈ range m, Numerics.W3 (Numerics.upL a' b' 0) (Numerics.upL a' b' 1) (Numerics.upL a' b' 2) m l + Numerics.W3 (Numerics.upL a' b' 0) (Numerics.upL a' b' 1) (Numerics.upL a' b' 2) m m) = ∑ a ∈ range (Numerics.nt 0), ∑ b ∈ range (Numerics.nt 0), Numerics.tc 0 a * Numerics.tc 0 b * ip (fun x => tG 0 a x * gL a' x) fun x => tG 0 b x * gL b' x
  rw [tri_sum fun m _ l _ => by simp only [Numerics.W3, Numerics.wp, Numerics.pk, max_comm (Numerics.wi _ m), min_comm (Numerics.wi _ m)]]
  --> ⊢ ∑ a ∈ range (Numerics.nt 0), ∑ b ∈ range (Numerics.nt 0), Numerics.W3 (Numerics.upL a' b' 0) (Numerics.upL a' b' 1) (Numerics.upL a' b' 2) a b = …
  refine rcg fun m hm => rcg fun l hl => ?_
  --> m : ℕ;  hm : m < Numerics.nt 0;  l : ℕ;  hl : l < Numerics.nt 0
  --> ⊢ Numerics.W3 (Numerics.upL a' b' 0) (Numerics.upL a' b' 1) (Numerics.upL a' b' 2) m l = Numerics.tc 0 m * Numerics.tc 0 l * ip (fun x => tG 0 m x * gL a' x) fun x => tG 0 l x * gL b' x
  have w (d) (hd : d < 3) : Numerics.W1 d (Numerics.upL a' b' d) (Numerics.wp m l d) = Numerics.tw d m * Numerics.tw d l * o2 d (Numerics.ixL a' d) (Numerics.ixL b' d) (Numerics.tA 0 m) (Numerics.pos (Numerics.tI 0 m d)) (Numerics.tA 0 l) (Numerics.pos (Numerics.tI 0 l d)) := by
    rw [Numerics.W1, Numerics.wk, mul_assoc, Numerics.upL, Numerics.wa, Numerics.wx, o2_eq (tA_pos ..) (tA_pos ..), Numerics.wp,
      unpk (fun m l => Numerics.tw d (Numerics.wrep d m) * Numerics.tw d (Numerics.wrep d l) * o2 d _ _ (Numerics.tA 0 (Numerics.wrep d m)) (Numerics.tX 0 (Numerics.wrep d m) d) (Numerics.tA 0 (Numerics.wrep d l)) (Numerics.tX 0 (Numerics.wrep d l) d)) fun _ _ => congrArg₂ _ (mul_comm _ _) (icg fun _ => by ring)]
    --> ⊢ Numerics.tw d (Numerics.wrep d (Numerics.wi d m)) * Numerics.tw d (Numerics.wrep d (Numerics.wi d l)) * o2 d (Numerics.ixL a' d) (Numerics.ixL b' d) (Numerics.tA 0 (Numerics.wrep d (Numerics.wi d m))) (Numerics.tX 0 (Numerics.wrep d (Numerics.wi d m)) d) (Numerics.tA 0 (Numerics.wrep d (Numerics.wi d l))) (Numerics.tX 0 (Numerics.wrep d (Numerics.wi d l)) d) = …
    simp only [Numerics.tX, (F.wrep d hd m hm).2, (F.wrep d hd l hl).2]
  simp [Numerics.W3, Numerics.W1x, Numerics.W1y, Numerics.W1z, w, tG, o2_3, Fin.prod_univ_three, pt3_ap, Numerics.tw]; ring
def Ag (a : ℕ) (x : Space) := GSum 0 x * gL a x - Numerics.kap * lap a x
lemma Ag_bi (a) : BI (Ag a) := ((GSum_bc 0).bi (bgL a)).sub ((lap_bi a).cm _)
lemma AM_eq (a b) : ip (gL a) (Ag b) = Numerics.AM a b := by
  refine (((hvp (GSum_bc 0) (bgL a) (bgL b)).sub ((hip (bgL a).bc (lap_bi b)).cm Numerics.kap)).eq fun x => by rw [Ag]; ring).trans ?_
  --> ⊢ vp (GSum 0) (gL a) (gL b) - Numerics.kap * ip (gL a) (lap b) = Numerics.AM a b
  rw [GM_eq, gL, ip_lap]; /-> ⊢ Numerics.GM 0 a b - Numerics.kap * Numerics.SL a b (0 0) (0 1) (0 2) = Numerics.AM a b -/ rfl
lemma A2_eq (F : FF) (a b) : ip (Ag a) (Ag b) = Numerics.A2 a b := by
  have W := GSum_bc 0
  --> W : BC (GSum 0)
  refine (((((hip (W.bi (bgL a)).bc (W.bi (bgL b))).sub ((hvp W (bgL a) (lap_bi b)).cm Numerics.kap)).sub ((hvp W (bgL b) (lap_bi a)).cm Numerics.kap)).add ((HI.sum univ fun d => hip (G3_bi SL Numerics.ixL (dj 2 d) a).bc (lap_bi b)).cm (Numerics.kap * Numerics.kap))).eq fun x => by rw [Ag, Ag, ← sum_mul, ← lap]; ring).trans ?_
  --> ⊢ (ip (fun x => GSum 0 x * gL a x) fun x => GSum 0 x * gL b x) - Numerics.kap * vp (GSum 0) (gL a) (lap b) - Numerics.kap * vp (GSum 0) (gL b) (lap a) + Numerics.kap * Numerics.kap * ∑ i, ip (G3 SL Numerics.ixL (dj 2 i) a) (lap b) = Numerics.A2 a b
  rw [← WW_eq F, WL_eq F, WL_eq F]; /-> ⊢ Numerics.WW (Numerics.pk a b) - Numerics.kap * Numerics.WL a b - Numerics.kap * Numerics.WL b a + … = Numerics.A2 a b -/ simp [Numerics.A2, ip_lap, Fin.sum_univ_three, dj]
def dF (k : ℕ) := lin (range Numerics.nBL) (Numerics.Dm k) gL
lemma dF_bi (k) : BI (dF k) := by unfold dF; /-> ⊢ BI (lin (range Numerics.nBL) (Numerics.Dm k) gL) -/ exact BI.lin bgL
lemma dF_e (F : FF) {k} (h : k < Numerics.nL) : dF k = eL k := by ext; /-> x✝ : Space  ⊢ dF k x✝ = eL k x✝ -/ simp only [dF, eL, lin, Numerics.Dm, h, if_true, ite_mul, zero_mul, sum_lt F.le.2.2.2.1]
lemma dd_eq (k l) : ip (dF k) (dF l) = Numerics.dd k l := by simp only [dF, ip_ll bgL bgL, ← SSL_eq]; /-> ⊢ ∑ x ∈ range Numerics.nBL, Numerics.Dm k x * ∑ x_1 ∈ range Numerics.nBL, Numerics.Dm l x_1 * Numerics.SSL x x_1 = Numerics.dd k l -/ rfl
lemma Gx_eq (k a) : vp (GSum 2) (bP k) (gL a) = Numerics.Gx k a := by
  rw [GSum, vp_lin (tG_bc 2) (bP_bi k) (bgL a)]; refine scg fun t _ => congrArg _ ?_
  --> t : ℕ;  x✝ : t ∈ range (Numerics.nt 2)
  --> ⊢ vp (tG 2 t) (bP k) (gL a) = Numerics.B1 k 0 (Numerics.ixL a 0) t * Numerics.B1 k 1 (Numerics.ixL a 1) t * Numerics.B1 k 2 (Numerics.ixL a 2) t
  have e (d u) : Numerics.B1 k d u t = ∫ x, gs (Numerics.tA 2 t) (Numerics.pos (Numerics.tI 2 t d)) x * (gs (Numerics.bA k) (Numerics.pos (Numerics.gI (Numerics.oP + k) d)) x * (SL d).f u 0 x) := by
    have p := add_nonneg (tA_pos 2 t) (bA_pos k).le
    --> p : 0 ≤ Numerics.tA 2 t + Numerics.bA k
    simp only [← mul_assoc, mkx (tA_pos 2 t) (bA_pos k).le]; simp only [mul_assoc, integral_const_mul]
    --> ⊢ Numerics.B1 k d u t = Numerics.mk (Numerics.tA 2 t) (Numerics.pos (Numerics.tI 2 t d)) (Numerics.bA k) … * ∫ (a : ℝ), gs (Numerics.tA 2 t + Numerics.bA k) (Numerics.mx (Numerics.tA 2 t) (Numerics.pos (Numerics.tI 2 t d)) (Numerics.bA k) (Numerics.pos (Numerics.gI (Numerics.oP + k) d))) a * (SL d).f u 0 a
    refine congrArg _ (Eq.trans ?_ (ip_lin (gs_bc p _) fun r => Hm_bi _ ((SL d).pos _) _).symm)
    --> ⊢ ∑ r ∈ range (Numerics.fnL d u), Numerics.foL d u r * Numerics.cvf (Numerics.flL d u) (Numerics.caL d (Numerics.fcL d u r)) (Numerics.cxL d (Numerics.fcL d u r)) (Numerics.tA 2 t + Numerics.bA k) (Numerics.bx k d t) = ∑ i ∈ range ((SL d).fn u), (SL d).fo u i * ip (gs (Numerics.tA 2 t + Numerics.bA k) …) (Hm ((SL d).fl u + 0) ((SL d).ca ((SL d).fc u i)) ((SL d).cx ((SL d).fc u i)))
    refine scg fun r _ => congrArg _ ?_
    --> r : ℕ;  x✝ : r ∈ range (Numerics.fnL d u)
    --> ⊢ … = ip … (Hm ((SL d).fl u + 0) ((SL d).ca ((SL d).fc u r)) ((SL d).cx ((SL d).fc u r)))
    rw [ip, conv0 _ ((SL d).pos _) p]; simp only [Numerics.cvf, hp_eq]; rfl
  simp only [tG, bP, ga_sep, gL, G3, vp_sep, Fin.prod_univ_three, e]; rfl
lemma Gb_eq (k l) : vp (GSum 2) (bP k) (bP l) = Numerics.Gb (Numerics.pk k l) := by
  rw [← unpk (fun k l => vp (GSum 2) (bP k) (bP l)) (fun _ _ => vp_comm ..), Numerics.Gb]; generalize Numerics.ta (Numerics.pk k l) = a; generalize Numerics.tb (Numerics.pk k l) = b
  --> a b : ℕ  ⊢ vp (GSum 2) (bP a) (bP b) = Numerics.Gbf a b
  rw [GSum, vp_lin (tG_bc 2) (bP_bi _) (bP_bi _)]; simp only [Numerics.Gbf]; rw [mul_sum (range (Numerics.nt 2))]; sstep
  --> x✝ : x✝¹ ∈ range (Numerics.nt 2)  ⊢ (long)
  rw [tG, bP, bP, ga3 (tA_pos ..) (bA_pos _) (bA_pos _), mul_left_comm]
  simp only [ga, ds, sum_range (n := 3), Fin.sum_univ_three]; rfl
lemma crude (F : FF) (w w') (h : H1 w w') : 0 ≤ Numerics.kap * (∫ x, gr w' x) + vp (GSum 0) w w - 5 * vp (GSum 1) w w + ∑ j ∈ range Numerics.npen, ip (lin (range Numerics.nD) (Numerics.Pm j) dF) w ^ 2 := by
  have e (j) : lin (range Numerics.nD) (Numerics.Pm j) dF = lin (range Numerics.nBL) (Numerics.PB j) gL := by ext; simp only [lin, dF, Numerics.PB]; /-> x✝ : Space  ⊢ ∑ i ∈ range Numerics.nD, Numerics.Pm j i * ∑ i_1 ∈ range Numerics.nBL, Numerics.Dm i i_1 * gL i_1 x✝ = ∑ i ∈ range Numerics.nBL, (∑ k ∈ range Numerics.nD, Numerics.Pm j k * Numerics.Dm k i) * gL i x✝ -/ reorder
  have := birman (p := fun j => lin (range Numerics.nBL) (Numerics.PB j) gL) bP_bi (fun _ => BI.lin bgL) (Qf_bc F) (GSum_bc 2) h.b (fun x => (grid F x).2) Numerics.nP Numerics.npen (fun k => Numerics.gp (Numerics.oP + k) * (Numerics.bA k / √(Real.pi / Numerics.bA k) ^ 3)) Numerics.XB (by
    have a (k j) : vp (GSum 2) (bP k) (lin (range Numerics.nBL) (Numerics.PB j) gL) = Numerics.Gbp k j := by
      simp only [Numerics.Gbp, ← Gx_eq]; /-> ⊢ … = ∑ x ∈ range Numerics.nBL, Numerics.PB j x * vp (GSum 2) (bP k) (gL x) -/ exact (HI.sum _ fun a => (hvp (GSum_bc 2) (bP_bi k) (bgL a)).cm _).eq fun x => by simp only [lin]; /-> x : Space  ⊢ GSum 2 x * (bP k x * ∑ i ∈ range Numerics.nBL, Numerics.PB j i * gL i x) = ∑ i ∈ range Numerics.nBL, Numerics.PB j i * (GSum 2 x * (bP k x * gL i x)) -/ reorder
    simp only [a, vp_ll (GSum_bc 2) bgL bgL, GM_eq, Gb_eq, ← de_eq, ← div_eq_mul_inv]; exact F.bs)
  --> this : ∑ k ∈ range Numerics.nP, Numerics.gp (Numerics.oP + k) * (Numerics.bA k / √(Real.pi / Numerics.bA k) ^ 3) * ip (bP k) w ^ 2 ≤ vp Qf w w + ∑ j ∈ range Numerics.npen, ip (lin (range Numerics.nBL) (Numerics.PB j) gL) w ^ 2
  simp only [e]; /-> ⊢ 0 ≤ … + ∑ x ∈ range Numerics.npen, ip (lin (range Numerics.nBL) (Numerics.PB x) gL) w ^ 2 -/ linarith [crude0 F h]
lemma form1 (F : FF) {u u'} (h : H1 u u') : dot2 Numerics.nD Numerics.Form1 (fun p q => ip (dF q) u * ip (dF p) u) ≤ Numerics.kap * (∫ x, gr u' x) + vp (GSum 0) u u - vp (GSum 1) u u + Numerics.del1 * ip u u := by
  have := lehm (y := fun k => lin (range Numerics.nBL) (Numerics.YY k) gL) (Ay := fun k => lin (range Numerics.nBL) (Numerics.YY k) Ag) (y'' := fun k d => lin (range Numerics.nBL) (Numerics.YY k) (G3 SL Numerics.ixL (dj 2 d)))
    (fun k => H1.lin (G3_h1 SL Numerics.ixL) _ _) (fun _ _ => BI.lin (G3_bi _ _ _)) (fun k d => LD.lin (G3_ld SL Numerics.ixL 1 d) _ _) (GSum_bc 0) (GSum_bc 1)
    (fun x => by rw [D_eq F]; /-> x : Space  ⊢ 0 ≤ NS 1 x -/ exact sum_nonneg fun A _ => sum_nonneg fun k hk => mul_nonneg (F.pos.2.2.2.2.2.2.1 _ (ty_lt A) k (mem_range.1 hk)) (ga_pos ..).le)
    (fun k x => by simp only [lin, Ag, lap]; spread; termwise) dF_bi h Numerics.nD Numerics.npen Numerics.Z1 Numerics.Pm F.pos.2.1 (crude F)
  refine le_of_eq_of_le ?_ this; congr 1; ext k l
  --> k l : ℕ  ⊢ (long)
  have a (k j) : ip (lin (range Numerics.nBL) (Numerics.YY k) Ag) (dF j) = Numerics.dA j k := by rw [ip_comm, dF, ip_ll bgL Ag_bi]; simp only [AM_eq]; /-> ⊢ ∑ x ∈ range Numerics.nBL, Numerics.Dm j x * ∑ x_1 ∈ range Numerics.nBL, Numerics.YY k x_1 * Numerics.AM x x_1 = Numerics.dA j k -/ rfl
  have b (k j) : ip (dF j) (lin (range Numerics.nBL) (Numerics.YY k) gL) = Numerics.yd k j := by rw [ip_comm, dF, ip_ll bgL bgL]; simp only [← SSL_eq]; /-> ⊢ ∑ x ∈ range Numerics.nBL, Numerics.YY k x * ∑ x_1 ∈ range Numerics.nBL, Numerics.Dm j x_1 * Numerics.SSL x x_1 = Numerics.yd k j -/ rfl
  simp only [a, b, dd_eq]; rw [ip_comm _ (lin _ _ gL), ip_ll bgL Ag_bi, ip_ll Ag_bi Ag_bi, vp_ll (GSum_bc 1) bgL bgL]; simp only [AM_eq, A2_eq F, GM_eq]; rfl
lemma form2 (F : FF) {u} (h : BI u) : dot2 Numerics.nL Numerics.Form2 (fun p q => ip (eL q) u * ip (eL p) u) ≤ Numerics.del2 * ip u u + ∑ a ∈ range Numerics.nK, dot2 Numerics.nL (Numerics.Am a) fun p q => ip (eL q) u * ip (fun y => fK a y * eL p y) u := by
  have B (t : ℕ × ℕ) := (fK_bc t.1).bi (bgL t.2)
  --> B : ∀ (t : ℕ × ℕ), BI fun x => fK t.1 x * gL t.2 x
  let x k := lin (range Numerics.nK ×ˢ range Numerics.nL) (fun t => Numerics.CA t.1 k t.2) fun t y => fK t.1 y * gL t.2 y
  have := resid (x := x) (fun _ => BI.lin B) beL h Numerics.nL Numerics.Z2 F.pos.2.2.1
  --> this : (dot2 Numerics.nL (fun k l => 2 * Numerics.Z2 k l - (ip (x k) (x l) - ∑ j ∈ range Numerics.nL, Numerics.Z2 l j * (2 * ip (x k) (eL j) - ∑ i ∈ range Numerics.nL, Numerics.Z2 k i * ip (eL i) (eL j))) / Numerics.del2) fun p q => ip (eL q) u * ip (eL p) u) ≤ Numerics.del2 * ip u u + 2 * ∑ k ∈ range Numerics.nL, ip (eL k) u * ip (x k) u
  refine le_of_eq_of_le ?_ (this.trans_eq (congrArg _ ?_))
  --> ⊢ … = dot2 Numerics.nL (fun k l => 2 * Numerics.Z2 k l - (ip (x k) (x l) - ∑ j ∈ range Numerics.nL, Numerics.Z2 l j * (2 * ip (x k) (eL j) - ∑ i ∈ range Numerics.nL, Numerics.Z2 k i * ip (eL i) (eL j))) / Numerics.del2) fun p q => ip (eL q) u * ip (eL p) u
  · congr 1; ext k l
    --> k l : ℕ  ⊢ Numerics.Form2 k l = …
    have a (k j) : ip (x k) (eL j) = Numerics.dx j k := by
      rw [ip_comm, eL, ip_ll bgL B]; refine scg fun a _ => congrArg _ ((sum_product ..).trans (scg fun e _ => scg fun b _ => congrArg _ ?_))
      --> a : ℕ;  x✝² : a ∈ range Numerics.nL;  e : ℕ;  x✝¹ : e ∈ range Numerics.nK;  b : ℕ
      --> x✝ : b ∈ range Numerics.nL  ⊢ (ip (gL a) fun x => fK (e, b).1 x * gL (e, b).2 x) = Numerics.FG a e b
      refine (((hvp (ga_bc (ka_pos e) (pt3 (Numerics.kI e))) (bgL a) (bgL b)).cm (Numerics.kc e)).eq fun x => by simp only [fK]; ring).trans ?_
      --> ⊢ Numerics.kc e * vp (ga (Numerics.ka e) (pt3 (Numerics.kI e))) (gL a) (gL b) = Numerics.FG a e b
      simp only [Numerics.FG, Numerics.F1, Numerics.upL, o1L_pk _ _ _ (ka_pos e), gL, G3_vp, Fin.prod_univ_three]; rfl
    have f (c a e b) : ip (fun y => fK c y * gL a y) (fun y => fK e y * gL b y) = Numerics.FF c a e b := by
      simp only [fK, mul_assoc]; rw [cm_ip, ip_cm, o2_3, ← mul_assoc]
      --> ⊢ Numerics.kc c * Numerics.kc e * ∏ d, o2 (↑d) (Numerics.ixL a ↑d) (Numerics.ixL b ↑d) (Numerics.ka c) ((pt3 (Numerics.kI c)).ofLp d) (Numerics.ka e) ((pt3 (Numerics.kI e)).ofLp d) = Numerics.FF c a e b
      simp only [Numerics.FF, Numerics.F2, Numerics.upL, o2_eq (ka_pos c) (ka_pos e), Fin.prod_univ_three]; rfl
    have b : ip (x k) (x l) = Numerics.xx k l := by
      rw [ip_ll B B]; simp only [sum_product, f]; refine scg fun c _ => scg fun a _ => congrArg _ ?_
      --> c : ℕ;  x✝¹ : c ∈ range Numerics.nK;  a : ℕ;  x✝ : a ∈ range Numerics.nL
      --> ⊢ ∑ x ∈ range Numerics.nK, ∑ x_1 ∈ range Numerics.nL, Numerics.CA x l x_1 * Numerics.FF c a x x_1 = Numerics.FX c a l
      rw [Numerics.FX]; split_ifs with z; rfl; /-> z : ¬l < Numerics.MP  ⊢ ∑ x ∈ range Numerics.nK, ∑ x_1 ∈ range Numerics.nL, Numerics.CA x l x_1 * Numerics.FF c a x x_1 = 0 -/ simp [Numerics.CA, z]
    simp only [a, b]
    --> ⊢ Numerics.Form2 k l = 2 * Numerics.Z2 k l - (Numerics.xx k l - ∑ x ∈ range Numerics.nL, Numerics.Z2 l x * (2 * Numerics.dx x k - ∑ i ∈ range Numerics.nL, Numerics.Z2 k i * ip (eL i) (eL x))) / Numerics.del2
    rw [rcg fun j hj => by rw [rcg fun i hi => by rw [← dF_e F hi, ← dF_e F hj, dd_eq]]]; /-> ⊢ Numerics.Form2 k l = 2 * Numerics.Z2 k l - (Numerics.xx k l - ∑ a ∈ range Numerics.nL, Numerics.Z2 l a * (2 * Numerics.dx a k - ∑ a_1 ∈ range Numerics.nL, Numerics.Z2 k a_1 * Numerics.dd a_1 a)) / Numerics.del2 -/ rfl
  --> ⊢ 2 * ∑ k ∈ range Numerics.nL, ip (eL k) u * ip (x k) u = …
  · have B (t : ℕ × ℕ) := (fK_bc t.1).bi (beL t.2)
    --> B : ∀ (t : ℕ × ℕ), BI fun x => fK t.1 x * eL t.2 x
    have c (c q a) : Numerics.CA c q a = ∑ p ∈ range Numerics.nL, Numerics.Am c p q / 2 * Numerics.CL p a := by rw [Numerics.CA]; split_ifs with z; rfl; /-> z : ¬q < Numerics.MP  ⊢ 0 = ∑ p ∈ range Numerics.nL, Numerics.Am c p q / 2 * Numerics.CL p a -/ simp [Numerics.Am, z]
    have e (k) : x k = lin (range Numerics.nK ×ˢ range Numerics.nL) (fun t => Numerics.Am t.1 t.2 k / 2) fun t y => fK t.1 y * eL t.2 y := by
      ext; simp only [x, lin, eL, c, sum_product]; /-> x✝ : Space  ⊢ ∑ x ∈ range Numerics.nK, ∑ x_1 ∈ range Numerics.nL, (∑ x_2 ∈ range Numerics.nL, Numerics.Am x x_2 k / 2 * Numerics.CL x_2 x_1) * (fK x x✝ * gL x_1 x✝) = ∑ x ∈ range Numerics.nK, ∑ x_1 ∈ range Numerics.nL, Numerics.Am x x_1 k / 2 * (fK x x✝ * ∑ x ∈ range Numerics.nL, Numerics.CL x_1 x * gL x x✝) -/ reorder
    simp only [e, lin_ip h.bc B, sum_product, dot2]; /-> ⊢ 2 * ∑ x ∈ range Numerics.nL, ip (eL x) u * ∑ x_1 ∈ range Numerics.nK, ∑ x_2 ∈ range Numerics.nL, Numerics.Am x_1 x_2 x / 2 * ip (fun x => fK x_1 x * eL x_2 x) u = ∑ a ∈ range Numerics.nK, ∑ x ∈ range Numerics.nL, ∑ x_1 ∈ range Numerics.nL, Numerics.Am a x x_1 * (ip (eL x_1) u * ip (fun y => fK a y * eL x y) u) -/ reorder
def Nf (A : ℕ) (x : Space) := (Numerics.ZT (Numerics.ty A))⁻¹ * (Numerics.cw (Numerics.ty A) - Rad 0 (Numerics.ty A) (Rn A) x + Rad 1 (Numerics.ty A) (Rn A) x)
lemma Nf_bc (A) : BC (Nf A) := (((BC.const _).sub (Rad_bc ..)).add (Rad_bc ..)).cm _
lemma one_body (F : FF) (u u') (h : H1 u u') : dot2 Numerics.nL Numerics.HT (fun p q => ip (eL q) u * ip (eL p) u) ≤ (1 / 2 - 44 * Numerics.eta) * (∫ x, gr u' x) + ip (fun x => u x * u x) (fun x => vK x - Numerics.mu - ∑ A ∈ range 7, Zn A * Nf A x)
    + ∑ a ∈ range Numerics.nK, dot2 Numerics.nL (Numerics.Am a) fun p q => ip (eL q) u * ip (fun y => fK a y * eL p y) u := by
  have a : 0 ≤ dot2 Numerics.nD (fun k l => Numerics.Form1 k l + cut2 Numerics.nL Numerics.nL (fun k l => Numerics.Form2 k l - Numerics.HT k l) k l) fun p q => ip (dF q) u * ip (dF p) u :=
    (F.one fun k => ip (dF k) u).trans_eq (by simp only [dot2, cut2]; sumperm)
  have e (H) : dot2 Numerics.nL H (fun p q => ip (dF q) u * ip (dF p) u) = dot2 Numerics.nL H (fun p q => ip (eL q) u * ip (eL p) u) := rcg fun p hp => rcg fun q hq => by simp only [dF_e F hp, dF_e F hq]
  rw [d2_add, dot2_cut F.le.2.2.1, e, d2_sub] at a
  --> a : 0 ≤ (dot2 Numerics.nD Numerics.Form1 …) + ((dot2 Numerics.nL Numerics.Form2 fun p q => ip (eL q) u * ip (eL p) u) - dot2 Numerics.nL Numerics.HT fun p q => ip (eL q) u * ip (eL p) u)
  have b : ip (fun x => u x * u x) (fun x => vK x - Numerics.mu - ∑ A ∈ range 7, Zn A * Nf A x) = _ := (((hvp (GSum_bc 0) h.b h.b).sub (hvp (GSum_bc 1) h.b h.b)).add ((hip h.b.bc h.b).cm (Numerics.del1 + Numerics.del2))).eq fun x => by
    --> x : Space
    --> ⊢ (fun x => u x * u x) x * (fun x => …) x = GSum 0 x * (u x * u x) - GSum 1 x * (u x * u x) + (Numerics.del1 + Numerics.del2) * (u x * u x)
    dsimp only; rw [rcg fun A l => by rw [Nf, ← Zn_eq l, mul_inv_cancel_left₀ (Zn_pos l).ne']]
    --> ⊢ u x * u x * (vK x - Numerics.mu - ∑ a ∈ range 7, (Numerics.cw (Numerics.ty a) - Rad 0 (Numerics.ty a) (Rn a) x + Rad 1 (Numerics.ty a) (Rn a) x)) = …
    simp only [W_eq F, D_eq F, NS, Numerics.mu, sum_add_distrib, sum_sub_distrib]; ring
  --> b : (ip (fun x => u x * u x) fun x => vK x - Numerics.mu - ∑ A ∈ range 7, Zn A * Nf A x) = vp (GSum 0) u u - vp (GSum 1) u u + (Numerics.del1 + Numerics.del2) * ip u u
  rw [b]; have := form1 F h; rw [Numerics.kap] at this; /-> this : (dot2 Numerics.nD Numerics.Form1 fun p q => ip (dF q) u * ip (dF p) u) ≤ ((1 / 2 - 44 * Numerics.eta) * ∫ (x : Space), gr u' x) + vp (GSum 0) u u - vp (GSum 1) u u + Numerics.del1 * ip u u  ⊢ … ≤ … + (vp (GSum 0) u u - vp (GSum 1) u u + (Numerics.del1 + Numerics.del2) * ip u u) + … -/ linarith [form2 F h.b]
end BH
end

/-! ## GT -/
noncomputable section
open Finset MeasureTheory
namespace BH
local notation "VLL" => RR (Rad 4 0) eL
lemma xf_sym {n} (C) {X : T2} (h : ∀ a < n, ∀ b < n, X a b = X b a) (p q) : xf n C X p q = xf n C X q p := by
  simp only [xf, mul_sum]; rw [sum_comm]; /-> ⊢ ∑ y ∈ range n, ∑ x ∈ range n, C p x * (C q y * X x y) = ∑ x ∈ range n, ∑ i ∈ range n, C q x * (C p i * X x i) -/ exact rcg fun a ha => rcg fun b hb => by rw [h a ha b hb]; /-> a : ℕ;  ha : a < n;  b : ℕ;  hb : b < n  ⊢ C p b * (C q a * X b a) = C q a * (C p b * X b a) -/ ring
lemma VP_eq (F : FF) : Numerics.VP = VLL := by
  have h1 {a c} (ha : a < Numerics.nL) (hc : c < Numerics.nL) (q s) : Numerics.Hf (Numerics.peL a c) (Numerics.idxL a c) (Numerics.pk q s) = xf Numerics.nL Numerics.CL (AHL a c) q s := by
    rw [← unpk (xf _ _ _) (xf_sym _ fun b hb d hd => by rw [AHL, AHL, aoL_r, (F.idxL b hb d hd).1]), Numerics.Hf]
    --> ⊢ Numerics.Hq (Numerics.peL a c) (Numerics.idxL a c) (Numerics.ta (Numerics.pk q s)) (Numerics.tb (Numerics.pk q s)) = xf Numerics.nL Numerics.CL (AHL a c) (Numerics.ta (Numerics.pk q s)) (Numerics.tb (Numerics.pk q s))
    generalize Numerics.ta (Numerics.pk q s) = u; generalize Numerics.tb (Numerics.pk q s) = v
    --> u v : ℕ
    --> ⊢ Numerics.Hq (Numerics.peL a c) (Numerics.idxL a c) u v = xf Numerics.nL Numerics.CL (AHL a c) u v
    simp only [Numerics.Hq]; split_ifs with e
    --> e : (Numerics.peL a c + Numerics.poL v) % 2 = Numerics.poL u % 2
    --> ⊢ ∑ k ∈ range (Numerics.cntL (Numerics.poL u % 2)), Numerics.CL u (Numerics.offL (Numerics.poL u % 2) + k) * Numerics.Qt (Numerics.peL a c) (Numerics.idxL a c) v k = …
    · rw [xf, ← bsL F u]; refine rcg fun k hk => congrArg _ ?_
      --> k : ℕ;  hk : k < Numerics.cntL (Numerics.poL u % 2)
      --> ⊢ … = ∑ b ∈ range Numerics.nL, Numerics.CL v b * AHL a c (Numerics.offL (Numerics.poL u % 2) + k) b
      rw [Numerics.Qt, e, if_pos ⟨(F.idxL a ha c hc).2.1, hk⟩]
      --> ⊢ Numerics.Qr (Numerics.peL a c) (Numerics.idxL a c) … v = ∑ b ∈ range Numerics.nL, Numerics.CL v b * AHL a c (Numerics.offL (Numerics.poL u % 2) + k) b
      exact rowL F ha hc (by have := (blkL F (Nat.mod_lt (Numerics.poL u) two_pos)).1; omega) _
    --> e : ¬(Numerics.peL a c + Numerics.poL v) % 2 = Numerics.poL u % 2
    --> ⊢ 0 = xf Numerics.nL Numerics.CL (AHL a c) u v
    · simp only [xf, mul_sum]; refine (sum_eq_zero fun b hb => sum_eq_zero fun d hd => ?_).symm
      --> b : ℕ;  hb : b ∈ range Numerics.nL;  d : ℕ;  hd : d ∈ range Numerics.nL
      --> ⊢ Numerics.CL u b * (Numerics.CL v d * AHL a c b d) = 0
      unfold Numerics.CL; split_ifs <;> try simp only [zero_mul, mul_zero]
      --> h✝¹ : Numerics.parL b = Numerics.poL u % 2;  h✝ : Numerics.parL d = Numerics.poL v % 2
      --> ⊢ Numerics.CxL u b * (Numerics.CxL v d * AHL a c b d) = 0
      simp [AHL, aoL_z F ha hc (mem_range.1 hb) (mem_range.1 hd) (by unfold Numerics.peL at *; /-> e : ¬((Numerics.parL a + Numerics.parL c) % 2 + Numerics.poL v) % 2 = Numerics.poL u % 2  ⊢ (Numerics.parL b + Numerics.parL d) % 2 ≠ (Numerics.parL a + Numerics.parL c) % 2 -/ omega)]
  have h2 (p q r s) : Numerics.T4 (Numerics.pk q s) (Numerics.pk p r) = xf Numerics.nL Numerics.CL (fun a c => xf Numerics.nL Numerics.CL (AHL a c) q s) p r := by
    rw [← unpk (xf _ _ _) (xf_sym _ fun a ha c hc => by simp only [xf, AHL, aoL_l a c, (F.idxL a ha c hc).1]), Numerics.T4, Numerics.T4f, bsL F _ (Numerics.T3 · _ _)]
    --> ⊢ ∑ a ∈ range Numerics.nL, Numerics.CL (Numerics.ta (Numerics.pk p r)) a * Numerics.T3 a (Numerics.pk q s) (Numerics.tb (Numerics.pk p r)) = xf Numerics.nL Numerics.CL … (Numerics.ta (Numerics.pk p r)) (Numerics.tb (Numerics.pk p r))
    exact rcg fun a ha => congrArg _ ((bsL F _ fun c => Numerics.Hf (Numerics.peL a c) (Numerics.idxL a c) _).trans (rcg fun c hc => congrArg _ (h1 ha hc q s)))
  ext p q r s; rw [Numerics.VP, h2, h2, RRL_eq]; simp only [xf, AHL_sum]; spread; /-> p q r s : ℕ  ⊢ (long) -/ termwise
lemma zz_eq : zz Numerics.mQ Numerics.Ah Numerics.sd = Numerics.zz := rfl
lemma zm_eq : zo Numerics.MP Numerics.zz = Numerics.zmL := rfl
lemma zm_sw (p q i j) : Numerics.zmL p q i j = Numerics.zmL q p j i := by simp only [Numerics.zmL, Numerics.zz, and_comm, add_comm]
lemma Xs_eq : cXs Numerics.mQ Numerics.sd = Numerics.Xs := by
  ext j q l r; rw [Numerics.Xs]; split_ifs with h
  --> j q l r : ℕ;  h : r ≤ q  ⊢ cXs Numerics.mQ Numerics.sd j q l r = Numerics.Xsh j q l r
  · exact (if_pos h).symm
  --> j q l r : ℕ;  h : ¬r ≤ q  ⊢ cXs Numerics.mQ Numerics.sd j q l r = Numerics.Xsh l r j q
  · rw [Numerics.Xsh, if_pos (by omega)]; simp only [cXs, Numerics.Xsf, Numerics.sA]; /-> ⊢ (∑ a ∈ range Numerics.mQ, ∑ i ∈ range 5, (2 * Numerics.sd a q i j - Numerics.sd a q j i) * (2 * Numerics.sd a r i l - Numerics.sd a r l i)) / 2 = (∑ a ∈ range Numerics.mQ, ∑ i ∈ range 5, (2 * Numerics.sd a r i l - Numerics.sd a r l i) * (2 * Numerics.sd a q i j - Numerics.sd a q j i)) / 2 -/ reorder
lemma Xt_eq : cXt Numerics.mQ Numerics.sd = Numerics.Xt := by
  ext j q l r; rw [Numerics.Xt]; split_ifs with h
  --> j q l r : ℕ;  h : r ≤ q  ⊢ cXt Numerics.mQ Numerics.sd j q l r = Numerics.Xth j q l r
  · exact (if_pos h).symm
  --> j q l r : ℕ;  h : ¬r ≤ q  ⊢ cXt Numerics.mQ Numerics.sd j q l r = Numerics.Xth l r j q
  · rw [Numerics.Xth, if_pos (by omega)]; simp only [cXt, Numerics.Xtf, Numerics.sB]; /-> ⊢ (∑ a ∈ range Numerics.mQ, ∑ i ∈ range 5, Numerics.sd a q j i * Numerics.sd a r l i) / 2 = (∑ a ∈ range Numerics.mQ, ∑ i ∈ range 5, Numerics.sd a r l i * Numerics.sd a q j i) / 2 -/ reorder
lemma NN_eq (F : FF) {a b c d} (ha : a < Numerics.MP) (hb : b < Numerics.MP) (hc : c < Numerics.MP) (hd : d < Numerics.MP) :
    Numerics.NN a b c d = mm Numerics.MP VLL Numerics.PZ a b c d + cut4 Numerics.nL Numerics.nL 5 5 (mm Numerics.nL VLL Numerics.zmL) a b c d - dl a c * dl b d := by
  rw [Numerics.NN, de_eq]; refine csub (cadd ?_ ?_) rfl
  --> ⊢ (if Numerics.p2 a b = Numerics.p2 c d then ∑ t ∈ range (Numerics.nl (Numerics.p2 c d)), Numerics.Vl a b t * Numerics.Pl c d t else 0) = …
  · rw [← VP_eq F, mm]; split_ifs with e
    --> e : Numerics.p2 a b = Numerics.p2 c d
    --> ⊢ … = ∑ a_1 ∈ range Numerics.MP, ∑ b_1 ∈ range Numerics.MP, Numerics.VP a b a_1 b_1 * Numerics.PZ a_1 b_1 c d
    · rw [← sum_dm]; simp only [Numerics.Vl, Numerics.Pl, e]
      --> ⊢ ∑ t ∈ …, Numerics.VP a b (Numerics.il (Numerics.p2 c d) t / Numerics.MP) (Numerics.il (Numerics.p2 c d) t % Numerics.MP) * Numerics.PZ (Numerics.il (Numerics.p2 c d) t / Numerics.MP) (Numerics.il (Numerics.p2 c d) t % Numerics.MP) c d = ∑ k ∈ range (Numerics.MP * Numerics.MP), Numerics.VP a b (k / Numerics.MP) (k % Numerics.MP) * Numerics.PZ (k / Numerics.MP) (k % Numerics.MP) c d
      have i := F.il.1 (Numerics.p2 c d) (Nat.mod_lt _ two_pos)
      --> i : ∀ t < Numerics.nl (Numerics.p2 c d), Numerics.il (Numerics.p2 c d) t < Numerics.MP * Numerics.MP ∧ Numerics.ik (Numerics.il (Numerics.p2 c d) t) = t
      refine sum_of_injOn (Numerics.il (Numerics.p2 c d)) (fun s hs t ht h => by rw [← (i s (mem_range.1 hs)).2, h, (i t (mem_range.1 ht)).2]) (fun t ht => mem_range.2 (i t (mem_range.1 ht)).1) (fun k hk n => ?_) fun _ _ => rfl
      --> k : ℕ;  hk : k ∈ range (Numerics.MP * Numerics.MP)
      --> n : k ∉ Numerics.il (Numerics.p2 c d) '' ↑(range (Numerics.nl (Numerics.p2 c d)))
      --> ⊢ Numerics.VP a b (k / Numerics.MP) (k % Numerics.MP) * Numerics.PZ (k / Numerics.MP) (k % Numerics.MP) c d = 0
      rw [mem_range] at hk
      --> hk : k < Numerics.MP * Numerics.MP
      rcases (F.PZ _ (Nat.div_lt_of_lt_mul hk) _ (Nat.mod_lt k (by omega)) c hc d hd).2 with z | z
      --> z : Numerics.p2 (k / Numerics.MP) (k % Numerics.MP) = Numerics.p2 c d
      · have := F.il.2 k hk; rw [z] at this; /-> this : Numerics.ik k < Numerics.nl (Numerics.p2 c d) ∧ Numerics.il (Numerics.p2 c d) (Numerics.ik k) = k -/ exact (n ⟨_, mem_range.2 this.1, this.2⟩).elim
      --> z : Numerics.PZ (k / Numerics.MP) (k % Numerics.MP) c d = 0 ∧ Numerics.VP (k / Numerics.MP) (k % Numerics.MP) c d = 0
      · rw [z.1, mul_zero]
    --> e : ¬Numerics.p2 a b = Numerics.p2 c d
    --> ⊢ 0 = ∑ a_1 ∈ range Numerics.MP, ∑ b_1 ∈ range Numerics.MP, Numerics.VP a b a_1 b_1 * Numerics.PZ a_1 b_1 c d
    · refine (sum_eq_zero fun p hp => sum_eq_zero fun q hq => ?_).symm
      --> p : ℕ;  hp : p ∈ range Numerics.MP;  q : ℕ;  hq : q ∈ range Numerics.MP
      --> ⊢ Numerics.VP a b p q * Numerics.PZ p q c d = 0
      rw [mem_range] at hp hq; dsimp only
      --> hp : p < Numerics.MP;  hq : q < Numerics.MP
      rcases (F.PZ a ha b hb p hp q hq).2 with z | z
      --> z : Numerics.p2 a b = Numerics.p2 p q
      · rw [((F.PZ p hp q hq c hc d hd).2.resolve_left (z ▸ e)).1, mul_zero]
      --> z : Numerics.PZ a b p q = 0 ∧ Numerics.VP a b p q = 0
      · rw [z.2, zero_mul]
  --> ⊢ (if a < Numerics.nL then if b < Numerics.nL then if c < 5 then if d < 5 then Numerics.RzL a b c d else 0 else 0 else 0 else 0) = …
  · simp +contextual only [cut4, RzL_eq F zm_sw]
lemma frob_eq (F : FF) : ∑ a ∈ range Numerics.MP, ∑ b ∈ range Numerics.MP, ∑ c ∈ range Numerics.MP, ∑ d ∈ range Numerics.MP, (mm Numerics.MP VLL Numerics.PZ a b c d + cut4 Numerics.nL Numerics.nL 5 5 (mm Numerics.nL VLL Numerics.zmL) a b c d - dl a c * dl b d) ^ 2
    = ∑ a ∈ range Numerics.MP, (2 * ∑ b ∈ range a, Numerics.NR a b + Numerics.NR a a) := by
  rw [← tri_sum fun a ha b hb => ?_]
  --> ⊢ ∑ a ∈ range Numerics.MP, (2 * ∑ b ∈ range a, … + ∑ c ∈ range Numerics.MP, ∑ d ∈ range Numerics.MP, (mm Numerics.MP VLL Numerics.PZ a a c d + cut4 Numerics.nL Numerics.nL 5 5 (mm Numerics.nL VLL Numerics.zmL) a a c d - dl a c * dl a d) ^ 2) = …
  · have e {a b} (ha : a < Numerics.MP) (l : b ≤ a) : Numerics.NR a b = _ := (if_pos l).trans (rcg fun c hc => rcg fun d hd => congrArg (· ^ 2) (NN_eq F ha (l.trans_lt ha) hc hd))
    --> e : ∀ {a b : ℕ}, a < Numerics.MP → b ≤ a → Numerics.NR a b = ∑ a_1 ∈ range Numerics.MP, ∑ a_2 ∈ range Numerics.MP, (mm Numerics.MP VLL Numerics.PZ a b a_1 a_2 + cut4 Numerics.nL Numerics.nL 5 5 (mm Numerics.nL VLL Numerics.zmL) a b a_1 a_2 - dl a a_1 * dl b a_2) ^ 2
    exact rcg fun a ha => cadd (congrArg _ (rcg fun b l => (e ha l.le).symm)) (e ha le_rfl).symm
  --> a : ℕ;  ha : a < Numerics.MP;  b : ℕ;  hb : b < Numerics.MP
  --> ⊢ … = ∑ c ∈ range Numerics.MP, ∑ d ∈ range Numerics.MP, (mm Numerics.MP VLL Numerics.PZ b a c d + cut4 Numerics.nL Numerics.nL 5 5 (mm Numerics.nL VLL Numerics.zmL) b a c d - dl b c * dl a d) ^ 2
  · rw [sum_comm]; refine rcg fun c hc => rcg fun d hd => congrArg (· ^ 2) (csub (cadd ?_ ?_) (mul_comm ..))
    --> c : ℕ;  hc : c < Numerics.MP;  d : ℕ;  hd : d < Numerics.MP
    --> ⊢ mm Numerics.MP VLL Numerics.PZ a b d c = mm Numerics.MP VLL Numerics.PZ b a c d
    · rw [mm, sum_comm]; /-> ⊢ ∑ y ∈ range Numerics.MP, ∑ x ∈ range Numerics.MP, VLL a b x y * Numerics.PZ x y d c = … -/ exact rcg fun p hp => rcg fun q hq => by rw [RRL_sw, (F.PZ p hp q hq c hc d hd).1]
    --> c : ℕ;  hc : c < Numerics.MP;  d : ℕ;  hd : d < Numerics.MP
    --> ⊢ cut4 Numerics.nL Numerics.nL 5 5 (mm Numerics.nL VLL Numerics.zmL) a b d c = …
    · have : mm Numerics.nL VLL Numerics.zmL a b d c = mm Numerics.nL VLL Numerics.zmL b a c d := by rw [mm, sum_comm]; /-> ⊢ ∑ y ∈ range Numerics.nL, ∑ x ∈ range Numerics.nL, VLL a b x y * Numerics.zmL x y d c = … -/ exact rcg fun p _ => rcg fun q _ => by rw [RRL_sw, zm_sw]
      simp only [cut4, this]; /-> ⊢ (if a < Numerics.nL then if b < Numerics.nL then if d < 5 then if c < 5 then mm Numerics.nL VLL Numerics.zmL b a c d else 0 else 0 else 0 else 0) = if b < Numerics.nL then if a < Numerics.nL then if c < 5 then if d < 5 then mm Numerics.nL VLL Numerics.zmL b a c d else 0 else 0 else 0 else 0 -/ split_ifs <;> rfl
set_option maxHeartbeats 2000000 in
theorem lower_bound (F : FF) (ψ) (st : (molecule 10 5 nuclei).IsState ψ) : Numerics.lower ≤ (molecule 10 5 nuclei).energy ψ := by
  obtain ⟨s, c, pa, n1⟩ := st
  --> s : ContDiff ℝ (↑⊤) ψ;  c : HasCompactSupport ψ;  pa : (molecule 10 5 nuclei).Allowed ψ
  --> n1 : ∫ (x : Fin 10 → Space), ψ x ^ 2 = 1
  simp only [sq] at n1
  --> n1 : ∫ (x : Fin 10 → Space), ψ x * ψ x = 1
  obtain ⟨h5, hM, _, _, l0, e0⟩ := F.le
  --> h5 : 5 ≤ Numerics.MP;  hM : Numerics.MP ≤ Numerics.nL;  left✝¹ : Numerics.nL ≤ Numerics.nD
  --> left✝ : Numerics.nL ≤ Numerics.nBL;  l0 : 0 ≤ Numerics.lam;  e0 : 0 ≤ Numerics.epsP
  have km (c e) : Numerics.Km c e = if Numerics.kt c = Numerics.kt e then fK c (pt3 (Numerics.kI e)) else 0 := by simp only [Numerics.Km, sum_range]; /-> ⊢ (if Numerics.kt c = Numerics.kt e then Numerics.kc c * Real.exp (-Numerics.ka c * ∑ i, (Numerics.pos (Numerics.kI e ↑i) - Numerics.pos (Numerics.kI c ↑i)) ^ 2) else 0) = … -/ rfl
  have C := cont_lo (m := Numerics.nK) (K := fun y x => Rad 4 1 y x - Numerics.eps) (c0 := Numerics.cK - 20 * Numerics.mu) (Km := Numerics.Km) (b := fun c => ∑ e ∈ range Numerics.nK, (Numerics.Km c e + Numerics.Km e c) * Numerics.qq e / 2) (v := fun x => vK x - Numerics.mu) ⟨s, c⟩ n1 (onL F) fK_bc Nf_bc (vK_bc.sub (BC.const Numerics.mu)) (Rad_bc2 4 0) (fun i j => (Rad_bc2 4 1 i j).sub (BC.const _)) F.pos.1
    (fun A hA x => by
      --> A : ℕ;  hA : A < 7;  x : Space  ⊢ 1 / ‖x - Rn A‖ ≤ Nf A x + Numerics.eta * (ds (Rn A) x)⁻¹
      obtain ⟨j, a, b, c, d⟩ := radial F (Rn A) x
      --> j : ℕ;  a : j < Numerics.NJ + 1;  b : Numerics.rr j ≤ ‖x - Rn A‖
      --> c : x ≠ Rn A → Numerics.iv j ≤ 1 / ‖x - Rn A‖
      --> d : ∀ (L T : ℕ), Numerics.rlo L T j ≤ Rad L T (Rn A) x ∧ Rad L T (Rn A) x ≤ Numerics.rhi L T j
      have k := one_of ((F.rads j a).2.2 _ (ty_lt A)).1
      --> k : 0 ≤ (Numerics.cw (Numerics.ty A) - Numerics.rhi 0 (Numerics.ty A) j + Numerics.rlo 1 (Numerics.ty A) j) / Numerics.ZT (Numerics.ty A) ∧ 1 ≤ Numerics.rr j * ((Numerics.cw (Numerics.ty A) - Numerics.rhi 0 (Numerics.ty A) j + Numerics.rlo 1 (Numerics.ty A) j) / Numerics.ZT (Numerics.ty A)) + Numerics.eta * Numerics.iv j
      refine coul_up F.pos.1 b c k.1 k.2 ?_
      --> ⊢ (Numerics.cw (Numerics.ty A) - Numerics.rhi 0 (Numerics.ty A) j + Numerics.rlo 1 (Numerics.ty A) j) / Numerics.ZT (Numerics.ty A) ≤ Nf A x
      rw [div_eq_inv_mul]; /-> ⊢ (Numerics.ZT (Numerics.ty A))⁻¹ * … ≤ Nf A x -/ exact mul_le_mul_of_nonneg_left (by linarith only [(d 0 (Numerics.ty A)).2, (d 1 (Numerics.ty A)).1]) (inv_nonneg.2 (Zn_eq hA ▸ (Zn_pos hA).le)))
    (fun x y n => by
      --> x y : Space;  n : x ≠ y
      --> ⊢ 0 < Rad 4 0 y x ∧ Rad 4 1 y x - Numerics.eps + (Rad 4 0 y x)⁻¹ ≤ 1 / ‖x - y‖
      obtain ⟨j, a, _, c, d⟩ := radial F y x
      --> j : ℕ;  a : j < Numerics.NJ + 1;  left✝ : Numerics.rr j ≤ ‖x - y‖
      --> c : x ≠ y → Numerics.iv j ≤ 1 / ‖x - y‖
      --> d : ∀ (L T : ℕ), Numerics.rlo L T j ≤ Rad L T y x ∧ Rad L T y x ≤ Numerics.rhi L T j
      obtain ⟨p, q, _⟩ := F.rads j a
      --> p : 0 < Numerics.rlo 4 0 j
      --> q : Numerics.rhi 4 1 j - Numerics.eps + 1 / Numerics.rlo 4 0 j ≤ Numerics.iv j
      --> right✝ : ∀ T < 2, Numerics.cok ((Numerics.cw T - Numerics.rhi 0 T j + Numerics.rlo 1 T j) / Numerics.ZT T) j = 1 ∧ Numerics.rhi 2 T j - Numerics.er1 ≤ Numerics.rlo 0 T j - 5 * Numerics.rhi 1 T j + Numerics.rlo 6 T j ∧ Numerics.rhi 7 T j ≤ Numerics.rlo 3 T j + Numerics.er2
      exact ⟨p.trans_le (d 4 0).1, by rw [← one_div]; /-> ⊢ Rad 4 1 y x - Numerics.eps + 1 / Rad 4 0 y x ≤ 1 / ‖x - y‖ -/ linarith only [q, c n, (d 4 1).2, one_div_le_one_div_of_le p (d 4 0).1]⟩)
    (fun a p q => by unfold Numerics.Am; /-> a p q : ℕ  ⊢ (if p < Numerics.MP then if q < Numerics.MP then Numerics.A0 a p q - Numerics.A0 a q p else 0 else 0) = -if q < Numerics.MP then if p < Numerics.MP then Numerics.A0 a q p - Numerics.A0 a p q else 0 else 0 -/ split_ifs <;> ring)
    (fun x t y => by
      --> x : Conf;  t : ℝ;  y : ℕ → ℝ
      --> ⊢ 2 * ∑ a ∈ range Numerics.nK, (∑ j, fK a (x j) - ∑ e ∈ range Numerics.nK, (Numerics.Km a e + Numerics.Km e a) * Numerics.qq e / 2) * t * y a ≤ t * t * (∑ j, ∑ i ∈ univ.erase j, (Rad 4 1 (x j) (x i) - Numerics.eps) - 2 * ∑ i, (vK (x i) - Numerics.mu) + (Numerics.cK - 20 * Numerics.mu)) + ∑ a ∈ range Numerics.nK, ∑ c ∈ range Numerics.nK, Numerics.Km a c * (y a * y c)
      refine (kernel_pos F.pos.2.2.2.2.1 F.pos.2.2.2.2.2.1 (fun c => pt3 (Numerics.kI c)) (f := fK) (fun _ _ => rfl) km Numerics.qq Numerics.eps x t y).trans_eq ?_
      rw [sum_sub_distrib (f := fun i => vK (x i)), Fin.sum_const, nsmul_eq_mul]; simp only [Rad, RK, vK, lin, Numerics.cK]; push_cast; ring)
    (one_body F) (ZZ Numerics.nL Numerics.MP Numerics.PZ Numerics.zz)
  have xk : (fun p q r s => ∑ a ∈ range Numerics.nK, ∑ c ∈ range Numerics.nK, Numerics.Km a c * Numerics.Am a p q * Numerics.Am c r s) = cut4 Numerics.MP Numerics.MP Numerics.MP Numerics.MP Numerics.XK := by
    ext p q r s; unfold cut4; split_ifs with a b c d
    --> p q r s : ℕ;  a : p < Numerics.MP;  b : q < Numerics.MP;  c : r < Numerics.MP;  d : s < Numerics.MP
    --> ⊢ … = Numerics.XK p q r s
    · simp only [Numerics.XK, Numerics.KA]; /-> ⊢ … = ∑ c ∈ range Numerics.nK, Numerics.Am c p q * ∑ e ∈ range Numerics.nK, Numerics.Km c e * Numerics.Am e r s -/ reorder
    --> p q r s : ℕ;  a : p < Numerics.MP;  b : q < Numerics.MP;  c : r < Numerics.MP;  d : ¬s < Numerics.MP
    --> ⊢ ∑ a ∈ range Numerics.nK, ∑ c ∈ range Numerics.nK, Numerics.Km a c * Numerics.Am a p q * Numerics.Am c r s = 0
    · simp [Numerics.Am, d]
    --> p q r s : ℕ;  a : p < Numerics.MP;  b : q < Numerics.MP;  c : ¬r < Numerics.MP
    --> ⊢ ∑ a ∈ range Numerics.nK, ∑ c ∈ range Numerics.nK, Numerics.Km a c * Numerics.Am a p q * Numerics.Am c r s = 0
    · simp [Numerics.Am, c]
    --> p q r s : ℕ;  a : p < Numerics.MP;  b : ¬q < Numerics.MP
    --> ⊢ ∑ a ∈ range Numerics.nK, ∑ c ∈ range Numerics.nK, Numerics.Km a c * Numerics.Am a p q * Numerics.Am c r s = 0
    · simp [Numerics.Am, b]
    --> p q r s : ℕ;  a : ¬p < Numerics.MP
    --> ⊢ ∑ a ∈ range Numerics.nK, ∑ c ∈ range Numerics.nK, Numerics.Km a c * Numerics.Am a p q * Numerics.Am c r s = 0
    · simp [Numerics.Am, a]
  simp only [xk, d4, conS] at C
  have T := to_cont s.continuous c pa n1 (onL F) (E := -Numerics.cS) (H := fun p q => Numerics.HT p q - 1 / 2 * pt Numerics.nL (cut4 Numerics.MP Numerics.MP Numerics.MP Numerics.MP Numerics.XK) p q)
    (W := fun p q r s => ZZ Numerics.nL Numerics.MP Numerics.PZ Numerics.zz p q r s - 1 / 2 * mm Numerics.nL (tp (ZZ Numerics.nL Numerics.MP Numerics.PZ Numerics.zz)) (mm Numerics.nL VLL (ZZ Numerics.nL Numerics.MP Numerics.PZ Numerics.zz)) p q r s - 1 / 2 * cut4 Numerics.MP Numerics.MP Numerics.MP Numerics.MP Numerics.XK r p q s) fun K hK g G R => by
      --> K : ℕ;  hK : K ≥ Numerics.nL;  g : T2;  G : T4;  R : Rep K g G  ⊢ (long)
      have ys : Yc Numerics.MP Numerics.Ps (cXs Numerics.mQ Numerics.sd) Numerics.dq = Numerics.Ys := by rw [Xs_eq]; ext; rw [Numerics.Ys, de_eq]; /-> ⊢ Yc Numerics.MP Numerics.Ps Numerics.Xs Numerics.dq x✝³ x✝² x✝¹ x✝ = (if x✝³ < 5 then if x✝² < Numerics.MP then if x✝¹ < 5 then if x✝ < Numerics.MP then Numerics.Ps x✝³ x✝² x✝¹ x✝ else 0 else 0 else 0 else 0) + dl x✝³ x✝¹ * (dl x✝² x✝ * Numerics.dq x✝²) - Numerics.Xs x✝³ x✝² x✝¹ x✝ -/ rfl
      have yt : Yc Numerics.MP Numerics.Pt (cXt Numerics.mQ Numerics.sd) Numerics.dq = Numerics.Yt := by rw [Xt_eq]; ext; rw [Numerics.Yt, de_eq]; /-> ⊢ Yc Numerics.MP Numerics.Pt Numerics.Xt Numerics.dq x✝³ x✝² x✝¹ x✝ = (if x✝³ < 5 then if x✝² < Numerics.MP then if x✝¹ < 5 then if x✝ < Numerics.MP then Numerics.Pt x✝³ x✝² x✝¹ x✝ else 0 else 0 else 0 else 0) + dl x✝³ x✝¹ * (dl x✝² x✝ * Numerics.dq x✝²) - Numerics.Xt x✝³ x✝² x✝¹ x✝ -/ rfl
      have we : Weff Numerics.nL Numerics.MP VLL Numerics.PZ Numerics.zz (cEo Numerics.mQ Numerics.nL Numerics.sd) Numerics.epsP = Numerics.We := by
        ext p q r s; rw [Numerics.We, de_eq, Weff, zm_eq]; simp +contextual only [Numerics.RzP, Numerics.zRz, RzL_eq F zm_sw]; rfl
      have := R.fin h5 hM hK (m := Numerics.mQ) (hP := Numerics.hP) (A := Numerics.Ah) (s := Numerics.sd) (Ps := Numerics.Ps) (Pt := Numerics.Pt) (d := Numerics.dq) (V := VLL) (P := Numerics.PZ) (N0 := Numerics.N0) (N1 := Numerics.N1) (XQ := Numerics.XQ) (XS := Numerics.XS) (XT := Numerics.XT) (XK := Numerics.XK) (XS' := Numerics.XS1) (XT' := Numerics.XT1) (W := Numerics.WR)
        (RR_tp _ _) e0 l0 (fun _ => abs_nonneg _) (by rw [zz_eq, zm_eq, frob_eq F]; exact F.frob) (by rw [ys]; exact F.Y.1) (by rw [yt]; exact F.Y.2) F.X.1 F.X.2.1 F.X.2.2.1 F.X.2.2.2.1 F.X.2.2.2.2 rfl rfl
        (by rw [zz_eq, we]; ext; rw [Numerics.WR, de_eq]; rfl) (by have := F.pH; rw [de_eq] at this; exact this) F.pW
      have ht : Htot Numerics.nL Numerics.MP Numerics.mQ Numerics.hP Numerics.Ah Numerics.sd Numerics.Ps Numerics.dq = Numerics.HT := by ext; rw [Htot, ys, Numerics.HT, de_eq]; rfl
      rw [ht, ys, zz_eq, ← s4_cut hM hM hM hM Numerics.XK, conS] at this
      change -Numerics.cS ≤ _ at this
      rw [d4, d2_sub, d2_cm, s4_sub, s4_sub, s4_cm, s4_cm]; linarith only [this]
  rw [d4, d2_sub, d2_cm, s4_sub, s4_sub, s4_cm, s4_cm] at T
  linarith only [T, C, F.low, enuc F]
end BH
end

theorem main : Facts → Claim (-28.411516) ∧ ¬Claim (-27.958878) := by
  intro h
  --> h : Facts
  obtain ⟨h0, h1, h2, h3, h4, h5, h6, h7, h8, h9, h10, h11, h12, h13, h14, h15, h16, h17, h18, h19, h20, h21, h22, h23, h24, h25, h26, h27, h28, h29, h30, h31, h32, h33, h34, h35, h36, h37, h38, h39, ⟨l, u⟩, _⟩ := h
  --> h1 : Numerics.rr 0 = 0 ∧ ∀ j < Numerics.NJ, Numerics.sb (j / Numerics.nsub) ≤ Numerics.rq j
  --> h3 : ∀ a < Numerics.nU, ∀ c < Numerics.nU, Numerics.idxU a c = Numerics.idxU c a ∧ Numerics.idxU a c < Numerics.npaU (Numerics.peU a c) ∧ Numerics.paU (Numerics.peU a c) (Numerics.idxU a c) = max a c ∧ Numerics.pbU (Numerics.peU a c) (Numerics.idxU a c) = min a c
  --> h4 : ∀ e < 2, ∀ u < Numerics.npaU e, ∀ b < Numerics.nU, ∀ k < Numerics.cntU ((e + Numerics.parU b) % 2), Numerics.offU ((e + Numerics.parU b) % 2) + k < Numerics.limU e u b ∨ u < Numerics.idxU b (Numerics.offU ((e + Numerics.parU b) % 2) + k)
  --> h5 : ∀ p < Numerics.nU, 0 < Numerics.LcU p p
  --> h6 : ∀ p < Numerics.nU, ∀ a < Numerics.nU, Numerics.parU a = Numerics.poU p % 2 ∨ Numerics.CxU p a = 0
  --> h7 : Numerics.nU = 5 + Numerics.mU ∧ 0 ≤ Numerics.etaU ∧ ∀ j < Numerics.NJ + 1, 0 ≤ Numerics.rlo 5 0 j ∧ 1 ≤ Numerics.rr j * Numerics.rlo 5 0 j + Numerics.etaU * Numerics.iv j ∧ Numerics.rhi 5 1 j ≤ Numerics.iv j
  --> h8 : ∀ i < 5, ∀ j < 5, ∀ c < Numerics.nU, ∀ d < Numerics.nU, Numerics.peU c d = (Numerics.poU i + Numerics.poU j) % 2 ∨ Numerics.zaU i j c d = 0
  --> h9 : 0 < Numerics.uscope
  --> h11 : ∀ a < Numerics.nL, ∀ c < Numerics.nL, Numerics.idxL a c = Numerics.idxL c a ∧ Numerics.idxL a c < Numerics.npaL (Numerics.peL a c) ∧ Numerics.paL (Numerics.peL a c) (Numerics.idxL a c) = max a c ∧ Numerics.pbL (Numerics.peL a c) (Numerics.idxL a c) = min a c
  --> h12 : ∀ e < 2, ∀ u < Numerics.npaL e, ∀ b < Numerics.nL, ∀ k < Numerics.cntL ((e + Numerics.parL b) % 2), Numerics.offL ((e + Numerics.parL b) % 2) + k < Numerics.limL e u b ∨ u < Numerics.idxL b (Numerics.offL ((e + Numerics.parL b) % 2) + k)
  --> h13 : ∀ p < Numerics.nL, 0 < Numerics.LcL p p
  --> h14 : ∀ p < Numerics.nL, ∀ a < Numerics.nL, Numerics.parL a = Numerics.poL p % 2 ∨ Numerics.CxL p a = 0
  --> h15 : 0 ≤ Numerics.eta ∧ 0 < Numerics.del1 ∧ 0 < Numerics.del2 ∧ Numerics.nq ≤ Numerics.nK ∧ (∀ t < Numerics.rn 4 1, 0 ≤ Numerics.rc 4 1 t ∧ 0 < Numerics.ra 4 1 t) ∧ (∀ c < Numerics.nK, Numerics.kt c < Numerics.rn 4 1) ∧ (∀ T < 2, ∀ k < Numerics.rn 1 T, 0 ≤ Numerics.rc 1 T k) ∧ ∀ T < 2, ∀ k < Numerics.nf T, 0 < Numerics.fa T k ∧ 0 ≤ Numerics.fal T k ∧ 0 ≤ Numerics.flam T k
  --> h16 : ∀ j < Numerics.NJ + 1, 0 < Numerics.rlo 4 0 j ∧ Numerics.rhi 4 1 j - Numerics.eps + 1 / Numerics.rlo 4 0 j ≤ Numerics.iv j ∧ ∀ T < 2, Numerics.cok ((Numerics.cw T - Numerics.rhi 0 T j + Numerics.rlo 1 T j) / Numerics.ZT T) j = 1 ∧ Numerics.rhi 2 T j - Numerics.er1 ≤ Numerics.rlo 0 T j - 5 * Numerics.rhi 1 T j + Numerics.rlo 6 T j ∧ Numerics.rhi 7 T j ≤ Numerics.rlo 3 T j + Numerics.er2
  --> h18 : Numerics.of 1 0 = 0 ∧ ∀ A < 7, Numerics.of 1 (A + 1) = Numerics.of 1 A + Numerics.rn 1 (Numerics.ty A) ∧ ∀ k < Numerics.rn 1 (Numerics.ty A), Numerics.tc 1 (Numerics.of 1 A + k) = Numerics.rc 1 (Numerics.ty A) k ∧ Numerics.tA 1 (Numerics.of 1 A + k) = Numerics.ra 1 (Numerics.ty A) k ∧ ∀ d < 3, Numerics.tI 1 (Numerics.of 1 A + k) d = Numerics.NP A d
  --> h21 : Numerics.nt 0 = Numerics.of 0 7 + Numerics.nq + 1 ∧ Numerics.tA 0 (Numerics.of 0 7 + Numerics.nq) = 0 ∧ Numerics.nt 1 = Numerics.of 1 7 ∧ Numerics.of 3 7 = Numerics.of 2 7 ∧ Numerics.nt 2 = Numerics.nO + 1 ∧ Numerics.tA 2 Numerics.nO = 0 ∧ ∀ m < Numerics.nP, 0 < Numerics.gA (Numerics.oP + m) ∧ 0 ≤ Numerics.gp (Numerics.oP + m)
  --> h24 : (∀ m < Numerics.oP, (↑(Numerics.cq m) - ↑(Numerics.cn m)) / 8192 ≤ Numerics.gq m) ∧ (∀ m < Numerics.nP, ↑(Numerics.cq (Numerics.oP + m)) / 8192 ≤ Numerics.gp (Numerics.oP + m) * Numerics.gA (Numerics.oP + m)) ∧ ∀ m < Numerics.nG, Numerics.gp m ≤ ↑(Numerics.cpl m) / 8192 ∧ ∀ k < Numerics.ng 2 + 1, Numerics.gu 2 k m ≤ 17400
  --> h25 : ∀ i < Numerics.ng 0 + 1, ∀ j < Numerics.ng 1 + 1, Numerics.line i j = 1
  --> h26 : ∀ d < 3, ∀ m < Numerics.nt 0, Numerics.wi d m < Numerics.nw1 d ∧ Numerics.tA 0 (Numerics.wrep d (Numerics.wi d m)) = Numerics.tA 0 m ∧ Numerics.tI 0 (Numerics.wrep d (Numerics.wi d m)) d = Numerics.tI 0 m d ∧ Numerics.tw d (Numerics.wrep d (Numerics.wi d m)) = Numerics.tw d m
  --> h28 : Numerics.psd Numerics.nP fun k l => Numerics.de k l / (Numerics.gp (Numerics.oP + k) * (Numerics.bA k / √(Numerics.PI0 / Numerics.bA k) ^ 3)) - Numerics.Gb (Numerics.pk k l) + ∑ j ∈ Finset.range Numerics.npen, Numerics.XB l j * Numerics.RB k j
  --> h29 : 5 ≤ Numerics.MP ∧ Numerics.MP ≤ Numerics.nL ∧ Numerics.nL ≤ Numerics.nD ∧ Numerics.nL ≤ Numerics.nBL ∧ 0 ≤ Numerics.lam ∧ 0 ≤ Numerics.epsP
  --> h30 : (Numerics.psd (5 * Numerics.nL) fun i j => Numerics.Ys (i / Numerics.nL) (i % Numerics.nL) (j / Numerics.nL) (j % Numerics.nL)) ∧ Numerics.psd (5 * Numerics.nL) fun i j => Numerics.Yt (i / Numerics.nL) (i % Numerics.nL) (j / Numerics.nL) (j % Numerics.nL)
  --> h31 : Numerics.psd Numerics.nD fun k l => Numerics.Form1 k l + if k < Numerics.nL then if l < Numerics.nL then Numerics.Form2 k l - Numerics.HT k l else 0 else 0
  --> h33 : ∀ i < 5, ∀ j < 5, ∀ c < Numerics.nL, ∀ d < Numerics.nL, Numerics.peL c d = (Numerics.poL i + Numerics.poL j) % 2 ∨ Numerics.zaL i j c d = 0
  --> h34 : ∀ p < Numerics.MP, ∀ q < Numerics.MP, ∀ r < Numerics.MP, ∀ s < Numerics.MP, Numerics.PZ p q r s = Numerics.PZ q p s r ∧ (Numerics.p2 p q = Numerics.p2 r s ∨ Numerics.PZ p q r s = 0 ∧ Numerics.VP p q r s = 0)
  --> h35 : (∀ e < 2, ∀ t < Numerics.nl e, Numerics.il e t < Numerics.MP * Numerics.MP ∧ Numerics.ik (Numerics.il e t) = t) ∧ ∀ k < Numerics.MP * Numerics.MP, Numerics.ik k < Numerics.nl (Numerics.p2 (k / Numerics.MP) (k % Numerics.MP)) ∧ Numerics.il (Numerics.p2 (k / Numerics.MP) (k % Numerics.MP)) (Numerics.ik k) = k
  --> h36 : (∑ a ∈ Finset.range Numerics.MP, ∑ b ∈ Finset.range Numerics.MP, ∑ c ∈ Finset.range Numerics.MP, ∑ d ∈ Finset.range Numerics.MP, Numerics.PZ a b c d ^ 2) * ∑ a ∈ Finset.range Numerics.MP, (2 * ∑ b ∈ Finset.range a, Numerics.NR a b + Numerics.NR a a) ≤ Numerics.epsP ^ 2
  --> h38 : Numerics.psd (Numerics.MP * Numerics.MP) fun i j => Numerics.WS (i / Numerics.MP) (i % Numerics.MP) (j / Numerics.MP) (j % Numerics.MP)
  --> h39 : Numerics.lower ≤ Numerics.ENUC - (Numerics.cK - 20 * Numerics.mu) / 2 - Numerics.cS
  --> right✝ : True;  l : -28.411516 ≤ Numerics.lower;  u : Numerics.upper < -27.958878
  have F : FF := ⟨h0, h1, h2, h3, h4, h5, h6, h7, h8, h9, h10, h11, h12, h13, h14, h15, h16, h17, h18, h19, h20, h21, h22, h23, h24, h25, h26, h27, h28, h29, h30, h31, h32, h33, h34, h35, h36, h37, h38, h39⟩
  obtain ⟨a, b⟩ := BH.upper_bound F (BH.lower_bound F)
  --> a : Numerics.lower ≤ quantity;  b : quantity < Numerics.upper
  exact ⟨le_trans l a, not_le.2 (b.trans u)⟩
```
